# B₂H₂²⁺: spin 1: bounds proved in Lean

## Problem

I want rigorous lower and upper bounds on the lowest energy, in hartree, of the cluster B₂H₂²⁺, among states with a total spin of at least 1. The Hamiltonian is the nonrelativistic Coulomb one, with fixed point nuclei, and the energy includes their repulsion. The Lean file below gives their positions in bohr.

## Result

The exact value is between -50.0133067 and -49.539449. The bounds differ by 0.95% of the size of the lower one.

## The claim in Lean 4

```lean
import Mathlib

open MeasureTheory

abbrev Space := EuclideanSpace ℝ (Fin 3)

/-- `N` quantum particles: their masses, their potential energy, and a condition on their wave function. -/
structure Particles (N : ℕ) where
  mass : Fin N → ℝ
  potential : (Fin N → Space) → ℝ
  Allowed : ((Fin N → Space) → ℝ) → Prop

def Particles.IsState {N : ℕ} (S : Particles N) (ψ : (Fin N → Space) → ℝ) : Prop :=
  ContDiff ℝ (⊤ : ℕ∞) ψ ∧ HasCompactSupport ψ ∧ S.Allowed ψ ∧ ∫ x, ψ x ^ 2 = 1

noncomputable def kinetic {N : ℕ} (mass : Fin N → ℝ) (ψ : (Fin N → Space) → ℝ)
    (x : Fin N → Space) : ℝ :=
  ∑ i, ∑ k, fderiv ℝ ψ x (Pi.single i (EuclideanSpace.single k 1)) ^ 2 / (2 * mass i)

noncomputable def Particles.energy {N : ℕ} (S : Particles N) (ψ : (Fin N → Space) → ℝ) : ℝ :=
  ∫ x, (kinetic S.mass ψ x + S.potential x * ψ x ^ 2)

noncomputable def Particles.groundEnergy {N : ℕ} (S : Particles N) : ℝ :=
  sInf (S.energy '' {ψ | S.IsState ψ})

/-- The Pauli principle for electrons, of which the first `up` have spin up and the rest spin down. -/
def Pauli {N : ℕ} (up : ℕ) (ψ : (Fin N → Space) → ℝ) : Prop :=
  ∀ i j : Fin N, i ≠ j → (i.val < up ↔ j.val < up) → ∀ x, ψ (x ∘ Equiv.swap i j) = -ψ x

/-- The Coulomb energy of electrons at `x`, among nuclei given as (charge, position). -/
noncomputable def coulomb {N : ℕ} (nuclei : List (ℝ × Space)) (x : Fin N → Space) : ℝ :=
  ∑ i, ((∑ j ∈ Finset.Iio i, 1 / ‖x i - x j‖) - (nuclei.map fun n => n.1 / ‖x i - n.2‖).sum)

/-- The Coulomb repulsion of the nuclei, with each pair counted once. -/
noncomputable def nuclearRepulsion : List (ℝ × Space) → ℝ
  | [] => 0
  | n :: rest => (rest.map fun m => n.1 * m.1 / ‖n.2 - m.2‖).sum + nuclearRepulsion rest

/-- `N` electrons, `up` of them with spin up, among fixed nuclei. -/
noncomputable def molecule (N up : ℕ) (nuclei : List (ℝ × Space)) : Particles N where
  mass _ := 1
  potential x := coulomb nuclei x + nuclearRepulsion nuclei
  Allowed := Pauli up

/-- The same particles, with a further condition on their wave function. -/
def Particles.restrict {N : ℕ} (S : Particles N) (P : ((Fin N → Space) → ℝ) → Prop) : Particles N :=
  { S with Allowed := fun ψ => S.Allowed ψ ∧ P ψ }

/-- The same particles, with `V` added to their potential energy. -/
def Particles.perturb {N : ℕ} (S : Particles N) (V : (Fin N → Space) → ℝ) : Particles N :=
  { S with potential := fun x => S.potential x + V x }

/-- The energy levels, by the min-max principle. They are counted from 0, with multiplicity. -/
noncomputable def Particles.level {N : ℕ} (S : Particles N) (k : ℕ) : ℝ :=
  sInf {E | ∃ ψ : Fin (k + 1) → (Fin N → Space) → ℝ, ∀ c : Fin (k + 1) → ℝ, ∑ a, c a ^ 2 = 1 →
    S.IsState (∑ a, c a • ψ a) ∧ S.energy (∑ a, c a • ψ a) ≤ E}

noncomputable def mean {N : ℕ} (f ψ : (Fin N → Space) → ℝ) : ℝ :=
  ∫ x, f x * ψ x ^ 2

/-- The value of `A` in the ground state, or its least value if there are several: the lower limit of
`A ψ` as the energy of `ψ` tends to the lowest. -/
noncomputable def Particles.groundValue {N : ℕ} (S : Particles N) (A : ((Fin N → Space) → ℝ) → ℝ) : ℝ :=
  sSup {a | ∃ ε > 0, ∀ ψ, S.IsState ψ → S.energy ψ ≤ S.groundEnergy + ε → a ≤ A ψ}

noncomputable def nuclei : List (ℝ × Space) :=
  [(5, !₂[0, 0, -1.717]), (5, !₂[0, 0, 1.717]), (1, !₂[0, 0, 3.988]),
   (1, !₂[0, 0, -3.988])]

noncomputable def quantity : ℝ :=
  (molecule 10 6 nuclei).groundEnergy

def Claim (bound : ℝ) : Prop :=
  bound ≤ quantity
```

## Numerical facts

These assertions were checked in ball arithmetic. The proof assumes them, as the proposition `Facts` about exact real numbers, with their definitions in the namespace `Numerics`. A body of `...` stands for an array in the certificate.

```python
@table(200)
def fct(n: Nat) -> Real:
    return factorial(n)
@table(80, 80)
def chs(n: Nat, k: Nat) -> Real:
    return choose(n, k)
@table(200)
def mom0(n: Nat) -> Real:
    return 1 if n == 0 else (0 if n == 1 else (real(n) - 1) / 2 * mom0(n - 2))
def cs(t: Nat) -> Real:
    return 1 if t % 4 == 0 else (-1 if t % 4 == 2 else 0)
def ang(t: Nat, m: Nat, u: Nat, n: Nat) -> Real:
    return (cs(t) * cs(u) if m == 0 else cs(t + 3 * u) / 2) if m == n else 0
def pl(n: Nat, a: Real) -> Real:
    return pi * fct(n) / a ** (n + 1)
def rr(m: Nat, k: Nat, l: Nat, a: Real, b: Real, g: Real) -> Real:
    return sum(chs(m + l, j) * chs(l, j) * pl(j, b + g) * (g / (b + g)) ** (m + 2 * (l - j)) * pl(m + k + (l - j), a + b * g / (b + g)) for j in range(l + 1))
def zint(d: Nat, b: Real, c: Real, e: Nat, b2: Real, c2: Real, g: Real, z: Real) -> Real:
    p = b + b2 + g
    m = (b * c + b2 * c2 + g * z) / p
    return exp(-(b * b2 * (c - c2) ** 2 + b * g * (c - z) ** 2 + b2 * g * (c2 - z) ** 2) / p) * sqrt(pi / p) * sum(chs(d, i) * (m - c) ** (d - i) * sum(chs(e, j) * (m - c2) ** (e - j) * (mom0(i + j) / p ** ((i + j) // 2)) for j in range(e + 1)) for i in range(d + 1))
def gk(b: Real, c: Real, b2: Real, c2: Real) -> Real:
    return exp(-(b * b2 / (b + b2)) * (c - c2) ** 2)
def gm(b: Real, c: Real, b2: Real, c2: Real) -> Real:
    return (b * c + b2 * c2) / (b + b2)
def zz(p: Real, c: Real, q: Real, d: Real, g: Real) -> Real:
    dd = p * q + g * (p + q)
    return pi / sqrt(dd) * exp(-(g * p * q / dd) * (c - d) ** 2)

def sg(n: Nat) -> Real:
    return 1.0 if n % 2 == 0 else -1.0
def pz(x: Real) -> Real:
    return max(x, 0.0001220703125)
def zsym(d: Nat, b: Real, c: Real, e: Nat, b2: Real, c2: Real, s: Nat, g: Real, z: Real) -> Real:
    return zint(d, b, c, e, b2, c2, g, z) + zint(d, b, c, e, b2, c2, g, -z) + sg(s + e) * (zint(d, b, c, e, b2, -c2, g, z) + zint(d, b, c, e, b2, -c2, g, -z))
def mm(e: Nat, m: Nat, n: Nat) -> Nat:
    return m + n if e == 0 else (m - n) + (n - m)
def tt(e: Nat, t: Nat, m: Nat, u: Nat, n: Nat) -> Nat:
    return t + u if e == 0 else (t + 3 * u if n <= m else u + 3 * t)
def kk(mu: Nat, m: Nat, n: Nat) -> Nat:
    return (m + n - mu) // 2
def z4(g: Real, b1: Real, c1: Real, b2: Real, c2: Real, b3: Real, c3: Real, b4: Real, c4: Real) -> Real:
    return gk(b1, c1, b2, c2) * gk(b3, c3, b4, c4) * zz(b1 + b2, gm(b1, c1, b2, c2), b3 + b4, gm(b3, c3, b4, c4), g)
def kinc(x: Nat, m: Nat, k: Nat, a: Real, b: Real) -> Real:
    return 2 * a * (real(m) + 1 + 2 * real(k)) + b if x == 0 else (-2 * a ** 2 if x == 1 else (-2 * real(k) * (real(k) + real(m)) if x == 2 else -2 * b ** 2))
def kink(x: Nat, k: Nat) -> Nat:
    return k + 1 if x == 1 else (k - 1 if x == 2 else k)
def kind(x: Nat) -> Nat:
    return 2 if x == 3 else 0
def nucz(a: Nat) -> Real:
    return 1.717 if a == 0 else 3.988
def nucq(a: Nat) -> Real:
    return 5.0 if a == 0 else 1.0

def sprim(s: Nat, a: Real, b: Real, c: Real, a2: Real, b2: Real, c2: Real) -> Real:
    return ang(0, s // 2, 0, s // 2) * (pl(s // 2, pz(a) + pz(a2)) * zsym(0, pz(b), c, 0, pz(b2), c2, s, 0, 0))
def zpar(g: Real, s: Real, p: Real, k0: Real, m0: Real, k1: Real, m1: Real, q: Real, l0: Real, n0: Real, l1: Real, n1: Real) -> Real:
    dd = p * q + g * (p + q)
    h = -(g * p * q / dd)
    def w(x: Real, y: Real) -> Real:
        return exp(h * (x - y) ** 2) + s * exp(h * (x + y) ** 2)
    return pi / sqrt(dd) * (k0 * (l0 * w(m0, n0) + l1 * w(m0, n1)) + k1 * (l0 * w(m1, n0) + l1 * w(m1, n1)))

def trm(k: Nat, a: Real, r: Real) -> Real:
    return r ** k * exp(-a * r ** 2)
def trm2(k: Nat, a: Real, x: Real, y: Real) -> Real:
    return (real(k) * real(k - 1) * y ** (k - 2) + (2 * a * (2 * real(k) + 1) + 4 * a ** 2 * y ** 2) * y ** k) * exp(-a * x ** 2)
def pol2(a: Real, b: Real, c: Real, r: Real) -> Real:
    return a + b * r + c * r ** 2

def enuc() -> Real:
    return 25 / 3.434 + 1 / 7.976 + 10 / 2.271 + 10 / 5.705
def pv(s: Nat, k: Nat, a: Real, d: Nat, b: Real, c: Real, l: Nat, a2: Real, e: Nat, b2: Real, c2: Real, g: Real, z: Real) -> Real:
    return 2 * ang(0, s // 2, 0, s // 2) * (pl(s // 2 + k + l, a + a2 + g) * zsym(d, b, c, e, b2, c2, s, g, z))

@table(45)
def cpi(x: Nat) -> Nat:
    return 1 if x < 1 else 2 if x < 3 else 3 if x < 6 else 4 if x < 10 else 5 if x < 15 else 6 if x < 21 else 7 if x < 28 else 8 if x < 36 else 9
@table(45)
def cpj(x: Nat) -> Nat:
    return x - cpi(x) * (cpi(x) - 1) // 2
@table(45, 8)
def csk(x: Nat, i: Nat) -> Nat:
    return i if i < cpj(x) else i + 1 if i + 1 < cpi(x) else i + 2

def Un() -> Nat: ...
def Unp(i0: Nat) -> Nat: ...
def Uno(i0: Nat) -> Nat: ...
def Uea(i0: Nat, i1: Nat) -> Real: ...
def Uiz(i0: Nat, i1: Nat) -> Nat: ...
def Uzb(i0: Nat) -> Real: ...
def Uzc(i0: Nat) -> Real: ...
def UC0(i0: Nat, i1: Nat, i2: Nat) -> Real: ...
def Uot(i0: Nat) -> Nat: ...
def Uob(i0: Nat) -> Nat: ...
def Uoa(i0: Nat) -> Nat: ...
def UJ() -> Nat: ...
def Uco(i0: Nat) -> Real: ...
def Uga(i0: Nat) -> Real: ...
def UnQ() -> Nat: ...
def Ujb(i0: Nat, i1: Nat) -> Nat: ...
def Ujob(i0: Nat, i1: Nat, i2: Nat, i3: Nat, i4: Nat) -> Nat: ...
def Uown(i0: Nat, i1: Nat) -> Nat: ...
def Uoff(i0: Nat, i1: Nat) -> Nat: ...
def Utot(i0: Nat) -> Nat: ...
def Urd(i0: Nat, i1: Nat, i2: Nat, i3: Nat, i4: Nat) -> Nat: ...
def Urk(i0: Nat, i1: Nat) -> Nat: ...
def Ura(i0: Nat, i1: Nat, i2: Nat) -> Real: ...
def Unr() -> Nat: ...
def Uzd(i0: Nat, i1: Nat) -> Nat: ...
def Uzi(i0: Nat, i1: Nat, i2: Nat) -> Nat: ...
def Unz() -> Nat: ...
def Ump() -> Nat: ...
def Umo() -> Nat: ...

@table(8, Ump(), Ump())
def US(b: Nat, i: Nat, j: Nat) -> Real:
    return sprim(b, Uea(b, i), Uzb(Uiz(b, i)), Uzc(Uiz(b, i)), Uea(b, j), Uzb(Uiz(b, j)), Uzc(Uiz(b, j)))
@table(8, Umo(), Ump())
def USC(b: Nat, i: Nat, p: Nat) -> Real:
    return sum(US(b, p, q) * UC0(b, i, q) for q in range(Unp(b)))
@table(8, Umo(), Umo())
def UW(b: Nat, i: Nat, j: Nat) -> Real:
    return sum(UC0(b, j, p) * USC(b, i, p) for p in range(Unp(b))) - sum(UW(b, k, j) * UW(b, k, i) / UW(b, k, k) for k in range(i)) if i < Uno(b) else 1.0
@table(8, Umo(), Ump())
def UC(b: Nat, i: Nat, p: Nat) -> Real:
    return (UC0(b, i, p) - sum(UW(b, k, i) / sqrt(UW(b, k, k)) * UC(b, k, p) for k in range(i))) / sqrt(UW(b, i, i))
assert all(all(0 < UW(b, i, i) for i in range(Uno(b))) for b in range(8))
assert all(Uob(p) < 8 and Uoa(p) < Uno(Uob(p)) and Uot(p) < 2 and (Uot(p) == 0 or 2 <= Uob(p)) and all(not (Uot(p) == Uot(q) and Uob(p) == Uob(q) and Uoa(p) == Uoa(q)) for q in range(p)) for p in range(Un()))
@table(UnQ(), 8)
def Udim(q: Nat, s: Nat) -> Nat:
    return Uno(Ujb(q, s)) if s < 4 else Unp(Ujb(q, s - 4))
@table(5, UnQ())
def Usz(s: Nat, q: Nat) -> Nat:
    return Udim(q, s) * Udim(q, s + 1) * Udim(q, s + 2) * Udim(q, s + 3)
def Uix(s: Nat, q: Nat, i: Nat, j: Nat, k: Nat) -> Nat:
    return 4096 * Uoff(s, q) + ((i * Udim(q, s + 1) + j) * Udim(q, s + 2) + k) * Udim(q, s + 3)
def Uid(b: Nat, i: Nat) -> Nat:
    return 2 * Uiz(b, i) + b % 2
@table(8, 8, Ump(), Ump())
def Uzu(b: Nat, c: Nat, i: Nat, j: Nat) -> Nat:
    return Uzd(Uid(b, i), Uid(c, j))
assert all(0 <= Uga(j) for j in range(UJ()))
assert all(all(all(Uown(s, Uoff(s, q) + c) == q for c in range(Usz(s, q) // 4096 + 1)) for q in range(UnQ())) for s in range(5))
assert all(all(all(all(all(Urk(mm(e, b // 2, c // 2), Urd(mm(e, b // 2, c // 2), b, c, i, j)) == kk(mm(e, b // 2, c // 2), b // 2, c // 2) and Ura(mm(e, b // 2, c // 2), Urd(mm(e, b // 2, c // 2), b, c, i, j), 0) + Ura(mm(e, b // 2, c // 2), Urd(mm(e, b // 2, c // 2), b, c, i, j), 1) == pz(Uea(b, i)) + pz(Uea(c, j)) for e in range(2)) and ((Uzi((b + c) % 2, Uzu(b, c, i, j), 0) == Uid(b, i) and Uzi((b + c) % 2, Uzu(b, c, i, j), 1) == Uid(c, j)) or (Uzi((b + c) % 2, Uzu(b, c, i, j), 1) == Uid(b, i) and Uzi((b + c) % 2, Uzu(b, c, i, j), 0) == Uid(c, j))) for j in range(Unp(c))) for i in range(Unp(b))) for c in range(8)) for b in range(8))
assert all(all(all(all(all(all(not (b2 <= b1 and b4 <= b3 and 8 * b3 + b4 <= 8 * b1 + b2 and (b1 + b2) % 2 == (b3 + b4) % 2 and mm(e, b1 // 2, b2 // 2) == mm(f, b3 // 2, b4 // 2)) or (Ujob(b1, b2, b3, b4, e) < UnQ() and Ujb(Ujob(b1, b2, b3, b4, e), 0) == b1 and Ujb(Ujob(b1, b2, b3, b4, e), 1) == b2 and Ujb(Ujob(b1, b2, b3, b4, e), 2) == b3 and Ujb(Ujob(b1, b2, b3, b4, e), 3) == b4 and Ujb(Ujob(b1, b2, b3, b4, e), 4) == mm(e, b1 // 2, b2 // 2)) for f in range(2)) for e in range(2)) for b4 in range(8)) for b3 in range(8)) for b2 in range(8)) for b1 in range(8))
def Ung() -> Nat: ...
def Ug(i0: Nat) -> Real: ...
def UG(i0: Nat) -> Real: ...
def Ueps() -> Real: ...
def Ucc() -> Real: ...
def Und() -> Nat: ...
def Uoc(i0: Nat, i1: Nat) -> Nat: ...
def Ucf(i0: Nat) -> Real: ...
def Uhash(i0: Nat) -> Nat: ...
def UE() -> Real: ...
def Upp(i0: Nat) -> Nat: ...
def Upr(i0: Nat) -> Nat: ...
def Ucl(i0: Nat) -> Nat: ...
def Ulq(i0: Nat, i1: Nat) -> Nat: ...
def Uls(i0: Nat, i1: Nat) -> Nat: ...
def Upos(i0: Nat, i1: Nat) -> Nat: ...
def Unx() -> Nat: ...

def Utau() -> Real:
    return 1 + 72 * Ueps()
def Ugg(j: Nat) -> Real:
    return 0 if j == 0 else abs(Ug(j - 1))
def UV(j: Nat, A: Nat) -> Real:
    return (enuc() + 45 * Ucc() - UE()) / (40 * Utau()) if j == 0 else -UG(j - 1) * nucq(A)
assert 0 < Ueps()

@table(1, 1, Ung())
def Upac(q: Nat, i: Nat, j: Nat) -> Real:
    return -(Utau() * UG(j))
def Upak(q: Nat, i: Nat, j: Nat) -> Nat:
    return 1
def Upaa(q: Nat, i: Nat, j: Nat) -> Real:
    return abs(Ug(j))
@table(46001)
def Upax(u: Nat) -> Real:
    return 1e-7 * (exp(real(u) * 0.0005) - 1)
@table(46001, 1)
def Upaf(u: Nat, q: Nat) -> Real:
    return pol2(1, real(0), real(0), Upax(u)) + sum(sum(Upac(q, i, j) * trm(Upak(q, i, j), Upaa(q, i, j), Upax(u)) for j in range(Ung())) for i in range(1))
assert all(all(Upax(u) < Upax(u + 1) and (2 * (real(0)) + sum(sum(abs(Upac(q, i, j)) * trm2(Upak(q, i, j), Upaa(q, i, j), Upax(u), Upax(u + 1)) for j in range(Ung())) for i in range(1))) * (Upax(u + 1) - Upax(u)) ** 2 / 8 <= min(Upaf(u, q), Upaf(u + 1, q)) for u in range(46000)) and all(all(0 <= Upaa(q, i, j) and (real(Upak(q, i, j)) <= 2 * Upaa(q, i, j) * Upax(46000) ** 2 or 0 <= Upac(q, i, j)) for j in range(Ung())) for i in range(1)) and 0 <= real(0) and 0 <= real(0) + 2 * (real(0)) * Upax(46000) and 0 <= pol2(1, real(0), real(0), Upax(46000)) + sum(sum(min(Upac(q, i, j), 0) * trm(Upak(q, i, j), Upaa(q, i, j), Upax(46000)) for j in range(Ung())) for i in range(1)) for q in range(1))

@table(1, 1, UJ())
def Upbc(q: Nat, i: Nat, j: Nat) -> Real:
    return Utau() * Uco(j)
def Upbk(q: Nat, i: Nat, j: Nat) -> Nat:
    return 2
def Upba(q: Nat, i: Nat, j: Nat) -> Real:
    return Uga(j)
@table(46001)
def Upbx(u: Nat) -> Real:
    return 1e-7 * (exp(real(u) * 0.0005) - 1)
@table(46001, 1)
def Upbf(u: Nat, q: Nat) -> Real:
    return pol2(Ueps(), -1, Ucc(), Upbx(u)) + sum(sum(Upbc(q, i, j) * trm(Upbk(q, i, j), Upba(q, i, j), Upbx(u)) for j in range(UJ())) for i in range(1))
assert all(all(Upbx(u) < Upbx(u + 1) and (2 * (Ucc()) + sum(sum(abs(Upbc(q, i, j)) * trm2(Upbk(q, i, j), Upba(q, i, j), Upbx(u), Upbx(u + 1)) for j in range(UJ())) for i in range(1))) * (Upbx(u + 1) - Upbx(u)) ** 2 / 8 <= min(Upbf(u, q), Upbf(u + 1, q)) for u in range(46000)) and all(all(0 <= Upba(q, i, j) and (real(Upbk(q, i, j)) <= 2 * Upba(q, i, j) * Upbx(46000) ** 2 or 0 <= Upbc(q, i, j)) for j in range(UJ())) for i in range(1)) and 0 <= Ucc() and 0 <= -1 + 2 * (Ucc()) * Upbx(46000) and 0 <= pol2(Ueps(), -1, Ucc(), Upbx(46000)) + sum(sum(min(Upbc(q, i, j), 0) * trm(Upbk(q, i, j), Upba(q, i, j), Upbx(46000)) for j in range(UJ())) for i in range(1)) for q in range(1))

assert all(all(Uoc(d, i) < 2 * Un() for i in range(10)) and all(all(Uoc(d, j) < Uoc(d, i) for j in range(i)) for i in range(10)) and sum(1 if Uoc(d, i) % 2 == 0 else 0 for i in range(10)) == 6 and sum(1 if Uoc(d, i) % 2 == 1 else 0 for i in range(10)) == 4 for d in range(Und()))
@table(Und() * 45)
def Ukey(e: Nat) -> Nat:
    return sum(Uhash(Uoc(e // 45, csk(e % 45, i))) for i in range(8))
@table(25, Und() * 45)
def Umrg(l: Nat, k: Nat) -> Nat:
    w = 2 ** (l - 1)
    o = k % (2 * w)
    a = 0 if k == 0 else (0 if o == 0 else Umrg(l, k - 1) // 16777216)
    done = 1 if w <= o - a or Und() * 45 <= k + w - a else 0
    x = 0 if l == 0 else (Umrg(l - 1, k - o + a) % 16777216 if a < w else 0)
    y = 0 if l == 0 else (Umrg(l - 1, k + w - a) % 16777216 if done == 0 else 0)
    return k if l == 0 else ((a + 1) * 16777216 + x if done == 1 or (a < w and Ukey(x) <= Ukey(y)) else a * 16777216 + y)
@table(Und() * 45)
def Upm(k: Nat) -> Nat:
    return Umrg(24, k) % 16777216
@table(Und() * 45)
def Ulo(k: Nat) -> Nat:
    return 0 if k == 0 else (Ulo(k - 1) if Ukey(Upm(k - 1)) == Ukey(Upm(k)) else k)
assert all(Upm(k) < Und() * 45 and Ulo(k) <= k and Ukey(Upm(Ulo(k))) == Ukey(Upm(k)) and (Ulo(k) == 0 or Ukey(Upm(Ulo(k) - 1)) < Ukey(Upm(k))) for k in range(Und() * 45))
assert all(Ukey(Upm(k)) < Ukey(Upm(k + 1)) or (Ukey(Upm(k)) == Ukey(Upm(k + 1)) and Upm(k) < Upm(k + 1) and all(Uoc(Upm(k) // 45, csk(Upm(k) % 45, i)) == Uoc(Upm(k + 1) // 45, csk(Upm(k + 1) % 45, i)) for i in range(8))) for k in range(Und() * 45 - 1))
def Uen() -> Real:
    @table(2, Unz())
    def Uzp(c: Nat, u: Nat) -> Real:
        return pz(Uzb(Uzi(c, u, 0) // 2)) + pz(Uzb(Uzi(c, u, 1) // 2))
    @table(2, Unz(), 2)
    def Uzk(c: Nat, u: Nat, x: Nat) -> Real:
        return sg(x * Uzi(c, u, 1)) * gk(pz(Uzb(Uzi(c, u, 0) // 2)), Uzc(Uzi(c, u, 0) // 2), pz(Uzb(Uzi(c, u, 1) // 2)), sg(x) * Uzc(Uzi(c, u, 1) // 2))
    @table(2, Unz(), 2)
    def Uzm(c: Nat, u: Nat, x: Nat) -> Real:
        return gm(pz(Uzb(Uzi(c, u, 0) // 2)), Uzc(Uzi(c, u, 0) // 2), pz(Uzb(Uzi(c, u, 1) // 2)), sg(x) * Uzc(Uzi(c, u, 1) // 2))
    @table(2, Unz(), Unz(), UJ())
    def UZ(c: Nat, u: Nat, v: Nat, j: Nat) -> Real:
        return zpar(Uga(j), sg(c), Uzp(c, u), Uzk(c, u, 0), Uzm(c, u, 0), Uzk(c, u, 1), Uzm(c, u, 1), Uzp(c, v), Uzk(c, v, 0), Uzm(c, v, 0), Uzk(c, v, 1), Uzm(c, v, 1))
    @table(7, Unr(), Unr(), UJ())
    def UR(m: Nat, u: Nat, v: Nat, j: Nat) -> Real:
        return Uco(j) * rr(m, Urk(m, u), Urk(m, v), Ura(m, u, 0) + Ura(m, u, 1), Ura(m, v, 0) + Ura(m, v, 1), Uga(j))
    def UF4(q: Nat, i: Nat, j: Nat, k: Nat, l: Nat) -> Real:
        b1 = Ujb(q, 0)
        b2 = Ujb(q, 1)
        b3 = Ujb(q, 2)
        b4 = Ujb(q, 3)
        m = Ujb(q, 4)
        c = (b1 + b2) % 2
        u = Urd(m, b1, b2, i, j)
        v = Urd(m, b3, b4, k, l)
        x = Uzu(b1, b2, i, j)
        y = Uzu(b3, b4, k, l)
        return sum(UR(m, u, v, g) * UZ(c, x, y, g) for g in range(UJ()))
    @table(4096 * Utot(4))
    def UT4(x: Nat) -> Real:
        q = Uown(4, x // 4096)
        y = x - 4096 * Uoff(4, q)
        y1 = y // Udim(q, 7)
        y2 = y1 // Udim(q, 6)
        return UF4(q, y2 // Udim(q, 5), y2 % Udim(q, 5), y1 % Udim(q, 6), y % Udim(q, 7)) if y < Usz(4, q) else 0
    def UF3(q: Nat, a: Nat, i: Nat, j: Nat, k: Nat) -> Real:
        b = Ujb(q, 3)
        x = Uix(4, q, i, j, k)
        return sum(UC(b, a, l) * UT4(x + l) for l in range(Udim(q, 7)))
    @table(4096 * Utot(3))
    def UT3(x: Nat) -> Real:
        q = Uown(3, x // 4096)
        y = x - 4096 * Uoff(3, q)
        y1 = y // Udim(q, 6)
        y2 = y1 // Udim(q, 5)
        return UF3(q, y2 // Udim(q, 4), y2 % Udim(q, 4), y1 % Udim(q, 5), y % Udim(q, 6)) if y < Usz(3, q) else 0
    def UF2(q: Nat, a: Nat, i: Nat, j: Nat, k: Nat) -> Real:
        b = Ujb(q, 2)
        x = Uix(3, q, i, j, k)
        return sum(UC(b, a, l) * UT3(x + l) for l in range(Udim(q, 6)))
    @table(4096 * Utot(2))
    def UT2(x: Nat) -> Real:
        q = Uown(2, x // 4096)
        y = x - 4096 * Uoff(2, q)
        y1 = y // Udim(q, 5)
        y2 = y1 // Udim(q, 4)
        return UF2(q, y2 // Udim(q, 3), y2 % Udim(q, 3), y1 % Udim(q, 4), y % Udim(q, 5)) if y < Usz(2, q) else 0
    def UF1(q: Nat, a: Nat, i: Nat, j: Nat, k: Nat) -> Real:
        b = Ujb(q, 1)
        x = Uix(2, q, i, j, k)
        return sum(UC(b, a, l) * UT2(x + l) for l in range(Udim(q, 5)))
    @table(4096 * Utot(1))
    def UT1(x: Nat) -> Real:
        q = Uown(1, x // 4096)
        … (14 more lines like those above)
        return UF0(q, y2 // Udim(q, 1), y2 % Udim(q, 1), y1 % Udim(q, 2), y % Udim(q, 3)) if y < Usz(0, q) else 0
    def Ueri0(p: Nat, q: Nat, r: Nat, s: Nat) -> Real:
        b1 = Uob(p)
        b2 = Uob(q)
        b3 = Uob(r)
        b4 = Uob(s)
        return sum(sum(ang(tt(e, Uot(p), b1 // 2, Uot(q), b2 // 2), mm(e, b1 // 2, b2 // 2), tt(f, Uot(r), b3 // 2, Uot(s), b4 // 2), mm(f, b3 // 2, b4 // 2)) / 2 * UT0(Uix(0, Ujob(b1, b2, b3, b4, e), Uoa(p), Uoa(q), Uoa(r)) + Uoa(s)) if mm(e, b1 // 2, b2 // 2) == mm(f, b3 // 2, b4 // 2) else 0 for f in range(2)) for e in range(2)) if (b1 + b2) % 2 == (b3 + b4) % 2 else 0
    def Ueri1(p: Nat, q: Nat, r: Nat, s: Nat) -> Real:
        return Ueri0(p, q, r, s) if 8 * Uob(r) + Uob(s) <= 8 * Uob(p) + Uob(q) else Ueri0(r, s, p, q)
    def Ueri2(p: Nat, q: Nat, r: Nat, s: Nat) -> Real:
        return Ueri1(p, q, r, s) if Uob(s) <= Uob(r) else Ueri1(p, q, s, r)
    def Ueri(p: Nat, q: Nat, r: Nat, s: Nat) -> Real:
        return Ueri2(p, q, r, s) if Uob(q) <= Uob(p) else Ueri2(q, p, r, s)

    @table(8, Ump(), Ump())
    def Uhp(b: Nat, i: Nat, j: Nat) -> Real:
        a = pz(Uea(b, i))
        a2 = pz(Uea(b, j))
        e = pz(Uzb(Uiz(b, i)))
        e2 = pz(Uzb(Uiz(b, j)))
        c = Uzc(Uiz(b, i))
        c2 = Uzc(Uiz(b, j))
        return sum(kinc(x, b // 2, 0, a, e) * (pv(b, kink(x, 0), a, kind(x), e, c, 0, a2, 0, e2, c2, 0, 0) / 2) for x in range(4)) + sum(sum(UV(l, A) * pv(b, 0, a, 0, e, c, 0, a2, 0, e2, c2, Ugg(l), nucz(A)) for A in range(2)) for l in range(Ung() + 1))
    @table(Un(), Un())
    def Uh(p: Nat, q: Nat) -> Real:
        return sum(sum(UC(Uob(p), Uoa(p), i) * Uhp(Uob(p), i, j) * UC(Uob(p), Uoa(q), j) for j in range(Unp(Uob(p)))) for i in range(Unp(Uob(p)))) if Uot(p) == Uot(q) and Uob(p) == Uob(q) else 0
    def UG4(p: Nat, r: Nat, q: Nat, s: Nat) -> Real:
        return ((Uh(p, q) if r == s else 0) + (Uh(r, s) if p == q else 0)) / 9 + Ueri(p, q, r, s)
    @table(Un() * (Un() + 1) // 2, Unx())
    def UGT(u: Nat, x: Nat) -> Real:
        return UG4(Upp(u), Upr(u), Ulq(Ucl(u), x), Uls(Ucl(u), x))
    def UGm(p: Nat, r: Nat, q: Nat, s: Nat) -> Real:
        u = p * (p + 1) // 2 + r
        x = Upos(q, s)
        return UGT(u, x) if Upp(u) == p and Upr(u) == r and Ulq(Ucl(u), x) == q and Uls(Ucl(u), x) == s else UG4(p, r, q, s)
    def UGs(p: Nat, r: Nat, q: Nat, s: Nat) -> Real:
        return UGm(p // 2, r // 2, q // 2, s // 2) if p % 2 == q % 2 and r % 2 == s % 2 else 0
    @table(Und() * 45)
    def Uwc(k: Nat) -> Real:
        return Ucf(Upm(k) // 45) * sg(cpi(Upm(k) % 45) + cpj(Upm(k) % 45))
    @table(Und() * 45)
    def Uwp(k: Nat) -> Nat:
        return Uoc(Upm(k) // 45, cpi(Upm(k) % 45))
    @table(Und() * 45)
    def Uwr(k: Nat) -> Nat:
        return Uoc(Upm(k) // 45, cpj(Upm(k) % 45))
    def UFF(k: Nat, l: Nat) -> Real:
        return Uwc(l) * (UGs(Uwp(k), Uwr(k), Uwp(l), Uwr(l)) - UGs(Uwp(k), Uwr(k), Uwr(l), Uwp(l)))
    return sum(Uwc(k) * (UFF(k, k) + 2 * sum(UFF(k, Ulo(k) + l) for l in range(k - Ulo(k)))) for k in range(Und() * 45))
assert show(Uen()) < 0

def Cng() -> Nat: ...
def Cg0(i0: Nat) -> Real: ...
def CV(i0: Nat, i1: Nat) -> Real: ...
def Cde() -> Real: ...
def Cw(i0: Nat) -> Real: ...
def Cnb(i0: Nat) -> Nat: ...
def Cbo(i0: Nat) -> Nat: ...
def Cbq(i0: Nat) -> Nat: ...
def Cbn(i0: Nat) -> Nat: ...
def Cba(i0: Nat) -> Real: ...
def Cbb(i0: Nat) -> Real: ...
def Cj(i0: Nat, i1: Nat, i2: Nat) -> Real: ...
def CnC(i0: Nat) -> Nat: ...

def Cg(j: Nat) -> Real:
    return 0.0 if j == 0 else abs(Cg0(j))
def hmom(k: Nat, a: Real) -> Real:
    return (sqrt(pi / a) / 2 if k % 2 == 0 else 1 / (2 * a)) * prod(real(k % 2 + 2 * i + 1) / (2 * a) for i in range(k // 2))
@table(8, 8, 20)
def lfc(m: Nat, j: Nat, k: Nat) -> Real:
    return (prod(2 * real(i) + 1 for i in range(m)) if k == 0 else real(0)) if j == 0 else ((2 * real(m) + 1) * lfc(m, j - 1, k) if j == 1 else ((2 * real(j) + 2 * real(m) - 1) * lfc(m, j - 1, k) - (real(j) + 2 * real(m) - 1) * (lfc(m, j - 2, k) + (real(0) if k == 0 else lfc(m, j - 2, k - 1)))) / real(j))
@table(8, 8, 16, 20)
def pfc(m: Nat, j: Nat, n: Nat, k: Nat) -> Real:
    return lfc(m, j, k) if n == 0 else pfc(m, j, n - 1, k) + (real(0) if k == 0 else pfc(m, j, n - 1, k - 1))
def jac(x: Nat, b: Real, u: Real, v: Real) -> Real:
    return u - u * u if x == 0 else (2 * v - 2 * u * v if x == 1 else (-(2 * b * u) - v * v if x == 2 else -(2 * b * v)))
def hnrm(l: Nat, m: Nat) -> Real:
    return (2 * real(l) + 1) * factorial(l - m) / (real(4 if m == 0 else 2) * pi * factorial(l + m))
def Cbk(p: Nat) -> Nat:
    return Cbq(p) % 7 + 2 * Cbn(p)
def Clam(p: Nat) -> Real:
    return abs(Cbb(p)) * (4 * pz(Cba(p)) / hmom(Cbk(p) + 2, pz(Cba(p))))
def CD(m: Nat, p: Nat) -> Nat:
    return (Cbq(p) % 7 - m) + 2 * Cbn(p)
def Ctc(m: Nat, p: Nat, k: Nat) -> Real:
    return sqrt(Clam(p) / 2) * sqrt(hnrm(Cbq(p) % 7, m)) * pfc(m, Cbq(p) % 7 - m, Cbn(p), k)
def nt(s: Nat) -> Nat:
    return 1 if s < 2 else 2
def Cbe(q: Nat, i: Nat) -> Real:
    return abs(Cbb(Cbo(q) + i)) if i < Cnb(q) else real(0)

@table(14, 3 * 4 + 10 + Cng(), 1)
def Cpac(q: Nat, i: Nat, j: Nat) -> Real:
    return abs(Cj(q, i // 4, 3)) * jac(i % 4, pz(Cj(q, i // 4, 0)), Cj(q, i // 4, 1), Cj(q, i // 4, 2)) if i < 12 else (4 * pz(Cba(Cbo(q) + (i - 12))) * Cbe(q, i - 12) if i < 22 else CV(i - 22 + 1, q // 7))
def Cpak(q: Nat, i: Nat, j: Nat) -> Nat:
    return i % 4 if i < 12 else (Cbk(Cbo(q) + (i - 12)) + 2 if i < 22 else 2)
def Cpaa(q: Nat, i: Nat, j: Nat) -> Real:
    return pz(Cj(q, i // 4, 0)) if i < 12 else (pz(Cba(Cbo(q) + (i - 12))) if i < 22 else Cg(i - 22 + 1))
@table(13901)
def Cpax(u: Nat) -> Real:
    return 1e-6 * (exp(real(u) * 0.0015) - 1)
@table(13901, 14)
def Cpaf(u: Nat, q: Nat) -> Real:
    return pol2(abs(Cw(q // 7)) * (real(q % 7) * (real(q % 7) + 1)) / 2, real(0), CV(0, q // 7) - Cde() / 4, Cpax(u)) + sum(sum(Cpac(q, i, j) * trm(Cpak(q, i, j), Cpaa(q, i, j), Cpax(u)) for j in range(1)) for i in range(3 * 4 + 10 + Cng()))
assert all(all(Cpax(u) < Cpax(u + 1) and (2 * (CV(0, q // 7) - Cde() / 4) + sum(sum(abs(Cpac(q, i, j)) * trm2(Cpak(q, i, j), Cpaa(q, i, j), Cpax(u), Cpax(u + 1)) for j in range(1)) for i in range(3 * 4 + 10 + Cng()))) * (Cpax(u + 1) - Cpax(u)) ** 2 / 8 <= min(Cpaf(u, q), Cpaf(u + 1, q)) for u in range(13900)) and all(all(0 <= Cpaa(q, i, j) and (real(Cpak(q, i, j)) <= 2 * Cpaa(q, i, j) * Cpax(13900) ** 2 or 0 <= Cpac(q, i, j)) for j in range(1)) for i in range(3 * 4 + 10 + Cng())) and 0 <= CV(0, q // 7) - Cde() / 4 and 0 <= real(0) + 2 * (CV(0, q // 7) - Cde() / 4) * Cpax(13900) and 0 <= pol2(abs(Cw(q // 7)) * (real(q % 7) * (real(q % 7) + 1)) / 2, real(0), CV(0, q // 7) - Cde() / 4, Cpax(13900)) + sum(sum(min(Cpac(q, i, j), 0) * trm(Cpak(q, i, j), Cpaa(q, i, j), Cpax(13900)) for j in range(1)) for i in range(3 * 4 + 10 + Cng())) for q in range(14))

@table(14, 3 + 10, 1)
def Cpbc(q: Nat, i: Nat, j: Nat) -> Real:
    return -abs(Cj(q, i, 3)) if i < 3 else -Cbe(q, i - 3)
def Cpbk(q: Nat, i: Nat, j: Nat) -> Nat:
    return 0 if i < 3 else Cbk(Cbo(q) + (i - 3))
def Cpba(q: Nat, i: Nat, j: Nat) -> Real:
    return pz(Cj(q, i, 0)) if i < 3 else pz(Cba(Cbo(q) + (i - 3)))
@table(9001)
def Cpbx(u: Nat) -> Real:
    return 1e-2 * (exp(real(u) * 0.001) - 1)
@table(9001, 14)
def Cpbf(u: Nat, q: Nat) -> Real:
    return pol2(abs(Cw(q // 7)) / 2, real(0), real(0), Cpbx(u)) + sum(sum(Cpbc(q, i, j) * trm(Cpbk(q, i, j), Cpba(q, i, j), Cpbx(u)) for j in range(1)) for i in range(3 + 10))
assert all(all(Cpbx(u) < Cpbx(u + 1) and (2 * (real(0)) + sum(sum(abs(Cpbc(q, i, j)) * trm2(Cpbk(q, i, j), Cpba(q, i, j), Cpbx(u), Cpbx(u + 1)) for j in range(1)) for i in range(3 + 10))) * (Cpbx(u + 1) - Cpbx(u)) ** 2 / 8 <= min(Cpbf(u, q), Cpbf(u + 1, q)) for u in range(9000)) and all(all(0 <= Cpba(q, i, j) and (real(Cpbk(q, i, j)) <= 2 * Cpba(q, i, j) * Cpbx(9000) ** 2 or 0 <= Cpbc(q, i, j)) for j in range(1)) for i in range(3 + 10)) and 0 <= real(0) and 0 <= real(0) + 2 * (real(0)) * Cpbx(9000) and 0 <= pol2(abs(Cw(q // 7)) / 2, real(0), real(0), Cpbx(9000)) + sum(sum(min(Cpbc(q, i, j), 0) * trm(Cpbk(q, i, j), Cpba(q, i, j), Cpbx(9000)) for j in range(1)) for i in range(3 + 10)) for q in range(14))

assert Cnb(6) == 0 and Cnb(13) == 0 and 2 * (abs(Cw(0)) + abs(Cw(1))) <= 1 and 0 < Cde()
assert all(Cnb(q) <= 10 and all(Cbq(Cbo(q) + i) == q and all(Cbo(q) + i < CnC(m) for m in range(q % 7 + 1)) for i in range(Cnb(q))) for q in range(14))

def Bn() -> Nat: ...
def Bnp(i0: Nat) -> Nat: ...
def Bno(i0: Nat) -> Nat: ...
def Bea(i0: Nat, i1: Nat) -> Real: ...
def Biz(i0: Nat, i1: Nat) -> Nat: ...
def Bzb(i0: Nat) -> Real: ...
def Bzc(i0: Nat) -> Real: ...
def BC0(i0: Nat, i1: Nat, i2: Nat) -> Real: ...
def Bot(i0: Nat) -> Nat: ...
def Bob(i0: Nat) -> Nat: ...
def Boa(i0: Nat) -> Nat: ...
def BJ() -> Nat: ...
def Bco(i0: Nat) -> Real: ...
def Bga(i0: Nat) -> Real: ...
def BnQ() -> Nat: ...
def Bjb(i0: Nat, i1: Nat) -> Nat: ...
def Bjob(i0: Nat, i1: Nat, i2: Nat, i3: Nat, i4: Nat) -> Nat: ...
def Bown(i0: Nat, i1: Nat) -> Nat: ...
def Boff(i0: Nat, i1: Nat) -> Nat: ...
def Btot(i0: Nat) -> Nat: ...
def Brd(i0: Nat, i1: Nat, i2: Nat, i3: Nat, i4: Nat) -> Nat: ...
def Brk(i0: Nat, i1: Nat) -> Nat: ...
def Bra(i0: Nat, i1: Nat, i2: Nat) -> Real: ...
def Bnr() -> Nat: ...
def Bzd(i0: Nat, i1: Nat) -> Nat: ...
def Bzi(i0: Nat, i1: Nat, i2: Nat) -> Nat: ...
def Bnz() -> Nat: ...
def Bmp() -> Nat: ...
def Bmo() -> Nat: ...

@table(8, Bmp(), Bmp())
def BS(b: Nat, i: Nat, j: Nat) -> Real:
    return sprim(b, Bea(b, i), Bzb(Biz(b, i)), Bzc(Biz(b, i)), Bea(b, j), Bzb(Biz(b, j)), Bzc(Biz(b, j)))
@table(8, Bmo(), Bmp())
def BSC(b: Nat, i: Nat, p: Nat) -> Real:
    return sum(BS(b, p, q) * BC0(b, i, q) for q in range(Bnp(b)))
@table(8, Bmo(), Bmo())
def BW(b: Nat, i: Nat, j: Nat) -> Real:
    return sum(BC0(b, j, p) * BSC(b, i, p) for p in range(Bnp(b))) - sum(BW(b, k, j) * BW(b, k, i) / BW(b, k, k) for k in range(i)) if i < Bno(b) else 1.0
@table(8, Bmo(), Bmp())
def BC(b: Nat, i: Nat, p: Nat) -> Real:
    return (BC0(b, i, p) - sum(BW(b, k, i) / sqrt(BW(b, k, k)) * BC(b, k, p) for k in range(i))) / sqrt(BW(b, i, i))
assert all(all(0 < BW(b, i, i) for i in range(Bno(b))) for b in range(8))
assert all(Bob(p) < 8 and Boa(p) < Bno(Bob(p)) and Bot(p) < 2 and (Bot(p) == 0 or 2 <= Bob(p)) and all(not (Bot(p) == Bot(q) and Bob(p) == Bob(q) and Boa(p) == Boa(q)) for q in range(p)) for p in range(Bn()))
@table(BnQ(), 8)
def Bdim(q: Nat, s: Nat) -> Nat:
    return Bno(Bjb(q, s)) if s < 4 else Bnp(Bjb(q, s - 4))
@table(5, BnQ())
def Bsz(s: Nat, q: Nat) -> Nat:
    return Bdim(q, s) * Bdim(q, s + 1) * Bdim(q, s + 2) * Bdim(q, s + 3)
def Bix(s: Nat, q: Nat, i: Nat, j: Nat, k: Nat) -> Nat:
    return 4096 * Boff(s, q) + ((i * Bdim(q, s + 1) + j) * Bdim(q, s + 2) + k) * Bdim(q, s + 3)
def Bid(b: Nat, i: Nat) -> Nat:
    return 2 * Biz(b, i) + b % 2
@table(8, 8, Bmp(), Bmp())
def Bzu(b: Nat, c: Nat, i: Nat, j: Nat) -> Nat:
    return Bzd(Bid(b, i), Bid(c, j))
assert all(0 <= Bga(j) for j in range(BJ()))
assert all(all(all(Bown(s, Boff(s, q) + c) == q for c in range(Bsz(s, q) // 4096 + 1)) for q in range(BnQ())) for s in range(5))
assert all(all(all(all(all(Brk(mm(e, b // 2, c // 2), Brd(mm(e, b // 2, c // 2), b, c, i, j)) == kk(mm(e, b // 2, c // 2), b // 2, c // 2) and Bra(mm(e, b // 2, c // 2), Brd(mm(e, b // 2, c // 2), b, c, i, j), 0) + Bra(mm(e, b // 2, c // 2), Brd(mm(e, b // 2, c // 2), b, c, i, j), 1) == pz(Bea(b, i)) + pz(Bea(c, j)) for e in range(2)) and ((Bzi((b + c) % 2, Bzu(b, c, i, j), 0) == Bid(b, i) and Bzi((b + c) % 2, Bzu(b, c, i, j), 1) == Bid(c, j)) or (Bzi((b + c) % 2, Bzu(b, c, i, j), 1) == Bid(b, i) and Bzi((b + c) % 2, Bzu(b, c, i, j), 0) == Bid(c, j))) for j in range(Bnp(c))) for i in range(Bnp(b))) for c in range(8)) for b in range(8))
assert all(all(all(all(all(all(not (b2 <= b1 and b4 <= b3 and 8 * b3 + b4 <= 8 * b1 + b2 and (b1 + b2) % 2 == (b3 + b4) % 2 and mm(e, b1 // 2, b2 // 2) == mm(f, b3 // 2, b4 // 2)) or (Bjob(b1, b2, b3, b4, e) < BnQ() and Bjb(Bjob(b1, b2, b3, b4, e), 0) == b1 and Bjb(Bjob(b1, b2, b3, b4, e), 1) == b2 and Bjb(Bjob(b1, b2, b3, b4, e), 2) == b3 and Bjb(Bjob(b1, b2, b3, b4, e), 3) == b4 and Bjb(Bjob(b1, b2, b3, b4, e), 4) == mm(e, b1 // 2, b2 // 2)) for f in range(2)) for e in range(2)) for b4 in range(8)) for b3 in range(8)) for b2 in range(8)) for b1 in range(8))
def Onz() -> Nat: ...
def OnA() -> Nat: ...
def OnU() -> Nat: ...
def OmW() -> Nat: ...
def OmT() -> Nat: ...
def Ozd0(i0: Nat) -> Nat: ...
def Ozb0(i0: Nat) -> Real: ...
def OzA(i0: Nat) -> Nat: ...
def Ozc0(i0: Nat) -> Real: ...
def Oz(i0: Nat, i1: Nat, i2: Nat) -> Nat: ...
def OWk(i0: Nat) -> Nat: ...
def OWa(i0: Nat) -> Real: ...
def Owa(i0: Nat, i1: Nat) -> Nat: ...
def Owz0(i0: Nat, i1: Nat) -> Nat: ...
def OnW(i0: Nat) -> Nat: ...
def Otj(i0: Nat) -> Nat: ...
def Otk(i0: Nat) -> Nat: ...
def Ln(i0: Nat) -> Nat: ...
def Lea(i0: Nat, i1: Nat) -> Real: ...
def Liz(i0: Nat, i1: Nat) -> Nat: ...
def Lzb(i0: Nat) -> Real: ...
def Lzc(i0: Nat) -> Real: ...
def Oo1(i0: Nat) -> Nat: ...
def Oo2(i0: Nat) -> Nat: ...
def OWm(i0: Nat) -> Real: ...
def OXi(i0: Nat) -> Real: ...
def OY0(i0: Nat) -> Real: ...
def OF(i0: Nat, i1: Nat, i2: Nat) -> Real: ...
def OPi(i0: Nat, i1: Nat, i2: Nat) -> Real: ...
def GK() -> Nat: ...
def Gn(i0: Nat) -> Nat: ...
def Go(i0: Nat, i1: Nat) -> Nat: ...
def Gz0(i0: Nat) -> Real: ...
def OmP() -> Nat: ...

def Oze(z: Nat) -> Nat:
    return z % 115 if z < 230 else z
def Ozd(z: Nat) -> Nat:
    return 2 * (z // 115) if z < 230 else Ozd0(z)
def Ozb(z: Nat) -> Real:
    return Ozb0(Oze(z))
def Ozc(z: Nat) -> Real:
    return nucz(OzA(Oze(z))) if OzA(Oze(z)) < 2 else Ozc0(Oze(z))
def Owz(s: Nat, i: Nat) -> Nat:
    return Owz0(s, i) % 115
def nP(s: Nat) -> Nat:
    return Bno(s) if s < 8 else 0
def nPL(s: Nat) -> Nat:
    return nP(s) + Ln(s // 2)
def OnT(s: Nat) -> Nat:
    return nPL(s) + CnC(s // 2)
def Ol(s: Nat, p: Nat) -> Nat:
    return Bnp(s) if p < nP(s) else (1 if p < nPL(s) else CD(s // 2, p - nPL(s)) // 2 + 1)
def Oc0(s: Nat, p: Nat, i: Nat) -> Real:
    return BC(s, p, i) if p < nP(s) else (1 if p < nPL(s) else Ctc(s // 2, p - nPL(s), i))
@table(16, OmT(), 50)
def Oc(s: Nat, p: Nat, i: Nat) -> Real:
    return Oc0(s, p, i) if p < OnT(s) and i < Ol(s, p) else 0
def Ok(s: Nat, p: Nat, i: Nat) -> Nat:
    return 0 if p < nPL(s) else i
def Oa(s: Nat, p: Nat, i: Nat) -> Real:
    return Bea(s, i) if p < nP(s) else (Lea(s // 2, p - nP(s)) if p < nPL(s) else Cba(p - nPL(s)))
assert all(all(all(Ozd(Oz(s, p, i)) == 0 and Ozb(Oz(s, p, i)) == Bzb(Biz(s, i)) and Ozc(Oz(s, p, i)) == Bzc(Biz(s, i)) for i in range(Bnp(s))) for p in range(nP(s))) for s in range(16))
assert all(all(Ozd(Oz(s, nP(s) + p, 0)) == 0 and Ozb(Oz(s, nP(s) + p, 0)) == Lzb(Liz(s // 2, p)) and Ozc(Oz(s, nP(s) + p, 0)) == Lzc(Liz(s // 2, p)) for p in range(Ln(s // 2))) for s in range(16))
assert all(all(all(Ozd(Oz(s, nPL(s) + p, i)) == CD(s // 2, p) - 2 * i and Ozb(Oz(s, nPL(s) + p, i)) == Cba(p) and OzA(Oze(Oz(s, nPL(s) + p, i))) == Cbq(p) // 7 and Cbq(p) // 7 < 2 for i in range(CD(s // 2, p) // 2 + 1)) for p in range(CnC(s // 2))) for s in range(16))
def Ou(j: Nat, k: Nat) -> Nat:
    return j * (j + 1) // 2 + k
assert all(all(Otj(Ou(j, k)) == j and Otk(Ou(j, k)) == k for k in range(j + 1)) for j in range(Cng() + 1))
@table(40, 40, 40)
def Ohd(e: Nat, i: Nat, j: Nat) -> Real:
    return chs(e, j) * mom0(i + j)
def Ohs(e: Nat, i: Nat, n: Nat, y: Real) -> Real:
    return Ohd(e, i, 0) if n == 0 else Ohs(e, i, n - 1, y) * y + Ohd(e, i, n)
def Ozf(d: Nat, b: Real, c: Real, e: Nat, b2: Real, c2: Real) -> Real:
    p = b + b2
    m = (b * c + b2 * c2) / p
    r = sqrt(p)
    y = (m - c2) * r
    return exp(-(b * b2 * (c - c2) ** 2) / p) * sqrt(pi / p) * sum(chs(d, i) * (m - c) ** (d - i) * (Ohs(e, i, e, y) / r ** (i + e)) for i in range(d + 1))
def zs0(d: Nat, b: Real, c: Real, e: Nat, b2: Real, c2: Real, s: Nat) -> Real:
    return 2 * (Ozf(d, b, c, e, b2, c2) + sg(s + e) * Ozf(d, b, c, e, b2, -c2))
@table(115, 2, 2, Onz())
def OZ0(w: Nat, e: Nat, x: Nat, z: Nat) -> Real:
    return zs0(2 * x, pz(Ozb(w)), Ozc(w), Ozd(z), pz(Ozb(z)), Ozc(z), e)
@table(40, 21)
def Ohc(e: Nat, k: Nat) -> Real:
    return chs(e, 2 * k) * mom0(2 * k)
def Ohr(e: Nat, n: Nat, t: Real) -> Real:
    return 1 if n == 0 else Ohr(e, n - 1, t) * t + Ohc(e, n)
def Ozq(e: Nat, p: Real, u: Real, v: Real, b: Real, c: Real, b2: Real, c2: Real, g: Real, z: Real) -> Real:
    x = (u + g * z) / p - c2
    return exp(-(v + g * (b * (c - z) ** 2 + b2 * (c2 - z) ** 2)) / p) * (x ** (e % 2) * Ohr(e, e // 2, x * x * p))
@table(115, 2, Onz(), Cng() + 1)
def OZT(w: Nat, e: Nat, z: Nat, j: Nat) -> Real:
    b = pz(Ozb(w))
    c = Ozc(w)
    b2 = pz(Ozb(z))
    c2 = sg(e) * Ozc(z)
    g = Cg(j)
    d = Ozd(z)
    p = b + b2 + g
    u = b * c + b2 * c2
    v = b * b2 * (c - c2) ** 2
    return sqrt(pi / p) / p ** (d // 2) * sum(CV(j, A) * (Ozq(d, p, u, v, b, c, b2, c2, g, nucz(A)) + Ozq(d, p, u, v, b, c, b2, c2, g, -nucz(A))) for A in range(2))
@table(8)
def Oan(m: Nat) -> Real:
    return ang(0, m, 0, m)
def OV(s: Nat, i: Nat, l: Nat, a: Real, z: Nat) -> Real:
    n = s // 2 + OWk(Owa(s, i)) + l
    p = pz(OWa(Owa(s, i))) + pz(a)
    w = Owz(s, i)
    e = sg(s + Ozd(z))
    return 2 * Oan(s // 2) * (pi * fct(n)) * sum((OZT(w, 0, z, j) + e * OZT(w, 1, z, j)) / (p + Cg(j)) ** (n + 1) for j in range(Cng() + 1))
@table(16, OmW(), 4)
def Okc(s: Nat, i: Nat, x: Nat) -> Real:
    return kinc(x, s // 2, OWk(Owa(s, i)), pz(OWa(Owa(s, i))), pz(Ozb(Owz(s, i))))
def OH(s: Nat, i: Nat, l: Nat, a: Real, z: Nat) -> Real:
    return sum(Okc(s, i, x) * (Oan(s // 2) * (pl(s // 2 + kink(x, OWk(Owa(s, i))) + l, pz(OWa(Owa(s, i))) + pz(a)) * OZ0(Owz(s, i), s % 2, kind(x) // 2, z))) for x in range(4)) + OV(s, i, l, a, z)
@table(OnU(), 2, 2, 2)
def Ogk(u: Nat, A: Nat, B: Nat, f: Nat) -> Real:
    return (1 if Otk(u) == Otj(u) else 2) * (CV(Otj(u), A) * CV(Otk(u), B) * (1 if Otj(u) == 0 and Otk(u) == 0 else gk(Cg(Otj(u)), nucz(A), Cg(Otk(u)), sg(f) * nucz(B))))
@table(OnU(), 2, 2, 2)
def Ogm(u: Nat, A: Nat, B: Nat, f: Nat) -> Real:
    return 0 if Otj(u) == 0 and Otk(u) == 0 else gm(Cg(Otj(u)), nucz(A), Cg(Otk(u)), sg(f) * nucz(B))
def OZF(b: Real, c1: Real, b2: Real, c2: Real, u: Nat) -> Real:
    q = Cg(Otj(u)) + Cg(Otk(u))
    c = gm(b, c1, b2, c2)
    r = -((b + b2) * q / (b + b2 + q))
    return gk(b, c1, b2, c2) * sqrt(pi / (b + b2 + q)) * sum(sum(sum(Ogk(u, A, B, f) * (exp(r * (c - Ogm(u, A, B, f)) ** 2) + exp(r * (c + Ogm(u, A, B, f)) ** 2)) for f in range(2)) for B in range(2)) for A in range(2))
@table(115, 2, 115, OnU())
def OZV(w: Nat, e: Nat, v: Nat, u: Nat) -> Real:
    return OZF(pz(Ozb(w)), Ozc(w), pz(Ozb(v)), sg(e) * Ozc(v), u) if v <= w else 0
@table(OnA(), 8, OnA(), OnU())
def ORV(a: Nat, m: Nat, b: Nat, u: Nat) -> Real:
    return pl(m + OWk(a) + OWk(b), pz(OWa(a)) + pz(OWa(b)) + (Cg(Otj(u)) + Cg(Otk(u))))
def OVe(s: Nat, i: Nat, l: Nat, e: Nat) -> Real:
    a = Owa(s, i)
    b = Owa(s, l)
    w = Owz(s, i)
    v = Owz(s, l)
    m = s // 2
    return sum(sum(ORV(a, m, b, Ou(j, k)) * OZV(w, e, v, Ou(j, k)) for k in range(j + 1)) for j in range(Cng() + 1))
def OVV(s: Nat, i: Nat, j: Nat) -> Real:
    return 2 * Oan(s // 2) * (OVe(s, i, j, 0) + sg(s) * OVe(s, i, j, 1))
def OH1(s: Nat, i: Nat, j: Nat, x: Nat) -> Real:
    return OH(s, i, kink(x, OWk(Owa(s, j))), OWa(Owa(s, j)), Owz(s, j) + 115 * (kind(x) // 2))
def OH2(s: Nat, i: Nat, j: Nat) -> Real:
    return sum(Okc(s, j, x) * OH1(s, i, j, x) for x in range(4)) + sum(Okc(s, i, x) * OV(s, j, kink(x, OWk(Owa(s, i))), OWa(Owa(s, i)), Owz(s, i) + 115 * (kind(x) // 2)) for x in range(4))
@table(115, 2, 115, OnU())
def OZW(w: Nat, e: Nat, v: Nat, u: Nat) -> Real:
    return OZV(w, 0, v, u) + sg(e) * OZV(w, 1, v, u)
@table(115, 2, 230, Cng() + 1)
def OZU(w: Nat, e: Nat, z: Nat, j: Nat) -> Real:
    return OZT(w, 0, z, j) + sg(e + Ozd(z)) * OZT(w, 1, z, j)
@table(OnA(), OnA(), 16, Cng() + 1)
def ORP(a: Nat, b: Nat, n: Nat, j: Nat) -> Real:
    return pi * fct(n) / (pz(OWa(a)) + pz(OWa(b)) + Cg(j)) ** (n + 1)
@table(OnA(), OnA(), 16)
def ORl(a: Nat, b: Nat, n: Nat) -> Real:
    return pl(n, pz(OWa(a)) + pz(OWa(b)))
def OVf(s: Nat, i: Nat, l: Nat, b: Nat, z: Nat) -> Real:
    a = Owa(s, i)
    n = s // 2 + OWk(a) + l
    w = Owz(s, i)
    e = s % 2
    return 2 * Oan(s // 2) * sum(OZU(w, e, z, j) * ORP(a, b, n, j) for j in range(Cng() + 1))
def OH1f(s: Nat, i: Nat, l: Nat, b: Nat, z: Nat) -> Real:
    return sum(Okc(s, i, x) * (Oan(s // 2) * (ORl(Owa(s, i), b, s // 2 + kink(x, OWk(Owa(s, i))) + l) * OZ0(Owz(s, i), s % 2, kind(x) // 2, z))) for x in range(4)) + OVf(s, i, l, b, z)
def OH1g(s: Nat, i: Nat, j: Nat, x: Nat) -> Real:
    return OH1f(s, i, kink(x, OWk(Owa(s, j))), Owa(s, j), Owz(s, j) + 115 * (kind(x) // 2))
def OH2f(s: Nat, i: Nat, j: Nat) -> Real:
    return sum(Okc(s, j, x) * OH1g(s, i, j, x) for x in range(4)) + sum(Okc(s, i, x) * OVf(s, j, kink(x, OWk(Owa(s, i))), Owa(s, i), Owz(s, i) + 115 * (kind(x) // 2)) for x in range(4))
def OVr(a: Nat, m: Nat, b: Nat, w: Nat, e: Nat, v: Nat, j: Nat) -> Real:
    o = j * (j + 1) // 2
    return sum(ORV(a, m, b, o + k) * OZW(w, e, v, o + k) for k in range(j + 1))
def OVVf(s: Nat, i: Nat, l: Nat) -> Real:
    return 2 * Oan(s // 2) * sum(OVr(Owa(s, i), s // 2, Owa(s, l), Owz(s, i), s % 2, Owz(s, l), j) for j in range(Cng() + 1))
@table(OmW(), 16, OmW())
def OQ0(i: Nat, s: Nat, j: Nat) -> Real:
    return OH1g(s, i, j, 0) - (OH2f(s, i, j) + OVVf(s, i, j)) / Cde() if i < OnW(s) and j < OnW(s) and Owz(s, j) <= Owz(s, i) else 0
def OQ(s: Nat, i: Nat, j: Nat) -> Real:
    return OQ0(i, s, j) if Owz(s, j) <= Owz(s, i) else OQ0(j, s, i)
def OHTf(s: Nat, i: Nat, p: Nat) -> Real:
    return sum(Oc(s, p, x) * OH(s, i, Ok(s, p, x), Oa(s, p, x), Oz(s, p, x)) for x in range(Ol(s, p)))
@table(OmW(), 16, OmT())
def OHT(i: Nat, s: Nat, p: Nat) -> Real:
    return OHTf(s, i, p) if i < OnW(s) and p < OnT(s) else 0
def OSWf(s: Nat, i: Nat, p: Nat) -> Real:
    return sum(Oc(s, p, x) * (Oan(s // 2) * (pl(s // 2 + OWk(Owa(s, i)) + Ok(s, p, x), pz(OWa(Owa(s, i))) + pz(Oa(s, p, x))) * OZ0(Owz(s, i), s % 2, 0, Oz(s, p, x)))) for x in range(Ol(s, p)))
@table(OmT(), 16, OmW())
def OSW(p: Nat, s: Nat, i: Nat) -> Real:
    return OSWf(s, i, p) if i < OnW(s) and p < OnT(s) else 0
def OSm(s: Nat, k: Nat, a: Real, y: Nat, l: Nat, a2: Real, z: Nat) -> Real:
    return Oan(s // 2) * (pl(s // 2 + k + l, pz(a) + pz(a2)) * zs0(Ozd(y), pz(Ozb(y)), Ozc(y), Ozd(z), pz(Ozb(z)), Ozc(z), s % 2))
def OSTf(s: Nat, p: Nat, q: Nat) -> Real:
    return sum(Oc(s, p, x) * sum(Oc(s, q, y) * OSm(s, Ok(s, p, x), Oa(s, p, x), Oz(s, p, x), Ok(s, q, y), Oa(s, q, y), Oz(s, q, y)) for y in range(Ol(s, q))) for x in range(Ol(s, p)))
@table(OmT(), 16, OmT())
def OST0(p: Nat, s: Nat, q: Nat) -> Real:
    return OSTf(s, p, q) if p <= q and q < OnT(s) else 0
def OST(s: Nat, p: Nat, q: Nat) -> Real:
    return OST0(p, s, q) if p <= q else OST0(q, s, p)
@table(OmT(), 16, OmW())
def OW(p: Nat, s: Nat, i: Nat) -> Real:
    n = OnT(s)
    x = Oo1(s) + i * n
    y = Oo2(s) + p * n
    return sum(OWm(x + q) * OXi(y + q) for q in range(n)) if i < OnW(s) and p < n else 0
@table(OmT(), 16, OmT())
def OY(p: Nat, s: Nat, q: Nat) -> Real:
    return OY0(Oo2(s) + p * OnT(s) + q) if q < OnT(s) and p < OnT(s) else 0
@table(OmT(), 16, OmT())
def OR(p: Nat, s: Nat, q: Nat) -> Real:
    return (1.0 if p == q else 0.0) - sum(OSW(q, s, i) * OW(p, s, i) for i in range(OnW(s))) if p < OnT(s) else 0
@table(OmW(), 16, OmT())
def OA(i: Nat, s: Nat, p: Nat) -> Real:
    return sum(OQ(s, i, j) * OW(p, s, j) for j in range(OnW(s))) + 2 / Cde() * sum(OHT(i, s, q) * OY(p, s, q) for q in range(OnT(s))) if i < OnW(s) and p < OnT(s) else 0
@table(OmT(), 16, OmT())
def OB(p: Nat, s: Nat, q: Nat) -> Real:
    return 2 * OR(p, s, q) + -1 / Cde() * sum(OST(s, q, r) * OY(p, s, r) for r in range(OnT(s)))
def OPh(s: Nat, p: Nat, q: Nat) -> Real:
    return sum(OW(p, s, i) * OA(i, s, q) for i in range(OnW(s))) + sum(OY(p, s, r) * OB(q, s, r) for r in range(OnT(s))) - sum(OR(p, s, nPL(s) + r) * OR(q, s, nPL(s) + r) for r in range(CnC(s // 2)))
def Gz(k: Nat, m: Nat, a: Nat, i: Nat) -> Real:
    return Gz0(Go(k, m) + a * Ln(m) + i)
@table(16, GK(), Gn(0), OmP())
def Gpc(s: Nat, k: Nat, a: Nat, b: Nat) -> Real:
    return sum(Gz(k, s // 2, a, i) * OPi(s, i, b) for i in range(Ln(s // 2))) if b < nP(s) and a < Gn(s // 2) else 0
def Oxv(s: Nat, k: Nat, a: Nat, p: Nat) -> Real:
    return -Gpc(s, k, a, p) if p < nP(s) else (Gz(k, s // 2, a, p - nP(s)) if p < nPL(s) else 0)
def OFp(s: Nat, p: Nat, q: Nat) -> Real:
    return OF(s, p, q) if p < nP(s) and q < nP(s) else 0
assert all(psd(OnT(s), lambda p, q: OPh(s, p, q) - (OFp(s, p, q) + 0.5 * sum(sum(Oxv(s, k, a, p) * Oxv(s, k, a, q) for a in range(Gn(s // 2))) for k in range(GK())))) for s in range(16))

def Yl(i0: Nat, i1: Nat, i2: Nat) -> Real: ...
def YnX() -> Nat: ...
def Yxm(i0: Nat) -> Nat: ...
def Yxp(i0: Nat) -> Nat: ...
def Yxi(i0: Nat, i1: Nat) -> Nat: ...
def Yxz(i0: Nat) -> Nat: ...
def Yxq(i0: Nat) -> Nat: ...
def Yzm(i0: Nat, i1: Nat) -> Nat: ...
def Yzs(i0: Nat) -> Nat: ...
def YnZ() -> Nat: ...
def Yxr(i0: Nat) -> Nat: ...
def YnK() -> Nat: ...
def YnR() -> Nat: ...
def Yrm(i0: Nat) -> Nat: ...
def Yra(i0: Nat) -> Real: ...
def Yrb(i0: Nat) -> Real: ...
def YnT() -> Nat: ...
def Ytb(i0: Nat) -> Real: ...
def Ytc(i0: Nat) -> Real: ...
def YnW() -> Nat: ...
def Yw1(i0: Nat) -> Nat: ...
def Yw2(i0: Nat) -> Nat: ...
def YnJ() -> Nat: ...
def Yjr(i0: Nat) -> Nat: ...
def Yjz(i0: Nat) -> Nat: ...
def YJL(i0: Nat, i1: Nat) -> Nat: ...
def YJP(i0: Nat, i1: Nat, i2: Nat, i3: Nat, i4: Nat, i5: Nat) -> Nat: ...
assert all(Yxm(u)<8 and Yxp(u)<Ln(Yxm(u))*Ln(Yxm(u)) and Yxi(Yxm(u),Yxp(u))==u for u in range(YnX()))
assert all(all(Yxi(b,i)<YnX() and Yxm(Yxi(b,i))==b and Yxp(Yxi(b,i))==i for i in range(Ln(b)*Ln(b))) for b in range(8))
assert all(Yxz(u)<YnZ()*YnZ() and Yxq(u)<Yzs(Yxz(u)) and Yzm(Yxz(u),Yxq(u))==u for u in range(YnX()))
assert all(all(Yzm(b,i)<YnX() and Yxz(Yzm(b,i))==b and Yxq(Yzm(b,i))==i for i in range(Yzs(b))) for b in range(YnZ()*YnZ()))

def Yi(x: Nat) -> Nat:
    return Yxp(x)//Ln(Yxm(x))
def Yj(x: Nat) -> Nat:
    return Yxp(x)%Ln(Yxm(x))
assert all(Yrm(Yxr(x))==Yxm(x) and Yra(Yxr(x))==Lea(Yxm(x),Yi(x)) and Yrb(Yxr(x))==Lea(Yxm(x),Yj(x)) and Yxz(x)//YnZ()==Liz(Yxm(x),Yi(x)) and Yxz(x)%YnZ()==Liz(Yxm(x),Yj(x)) for x in range(YnX()))
def Yan(m: Nat, e: Nat, f: Nat, t1: Nat, m1: Nat, t2: Nat, m2: Nat) -> Real:
    return sum(ang(tt(e,t,m,t1,m1),mm(e,m,m1),tt(f,t,m,t2,m2),mm(f,m,m2)) for t in range(nt(2*m)))
@table(8,2,2,8)
def Ya0(m: Nat, e: Nat, f: Nat, m1: Nat) -> Real:
    return Yan(m,e,f,0,m1,0,m1)
assert all(all(all(all(all(all(all(Yan(m,e,f,t1,m1,t2,m2)==(Ya0(m,e,f,m1) if t1==t2 and m1==m2 else real(0)) for f in range(2)) for e in range(2)) for t2 in range(nt(2*m2))) for m2 in range(8)) for t1 in range(nt(2*m1))) for m1 in range(8)) for m in range(8))
def Ymt(n: Nat, m: Nat, a1: Real, b1: Real, c1: Real, a2: Real, b2: Real, c2: Real) -> Nat:
    return 1 if Yrm(YnK()+Yjr(n))==m and Yra(YnK()+Yjr(n))==a1 and Yrb(YnK()+Yjr(n))==a2 and Ytb(Yw1(Yjz(n)))==b1 and Ytc(Yw1(Yjz(n)))==c1 and Ytb(Yw2(Yjz(n)))==b2 and Ytc(Yw2(Yjz(n)))==c2 else 0
def Yms(n: Nat, m: Nat, a1: Real, b1: Real, c1: Real, a2: Real, b2: Real, c2: Real) -> Nat:
    return Ymt(n,m,a1,b1,c1,a2,b2,c2)+Ymt(n,m,a2,b2,c2,a1,b1,c1)
assert all(all(0<Yms(YJL(d,x),Yxm(x),Lea(Yxm(x),Yi(x)),Lzb(Liz(Yxm(x),Yi(x))),sg(d)*Lzc(Liz(Yxm(x),Yi(x))),Lea(Yxm(x),Yj(x)),Lzb(Liz(Yxm(x),Yj(x))),sg(d)*Lzc(Liz(Yxm(x),Yj(x)))) for x in range(YnX())) for d in range(2))
assert all(all(all(all(all(all(b//2!=c//2 or 0<Yms(YJP(b,i,d,c%2,j,f),b//2,Bea(b,i),Bzb(Biz(b,i)),sg(d)*Bzc(Biz(b,i)),Bea(c,j),Bzb(Biz(c,j)),sg(f)*Bzc(Biz(c,j))) for f in range(2)) for d in range(2)) for j in range(Bnp(c))) for c in range(8)) for i in range(Bnp(b))) for b in range(8))
@table(GK(),YnX())
def YC(k: Nat, x: Nat) -> Real:
    return sum(Yl(k,Yxm(x),a)*Gz(k,Yxm(x),a,Yi(x))*Gz(k,Yxm(x),a,Yj(x)) for a in range(Gn(Yxm(x))))
def YRf(m: Nat, m1: Nat, a: Real, b: Real, j: Nat) -> Real:
    return Bco(j)*sum(sum((real(0) if Ya0(m,e,f,m1)==real(0) else Ya0(m,e,f,m1)/4*rr(mm(e,m,m1),kk(mm(e,m,m1),m,m1),kk(mm(f,m,m1),m,m1),a,b,Bga(j))) for f in range(2)) for e in range(2))
@table(YnR(),BJ(),YnK())
def YR(r: Nat, j: Nat, s: Nat) -> Real:
    return YRf(Yrm(s),Yrm(YnK()+r),pz(Yra(s))+pz(Yra(YnK()+r)),pz(Yrb(s))+pz(Yrb(YnK()+r)),j)
@table(YnR(),GK(),BJ(),YnZ()*YnZ())
def YT1(r: Nat, k: Nat, j: Nat, z: Nat) -> Real:
    return sum(YC(k,Yzm(z,i))*YR(r,j,Yxr(Yzm(z,i))) for i in range(Yzs(z)))
@table(YnT(),YnZ())
def Ygk(w: Nat, z: Nat) -> Real:
    return gk(pz(Lzb(z)),Lzc(z),pz(Ytb(w)),Ytc(w))
@table(YnT(),YnZ())
def Ygm(w: Nat, z: Nat) -> Real:
    return gm(pz(Lzb(z)),Lzc(z),pz(Ytb(w)),Ytc(w))
@table(YnT(),YnZ())
def Ygp(w: Nat, z: Nat) -> Real:
    return pz(Lzb(z))+pz(Ytb(w))
@table(YnW(),BJ(),YnZ()*YnZ())
def YZ(w: Nat, j: Nat, z: Nat) -> Real:
    return Ygk(Yw1(w),z//YnZ())*Ygk(Yw2(w),z%YnZ())*zz(Ygp(Yw1(w),z//YnZ()),Ygm(Yw1(w),z//YnZ()),Ygp(Yw2(w),z%YnZ()),Ygm(Yw2(w),z%YnZ()),Bga(j))
def YTf(r: Nat, w: Nat, k: Nat) -> Real:
    return sum(sum(YT1(r,k,j,z)*YZ(w,j,z) for z in range(YnZ()*YnZ())) for j in range(BJ()))
@table(YnJ(),GK())
def YT2(n: Nat, k: Nat) -> Real:
    return YTf(Yjr(n),Yjz(n),k)
@table(GK(),GK(),2)
def YG(k: Nat, l: Nat, d: Nat) -> Real:
    return sum(YC(l,x)*(real(nt(2*Yxm(x)))*YT2(YJL(d,x),k)) for x in range(YnX()))
@table(GK(),8,8,Bmp(),Bmp())
def YQ(k: Nat, b: Nat, c: Nat, i: Nat, j: Nat) -> Real:
    return sum(sg(d*b)*sum(sg(f*c)*YT2(YJP(b,i,d,c%2,j,f),k) for f in range(2)) for d in range(2)) if b//2==c//2 else real(0)
@table(GK(),Bn(),Bn())
def YP(k: Nat, p: Nat, q: Nat) -> Real:
    return sum(BC(Bob(p),Boa(p),i)*sum(BC(Bob(q),Boa(q),j)*YQ(k,Bob(p),Bob(q),i,j) for j in range(Bnp(Bob(q)))) for i in range(Bnp(Bob(p)))) if Bot(p)==Bot(q) and Bob(p)//2==Bob(q)//2 else real(0)
def Yyv(s: Nat, k: Nat, a: Nat, p: Nat) -> Real:
    return Gpc(s,k,a,p) if p<nP(s) else Gz(k,s//2,a,p-nP(s))
def Yny(s: Nat, k: Nat, a: Nat) -> Real:
    return sum(Yyv(s,k,a,p)*sum(Yyv(s,k,a,q)*OST(s,p,q) for q in range(nP(s)+Ln(s//2))) for p in range(nP(s)+Ln(s//2)))
@table(GK())
def YY(k: Nat) -> Real:
    return sum(sum(sum(Yl(k,m,a)*Yl(k,m,a)*(Yny(2*m,k,a)+Yny(2*m+1,k,a)) for a in range(Gn(m))) for t in range(nt(2*m))) for m in range(8))
def Ypc(k: Nat, t: Nat, s: Nat, a: Nat, p: Nat) -> Real:
    return Gpc(s,k,a,Boa(p)) if Bot(p)==t and Bob(p)==s else real(0)
@table(GK(),2,Bn(),Bn())
def YE(k: Nat, e: Nat, p: Nat, q: Nat) -> Real:
    return sum(sum(sum(Yl(k,m,a)*(Ypc(k,t,2*m,a,p)*Ypc(k,t,2*m+e,a,q)+Ypc(k,t,2*m+1,a,p)*Ypc(k,t,2*m+(1-e),a,q)) for a in range(Gn(m))) for t in range(nt(2*m))) for m in range(8))

def SN() -> Nat: ...
def Sc(i0: Nat, i1: Nat, i2: Nat, i3: Nat) -> Nat: ...
def So(i0: Nat, i1: Nat, i2: Nat, i3: Nat) -> Nat: ...
def Sw(i0: Nat, i1: Nat, i2: Nat, i3: Nat) -> Real: ...
def Sr(i0: Nat) -> Nat: ...
def SL(i0: Nat) -> Real: ...
def St(i0: Nat) -> Real: ...

def SK(y: Nat, p: Nat, q: Nat, r: Nat, s: Nat) -> Real:
    return sum(sum((Sw(y,p,q,e)*Sw(y,r,s,f)*sum(SL(So(y,p,q,e)+k)*SL(So(y,r,s,f)+k) for k in range(Sr(Sc(y,p,q,e)))) if 0<Sc(y,p,q,e) and Sc(y,p,q,e)==Sc(y,r,s,f) else real(0)) for f in range(2)) for e in range(2))
def Sx(p: Nat, q: Nat, r: Nat, s: Nat) -> Real:
    return SK(1,p,q,r,s)-SK(0,p,s,r,q)+(SK(4+q//SN(),p,0,r,0)-SK(2+q//SN(),p,0,r,0) if q==s else real(0))
def Sdl(p: Nat, q: Nat) -> Real:
    return real(1) if p==q else real(0)
def Sns(s: Nat) -> Real:
    return real(6) if s==0 else real(4)
def Str(s: Nat) -> Real:
    return abs(St(s))+sum(SK(4+s,x,0,x,0) for x in range(2*SN()))
def Sh(p: Nat, q: Nat) -> Real:
    return sum(SK(0,p,x,q,x) for x in range(2*SN()))+SK(0,p,q,2*SN(),0)+SK(0,2*SN(),0,p,q)+sum(SK(1,x,q,p,x)+SK(1,q,x,x,p)-SK(1,x,q,x,p)-SK(1,q,x,p,x) for x in range(2*SN()))+sum((Sns(s)-Sdl(q//SN(),s))*SK(2+s,p,0,q,0)-(Sns(s)-Sdl(p//SN(),s))*SK(4+s,p,0,q,0)-(Sdl(p//SN(),s)*Str(s) if p==q else real(0)) for s in range(2))
def Se() -> Real:
    return SK(0,2*SN(),0,2*SN(),0)+sum(sum(SK(1,p,q,p,q)-SK(1,p,q,q,p) for q in range(2*SN())) for p in range(2*SN()))+sum(Sns(s)*Str(s) for s in range(2))

def TnU() -> Nat: ...
def Tp(i0: Nat) -> Nat: ...
def Tq(i0: Nat) -> Nat: ...
def Tix(i0: Nat, i1: Nat) -> Nat: ...
def Tc(i0: Nat) -> Nat: ...
def Tpos(i0: Nat) -> Nat: ...
def Tm(i0: Nat, i1: Nat) -> Nat: ...
def Tsz(i0: Nat) -> Nat: ...
def Tmx() -> Nat: ...
def Tor(i0: Nat, i1: Nat, i2: Nat) -> Nat: ...

@table(2, Bnz())
def Bzp(c: Nat, u: Nat) -> Real:
    return pz(Bzb(Bzi(c, u, 0) // 2)) + pz(Bzb(Bzi(c, u, 1) // 2))
@table(2, Bnz(), 2)
def Bzk(c: Nat, u: Nat, x: Nat) -> Real:
    return sg(x * Bzi(c, u, 1)) * gk(pz(Bzb(Bzi(c, u, 0) // 2)), Bzc(Bzi(c, u, 0) // 2), pz(Bzb(Bzi(c, u, 1) // 2)), sg(x) * Bzc(Bzi(c, u, 1) // 2))
@table(2, Bnz(), 2)
def Bzm(c: Nat, u: Nat, x: Nat) -> Real:
    return gm(pz(Bzb(Bzi(c, u, 0) // 2)), Bzc(Bzi(c, u, 0) // 2), pz(Bzb(Bzi(c, u, 1) // 2)), sg(x) * Bzc(Bzi(c, u, 1) // 2))
@table(2, Bnz(), Bnz(), BJ())
def BZ(c: Nat, u: Nat, v: Nat, j: Nat) -> Real:
    return zpar(Bga(j), sg(c), Bzp(c, u), Bzk(c, u, 0), Bzm(c, u, 0), Bzk(c, u, 1), Bzm(c, u, 1), Bzp(c, v), Bzk(c, v, 0), Bzm(c, v, 0), Bzk(c, v, 1), Bzm(c, v, 1))
@table(7, Bnr(), Bnr(), BJ())
def BR(m: Nat, u: Nat, v: Nat, j: Nat) -> Real:
    return Bco(j) * rr(m, Brk(m, u), Brk(m, v), Bra(m, u, 0) + Bra(m, u, 1), Bra(m, v, 0) + Bra(m, v, 1), Bga(j))
def BF4(q: Nat, i: Nat, j: Nat, k: Nat, l: Nat) -> Real:
    b1 = Bjb(q, 0)
    b2 = Bjb(q, 1)
    b3 = Bjb(q, 2)
    b4 = Bjb(q, 3)
    m = Bjb(q, 4)
    c = (b1 + b2) % 2
    u = Brd(m, b1, b2, i, j)
    v = Brd(m, b3, b4, k, l)
    x = Bzu(b1, b2, i, j)
    y = Bzu(b3, b4, k, l)
    return sum(BR(m, u, v, g) * BZ(c, x, y, g) for g in range(BJ()))
@table(4096 * Btot(4))
def BT4(x: Nat) -> Real:
    q = Bown(4, x // 4096)
    y = x - 4096 * Boff(4, q)
    y1 = y // Bdim(q, 7)
    y2 = y1 // Bdim(q, 6)
    return BF4(q, y2 // Bdim(q, 5), y2 % Bdim(q, 5), y1 % Bdim(q, 6), y % Bdim(q, 7)) if y < Bsz(4, q) else 0
def BF3(q: Nat, a: Nat, i: Nat, j: Nat, k: Nat) -> Real:
    b = Bjb(q, 3)
    x = Bix(4, q, i, j, k)
    return sum(BC(b, a, l) * BT4(x + l) for l in range(Bdim(q, 7)))
# Left out here: 40 repetitive lines, which define BT3, BF2, BT2, BF1, BT1, BF0, BT0.

def Beri0(p: Nat, q: Nat, r: Nat, s: Nat) -> Real:
    b1 = Bob(p)
    b2 = Bob(q)
    b3 = Bob(r)
    b4 = Bob(s)
    return sum(sum(ang(tt(e, Bot(p), b1 // 2, Bot(q), b2 // 2), mm(e, b1 // 2, b2 // 2), tt(f, Bot(r), b3 // 2, Bot(s), b4 // 2), mm(f, b3 // 2, b4 // 2)) / 2 * BT0(Bix(0, Bjob(b1, b2, b3, b4, e), Boa(p), Boa(q), Boa(r)) + Boa(s)) if mm(e, b1 // 2, b2 // 2) == mm(f, b3 // 2, b4 // 2) else 0 for f in range(2)) for e in range(2)) if (b1 + b2) % 2 == (b3 + b4) % 2 else 0
def Beri1(p: Nat, q: Nat, r: Nat, s: Nat) -> Real:
    return Beri0(p, q, r, s) if 8 * Bob(r) + Bob(s) <= 8 * Bob(p) + Bob(q) else Beri0(r, s, p, q)
def Beri2(p: Nat, q: Nat, r: Nat, s: Nat) -> Real:
    return Beri1(p, q, r, s) if Bob(s) <= Bob(r) else Beri1(p, q, s, r)
def Beri(p: Nat, q: Nat, r: Nat, s: Nat) -> Real:
    return Beri2(p, q, r, s) if Bob(q) <= Bob(p) else Beri2(q, p, r, s)

assert SN()==Bn()
assert all(all(all(Tor(s,t,a)<Bn() and Bot(Tor(s,t,a))==t and Bob(Tor(s,t,a))==s and Boa(Tor(s,t,a))==a for a in range(nP(s))) for t in range(nt(s))) for s in range(16))
assert all(Tp(u)<2*Bn() and Tq(u)<Tp(u) and Tix(Tp(u),Tq(u))==u for u in range(TnU()))
assert all(all(Tix(b,i)<TnU() and Tp(Tix(b,i))==b and Tq(Tix(b,i))==i for i in range(b)) for b in range(2*Bn()))
assert all(Tc(u)<24 and Tpos(u)<Tsz(Tc(u)) and Tm(Tc(u),Tpos(u))==u for u in range(TnU()+GK()*2))
assert all(all(Tm(b,i)<TnU()+GK()*2 and Tc(Tm(b,i))==b and Tpos(Tm(b,i))==i for i in range(Tsz(b))) for b in range(24))

def TF(p: Nat, q: Nat) -> Real:
    return sum(sum(((OF(s,Boa(p),Boa(q)) if Bot(q)==t and Bob(q)==s else real(0)) if Bot(p)==t and Bob(p)==s else real(0)) for t in range(nt(s))) for s in range(16))
assert psd(2*Bn(),lambda p,q: (TF(p%Bn(),q%Bn()) if p//Bn()==q//Bn() else real(0))-Sh(p,q))
def Tpp(p: Nat, q: Nat, r: Nat, s: Nat) -> Real:
    return (Beri(p%Bn(),r%Bn(),q%Bn(),s%Bn()) if p//Bn()==r//Bn() and q//Bn()==s//Bn() else real(0))-(Beri(p%Bn(),s%Bn(),q%Bn(),r%Bn()) if p//Bn()==s//Bn() and q//Bn()==r//Bn() else real(0))
def Tgp(g: Nat, p: Nat, q: Nat) -> Real:
    return 2*(1+sg(g%2)*sg(Bob(p%Bn()))*sg(Bob(q%Bn())))*YP(g//2,p%Bn(),q%Bn()) if p//Bn()==1 and q//Bn()==0 else real(0)
def Tgg(g: Nat, h: Nat) -> Real:
    return 8*(YG(g//2,h//2,0)+sg(g%2)*YG(g//2,h//2,1)) if g%2==h%2 else real(0)
def TU0(u: Nat, v: Nat) -> Real:
    return (Tpp(Tp(u),Tq(u),Tp(v),Tq(v)) if v<TnU() else Tgp(v-TnU(),Tp(u),Tq(u))) if u<TnU() else (Tgp(u-TnU(),Tp(v),Tq(v)) if v<TnU() else Tgg(u-TnU(),v-TnU()))
def TU(u: Nat, v: Nat) -> Real:
    return TU0(u,v)+YY((u-TnU())//2) if u==v and TnU()<=u else TU0(u,v)
def TE(g: Nat, p: Nat, q: Nat) -> Real:
    return YE(g//2,g%2,p%Bn(),q%Bn()) if p//Bn()==1 and q//Bn()==0 else real(0)
@table(TnU()+GK()*2,GK()*2)
def TD(u: Nat, g: Nat) -> Real:
    return TE(g,Tp(u),Tq(u))-TE(g,Tq(u),Tp(u)) if u<TnU() else -Sdl(u-TnU(),g)
def TX0(u: Nat, v: Nat) -> Real:
    return (Sx(Tp(u),Tq(u),Tp(v),Tq(v))-Sx(Tp(u),Tq(u),Tq(v),Tp(v))-Sx(Tq(u),Tp(u),Tp(v),Tq(v))+Sx(Tq(u),Tp(u),Tq(v),Tp(v)) if Tp(u)//Bn()==Tp(v)//Bn() and Tq(u)//Bn()==Tq(v)//Bn() else real(0)) if u<TnU() and v<TnU() else real(0)
def TX(u: Nat, v: Nat) -> Real:
    return TX0(u,v)-1000000000*sum(TD(u,g)*TD(v,g) for g in range(GK()*2))
assert all(all(Tc(u)==Tc(TnU()+g) or TD(u,g)==real(0) for g in range(GK()*2)) for u in range(TnU()+GK()*2))
assert all(all(Tc(u)==Tc(v) or (TU(u,v)==real(0) and TX0(u,v)==real(0)) for v in range(TnU()+GK()*2)) for u in range(TnU()+GK()*2))
@table(TnU()+GK()*2,Tmx())
def TUB(u: Nat, j: Nat) -> Real:
    return TU(u,Tm(Tc(u),j)) if j<Tsz(Tc(u)) else real(0)
@table(TnU()+GK()*2,Tmx())
def TXB(u: Nat, j: Nat) -> Real:
    return TX(u,Tm(Tc(u),j)) if j<Tsz(Tc(u)) else real(0)
def Td1(u: Nat, v: Nat, n: Nat) -> Real:
    return sum(TXB(u,l)*TUB(v,l) for l in range(n))
@table(TnU()+GK()*2,Tmx())
def TXU(u: Nat, j: Nat) -> Real:
    return Td1(Tm(Tc(u),j),u,Tsz(Tc(u))) if j<Tsz(Tc(u)) else real(0)
def Td2(u: Nat, v: Nat, n: Nat) -> Real:
    return sum(TUB(u,l)*TXU(v,l) for l in range(n))
assert all(psd(Tsz(b),lambda i,j: TUB(Tm(b,i),j)-Td2(Tm(b,i),Tm(b,j),Tsz(b))-Sdl(i,j)/1000000000000000) for b in range(24))

def XJ() -> Nat: ...
def Xc(i0: Nat) -> Real: ...
def Xg(i0: Nat) -> Real: ...
def Xf(i0: Nat, i1: Nat) -> Nat: ...
def XM0(i0: Nat, i1: Nat, i2: Nat) -> Real: ...
def XG(i0: Nat) -> Real: ...
def Xk(i0: Nat) -> Real: ...
def Xcc() -> Real: ...
def Xeps() -> Real: ...
def Xc0() -> Real: ...

def Xtau() -> Real:
    return 1 - 96 * Xeps()
def Xse(j: Nat) -> Real:
    return 1 / (2 * Xg(j))
@table(XJ(), Cng() + 1)
def Xs(j: Nat, g: Nat) -> Real:
    return 1 / Cg(g) - Xse(j) if Xf(j, g) == 1 else real(1)
def XM(j: Nat, g: Nat, a: Nat) -> Real:
    return XM0(j, g, a) if Xf(j, g) == 1 else real(0)
@table(XJ(), Cng() + 1, 2)
def Xq(j: Nat, g: Nat, a: Nat) -> Real:
    return XM(j, g, a) * sqrt(Xse(j) + Xs(j, g)) ** 3
def Xnr(j: Nat) -> Real:
    return sum(sum(sum(sum(sum(sum(Xq(j, g, a) * (exp(-((sg(d) * nucz(a) - sg(e) * nucz(b)) ** 2) / (Xs(j, g) + Xs(j, h))) / sqrt(Xs(j, g) + Xs(j, h)) ** 3) * Xq(j, h, b) for e in range(2)) for b in range(2)) for h in range(Cng() + 1)) for d in range(2)) for a in range(2)) for g in range(Cng() + 1)) / (2 * sqrt(Xse(j) + Xse(j)) ** 3)
def XV(g: Nat, a: Nat) -> Real:
    return sum(Xc(j) * XM(j, g, a) for j in range(XJ())) - nucq(a) * XG(g) + (Xk(a) if g == 0 else real(0))
def Xcon() -> Real:
    return enuc() - 10 * (12 * Xcc() + 2 * (Xk(0) + Xk(1))) - 45 * Xc0() - sum(Xc(j) * (5 + Xnr(j)) for j in range(XJ()))
def Xlow() -> Real:
    return Xcon() - Xtau() * Se()
assert 0 < Xeps() and 0 < Xtau() and 0 < BJ() and Bga(0) == 0
assert all(0 < Xc(j) and 0 < Xg(j) and all(0 < Xs(j, g) for g in range(Cng() + 1)) for j in range(XJ()))
assert all(all(Xtau() * CV(g, a) <= XV(g, a) for a in range(2)) for g in range(Cng() + 1))

@table(1, 1, Cng() + 1)
def Xpac(q: Nat, i: Nat, j: Nat) -> Real:
    return XG(j)
def Xpak(q: Nat, i: Nat, j: Nat) -> Nat:
    return 2
def Xpaa(q: Nat, i: Nat, j: Nat) -> Real:
    return Cg(j)
@table(103001)
def Xpax(u: Nat) -> Real:
    return 1e-9 * (exp(real(u) * 0.00026) - 1)
@table(103001, 1)
def Xpaf(u: Nat, q: Nat) -> Real:
    return pol2(Xeps(), -1, Xcc(), Xpax(u)) + sum(sum(Xpac(q, i, j) * trm(Xpak(q, i, j), Xpaa(q, i, j), Xpax(u)) for j in range(Cng() + 1)) for i in range(1))
assert all(all(Xpax(u) < Xpax(u + 1) and (2 * (Xcc()) + sum(sum(abs(Xpac(q, i, j)) * trm2(Xpak(q, i, j), Xpaa(q, i, j), Xpax(u), Xpax(u + 1)) for j in range(Cng() + 1)) for i in range(1))) * (Xpax(u + 1) - Xpax(u)) ** 2 / 8 <= min(Xpaf(u, q), Xpaf(u + 1, q)) for u in range(103000)) and all(all(0 <= Xpaa(q, i, j) and (real(Xpak(q, i, j)) <= 2 * Xpaa(q, i, j) * Xpax(103000) ** 2 or 0 <= Xpac(q, i, j)) for j in range(Cng() + 1)) for i in range(1)) and 0 <= Xcc() and 0 <= -1 + 2 * (Xcc()) * Xpax(103000) and 0 <= pol2(Xeps(), -1, Xcc(), Xpax(103000)) + sum(sum(min(Xpac(q, i, j), 0) * trm(Xpak(q, i, j), Xpaa(q, i, j), Xpax(103000)) for j in range(Cng() + 1)) for i in range(1)) for q in range(1))

@table(1, 1, BJ())
def Xpbc(q: Nat, i: Nat, j: Nat) -> Real:
    return real(0) if j == 0 else Bco(j)
def Xpbk(q: Nat, i: Nat, j: Nat) -> Nat:
    return 0
def Xpba(q: Nat, i: Nat, j: Nat) -> Real:
    return Bga(j)
@table(14001)
def Xpbx(u: Nat) -> Real:
    return 1e-4 * (exp(real(u) * 0.001) - 1)
@table(14001, 1)
def Xpbf(u: Nat, q: Nat) -> Real:
    return pol2(Bco(0), real(0), real(0), Xpbx(u)) + sum(sum(Xpbc(q, i, j) * trm(Xpbk(q, i, j), Xpba(q, i, j), Xpbx(u)) for j in range(BJ())) for i in range(1))
assert all(all(Xpbx(u) < Xpbx(u + 1) and (2 * (real(0)) + sum(sum(abs(Xpbc(q, i, j)) * trm2(Xpbk(q, i, j), Xpba(q, i, j), Xpbx(u), Xpbx(u + 1)) for j in range(BJ())) for i in range(1))) * (Xpbx(u + 1) - Xpbx(u)) ** 2 / 8 <= min(Xpbf(u, q), Xpbf(u + 1, q)) for u in range(14000)) and all(all(0 <= Xpba(q, i, j) and (real(Xpbk(q, i, j)) <= 2 * Xpba(q, i, j) * Xpbx(14000) ** 2 or 0 <= Xpbc(q, i, j)) for j in range(BJ())) for i in range(1)) and 0 <= real(0) and 0 <= real(0) + 2 * (real(0)) * Xpbx(14000) and 0 <= pol2(Bco(0), real(0), real(0), Xpbx(14000)) + sum(sum(min(Xpbc(q, i, j), 0) * trm(Xpbk(q, i, j), Xpba(q, i, j), Xpbx(14000)) for j in range(BJ())) for i in range(1)) for q in range(1))

@table(1, BJ(), XJ() + 2)
def Xpcc(q: Nat, i: Nat, j: Nat) -> Real:
    return (real(0) if i == 0 else (Bco(i) if j == 0 else Bco(i) * Xc0())) if j < 2 else -(Bco(i) * Xc(j - 2))
def Xpck(q: Nat, i: Nat, j: Nat) -> Nat:
    return 0 if j == 0 else 1
def Xpca(q: Nat, i: Nat, j: Nat) -> Real:
    return Bga(i) if j < 2 else Bga(i) + Xg(j - 2)
@table(62601)
def Xpcx(u: Nat) -> Real:
    return 0.002 * (exp(real(u) * 0.0002) - 1)
@table(62601, 1)
def Xpcf(u: Nat, q: Nat) -> Real:
    return pol2(Bco(0), (Bco(0) * Xc0() - Xtau()), real(0), Xpcx(u)) + sum(sum(Xpcc(q, i, j) * trm(Xpck(q, i, j), Xpca(q, i, j), Xpcx(u)) for j in range(XJ() + 2)) for i in range(BJ()))
assert all(all(Xpcx(u) < Xpcx(u + 1) and (2 * (real(0)) + sum(sum(abs(Xpcc(q, i, j)) * trm2(Xpck(q, i, j), Xpca(q, i, j), Xpcx(u), Xpcx(u + 1)) for j in range(XJ() + 2)) for i in range(BJ()))) * (Xpcx(u + 1) - Xpcx(u)) ** 2 / 8 <= min(Xpcf(u, q), Xpcf(u + 1, q)) for u in range(62600)) and all(all(0 <= Xpca(q, i, j) and (real(Xpck(q, i, j)) <= 2 * Xpca(q, i, j) * Xpcx(62600) ** 2 or 0 <= Xpcc(q, i, j)) for j in range(XJ() + 2)) for i in range(BJ())) and 0 <= real(0) and 0 <= (Bco(0) * Xc0() - Xtau()) + 2 * (real(0)) * Xpcx(62600) and 0 <= pol2(Bco(0), (Bco(0) * Xc0() - Xtau()), real(0), Xpcx(62600)) + sum(sum(min(Xpcc(q, i, j), 0) * trm(Xpck(q, i, j), Xpca(q, i, j), Xpcx(62600)) for j in range(XJ() + 2)) for i in range(BJ())) for q in range(1))

assert show(Xlow()) >= -50.0133067
assert UE() <= -49.539449
```

## Proof

Comments that start with `-->` or `/->` are Lean's own output: what is new in the first goal and its hypotheses before the next tactic, apart from very long entries. In them, … is a subterm that hasn't changed since that goal or hypothesis was last shown.

```lean
-- Left out here: 1195 repetitive declarations (Config, unit, unitOf, …, integral_nonneg).
section
open Finset Real QM Numerics MeasureTheory
open Complex (normSq I)
open scoped ComplexConjugate
noncomputable section
def wOf (x : Space) : ℂ := ⟨x 0, x 1⟩
def Hh (t m : ℕ) (w : ℂ) : ℝ := (I^t * w^m).re
def Pl (t m k : ℕ) (a : ℝ) (w : ℂ) : ℝ := Hh t m w * (‖w‖^2) ^ k * exp (-a * ‖w‖^2)
def Ga (b c z : ℝ) : ℝ := exp (-b*(z-c)^2)
def Zg (d : ℕ) (b c z : ℝ) : ℝ := (z-c)^d * Ga b c z

theorem integral_split (f : ℂ → ℝ) (g : ℝ → ℝ) :
    ∫ x : Space, f (wOf x) * g (x 2) = (∫ w, f w) * ∫ z, g z := …  -- left out, as it's proved elsewhere

theorem norm_split (x : Space) : ‖x‖^2 = ‖wOf x‖^2 + x 2^2 := by
  rw [EuclideanSpace.norm_sq_eq, Complex.sq_norm]; simp [Fin.sum_univ_three, wOf]; ring
theorem wOf_sub (x y : Space) : wOf (x - y) = wOf x - wOf y := by
  apply Complex.ext <;> simp [wOf]

theorem Ga_mul {b b2 : ℝ} (h : b + b2 ≠ 0) (c c2 z : ℝ) :
    Ga b c z * Ga b2 c2 z = gk b c b2 c2 * Ga (b+b2) (gm b c b2 c2) z := by
  simp only [Ga, gk, gm, ← exp_add]; congr 1; field_simp; ring
theorem integral_Ga (b c : ℝ) : ∫ z, Ga b c z = √(π/b) := by
  unfold Ga; rw [integral_sub_right_eq_self (fun z => exp (-b*z^2)), integral_gaussian]
@[fun_prop] theorem trial_Ga {b : ℝ} (h : 0 < b) (c : ℝ) : Trial (Ga b c) := by
  have : Trial fun z : ℝ => exp (-b*‖z-c‖^2) := by fun_prop (disch := positivity)
  unfold Ga; simpa using this
@[fun_prop] theorem tempered_Ga {b : ℝ} (h : 0 ≤ b) (c : ℝ) : Tempered (Ga b c) :=
  Tempered.exp (by fun_prop) 0 fun z => by nlinarith [mul_nonneg h (sq_nonneg (z-c))]
@[fun_prop] theorem trial_Zg {b : ℝ} (h : 0 < b) (d : ℕ) (c : ℝ) : Trial (Zg d b c) := by
  have := trial_Ga h c
  --> this : Trial (Ga b c)
  unfold Zg; /-> ⊢ Trial fun z => (z - c) ^ d * Ga b c z -/ fun_prop

theorem moment_eq {p : ℝ} (hp : 0 < p) (c : ℝ) (n : ℕ) :
    ∫ z, Zg n p c z = √(π/p) * (mom0 n / p^(n/2)) := by
  have hi := fun n => (trial_Zg hp n c).integrable
  --> hi : ∀ (n : ℕ), Integrable (Zg n p c) volume
  have key : ∀ n : ℕ, n * (∫ z, Zg (n-1) p c z) - 2*p * ∫ z, Zg (n+1) p c z = 0 := by
    intro n
    rw [← integral_const_mul, ← integral_const_mul, ← integral_sub ((hi _).const_mul _) ((hi _).const_mul _)]
    --> ⊢ ∫ (a : ℝ), ↑n * Zg (n - 1) p c a - 2 * p * Zg (n + 1) p c a = 0
    refine integral_eq_zero_of_hasDerivAt_of_integrable (fun z => ?_) (((hi _).const_mul _).sub ((hi _).const_mul _)) (hi n)
    --> z : ℝ  ⊢ HasDerivAt (Zg n p c) (↑n * Zg (n - 1) p c z - 2 * p * Zg (n + 1) p c z) z
    have h := (hasDerivAt_id' z).sub_const c
    --> h : HasDerivAt (fun x => x - c) 1 z
    refine ((h.fun_pow n).fun_mul ((h.fun_pow 2).const_mul (-p)).exp).congr_deriv ?_
    --> ⊢ ↑n * (z - c) ^ (n - 1) * 1 * rexp (-p * (z - c) ^ 2) + (z - c) ^ n * (rexp (-p * (z - c) ^ 2) * (-p * (↑2 * (z - c) ^ (2 - 1) * 1))) = ↑n * Zg (n - 1) p c z - 2 * p * Zg (n + 1) p c z
    simp [Zg, Ga]; /-> ⊢ ↑n * (z - c) ^ (n - 1) * rexp (-(p * (z - c) ^ 2)) + -((z - c) ^ n * (rexp (-(p * (z - c) ^ 2)) * (p * (2 * (z - c))))) = ↑n * ((z - c) ^ (n - 1) * rexp (-(p * (z - c) ^ 2))) - 2 * p * ((z - c) ^ (n + 1) * rexp (-(p * (z - c) ^ 2))) -/ ring
  induction n using Nat.twoStepInduction with
  --> ⊢ ∫ (z : ℝ), Zg 0 p c z = √(π / p) * (mom0 0 / p ^ (0 / 2))
  | zero => rw [mom0]; /-> ⊢ ∫ (z : ℝ), Zg 0 p c z = √(π / p) * ((if 0 = 0 then 1 else if 0 = 1 then 0 else (↑0 - 1) / 2 * mom0 (0 - 2)) / p ^ (0 / 2)) -/ simp [Zg, integral_Ga]
  --> ⊢ ∫ (z : ℝ), Zg 1 p c z = √(π / p) * (mom0 1 / p ^ (1 / 2))
  | one => have := key 0; rw [mom0]; /-> this : (↑0 * ∫ (z : ℝ), Zg (0 - 1) p c z) - 2 * p * ∫ (z : ℝ), Zg (0 + 1) p c z = 0  ⊢ ∫ (z : ℝ), Zg 1 p c z = √(π / p) * ((if 1 = 0 then 1 else if 1 = 1 then 0 else (↑1 - 1) / 2 * mom0 (1 - 2)) / p ^ (1 / 2)) -/ simpa [hp.ne'] using this
  | more n ih _ =>
    --> ih : ∫ (z : ℝ), Zg n p c z = √(π / p) * (mom0 n / p ^ (n / 2))
    --> a✝ : ∫ (z : ℝ), Zg (n + 1) p c z = √(π / p) * (mom0 (n + 1) / p ^ ((n + 1) / 2))
    --> ⊢ ∫ (z : ℝ), Zg (n + 2) p c z = √(π / p) * (mom0 (n + 2) / p ^ ((n + 2) / 2))
    have := key (n+1)
    --> this : (↑(n + 1) * ∫ (z : ℝ), Zg (n + 1 - 1) p c z) - 2 * p * ∫ (z : ℝ), Zg (n + 1 + 1) p c z = 0
    rw [Nat.add_sub_cancel, ih] at this
    --> this : ↑(n + 1) * (√(π / p) * (mom0 n / p ^ (n / 2))) - 2 * p * ∫ (z : ℝ), Zg (n + 1 + 1) p c z = 0
    have e : ∫ z, Zg (n+2) p c z = (n+1) * (√(π/p) * (mom0 n / p^(n/2))) / (2*p) := by
      rw [eq_div_iff (by positivity)]; push_cast at this; /-> this : (↑n + 1) * (√(π / p) * (mom0 n / p ^ (n / 2))) - 2 * p * ∫ (z : ℝ), Zg (n + 1 + 1) p c z = 0  ⊢ (∫ (z : ℝ), Zg (n + 2) p c z) * (2 * p) = (↑n + 1) * (√(π / p) * (mom0 n / p ^ (n / 2))) -/ linarith
    rw [e, mom0.eq_1 (n+2), if_neg (by omega), if_neg (by omega), Nat.add_sub_cancel, Nat.add_div_right _ two_pos]
    --> ⊢ (↑n + 1) * (√(π / p) * (mom0 n / p ^ (n / 2))) / (2 * p) = √(π / p) * ((↑(n + 2) - 1) / 2 * mom0 n / p ^ (n / 2 + 1))
    push_cast; field_simp; /-> ⊢ (↑n + 1) * mom0 n * p ^ (n / 2 + 1) = p * mom0 n * p ^ (n / 2) * (↑n + 2 - 1) -/ ring

theorem zint_eq {b b2 g : ℝ} (hp : 0 < b + b2 + g) (d e : ℕ) (c c2 Z : ℝ) :
    ∫ z, Zg d b c z * Zg e b2 c2 z * Ga g Z z = zint d b c e b2 c2 g Z := by
  simp only [zint]
  --> ⊢ … = rexp (-(b * b2 * (c - c2) ^ 2 + b * g * (c - Z) ^ 2 + b2 * g * (c2 - Z) ^ 2) / (b + b2 + g)) * √(π / (b + b2 + g)) * ∑ i ∈ range (d + 1), chs d i * ((b * c + b2 * c2 + g * Z) / (b + b2 + g) - c) ^ (d - i) * ∑ j ∈ range (e + 1), chs e j * ((b * c + b2 * c2 + g * Z) / (b + b2 + g) - c2) ^ (e - j) * (mom0 (i + j) / (b + b2 + g) ^ ((i + j) / 2))
  set p := b + b2 + g with hp'
  --> ⊢ … = rexp (… / p) * √(π / p) * ∑ i ∈ range (d + 1), chs d i * ((b * c + b2 * c2 + g * Z) / p - c) ^ (d - i) * ∑ j ∈ range (e + 1), chs e j * ((b * c + b2 * c2 + g * Z) / p - c2) ^ (e - j) * (mom0 (i + j) / p ^ ((i + j) / 2))
  set m := (b * c + b2 * c2 + g * Z) / p with hm
  --> ⊢ … = … * ∑ i ∈ range (d + 1), chs d i * (m - c) ^ (d - i) * ∑ j ∈ range (e + 1), chs e j * (m - c2) ^ (e - j) * (mom0 (i + j) / p ^ ((i + j) / 2))
  set K := exp (-(b * b2 * (c - c2) ^ 2 + b * g * (c - Z) ^ 2 + b2 * g * (c2 - Z) ^ 2) / p) with hK
  --> ⊢ … = K * √(π / p) * …
  have h1 : ∀ z, Ga b c z * Ga b2 c2 z * Ga g Z z = K * Ga p m z := fun z => by
    --> z : ℝ  ⊢ Ga b c z * Ga b2 c2 z * Ga g Z z = K * Ga p m z
    simp only [Ga, hK, hm, ← exp_add]; congr 1; field_simp; rw [hp']; /-> ⊢ (-(b * (z - c) ^ 2) + -(b2 * (z - c2) ^ 2) + -(g * (z - Z) ^ 2)) * (b + b2 + g) = -(b * (b2 * (c - c2) ^ 2 + g * (c - Z) ^ 2) + b2 * g * (c2 - Z) ^ 2) + -(z * (b + b2 + g) - (b * c + b2 * c2 + g * Z)) ^ 2 -/ ring
  have h2 : ∀ z, Zg d b c z * Zg e b2 c2 z * Ga g Z z = ∑ i ∈ range (d+1), ∑ j ∈ range (e+1),
      (K * (chs d i * (m-c)^(d-i)) * (chs e j * (m-c2)^(e-j))) * Zg (i+j) p m z := fun z => by
    --> z : ℝ
    --> ⊢ … = ∑ i ∈ range (d + 1), ∑ j ∈ range (e + 1), K * (chs d i * (m - c) ^ (d - i)) * (chs e j * (m - c2) ^ (e - j)) * Zg (i + j) p m z
    trans ((z-m)+(m-c))^d * ((z-m)+(m-c2))^e * (K * Ga p m z)
    --> ⊢ Zg d b c z * Zg e b2 c2 z * Ga g Z z = (z - m + (m - c)) ^ d * (z - m + (m - c2)) ^ e * (K * Ga p m z)
    · rw [← h1]; simp only [Zg, sub_add_sub_cancel]; /-> ⊢ (z - c) ^ d * Ga b c z * ((z - c2) ^ e * Ga b2 c2 z) * Ga g Z z = (z - c) ^ d * (z - c2) ^ e * (Ga b c z * Ga b2 c2 z * Ga g Z z) -/ ring
    --> ⊢ (z - m + (m - c)) ^ d * (z - m + (m - c2)) ^ e * (K * Ga p m z) = …
    rw [add_pow, add_pow, sum_mul_sum]; simp only [sum_mul]
    --> ⊢ ∑ x ∈ range (d + 1), ∑ i ∈ range (e + 1), (z - m) ^ x * (m - c) ^ (d - x) * ↑(d.choose x) * ((z - m) ^ i * (m - c2) ^ (e - i) * ↑(e.choose i)) * (K * Ga p m z) = …
    refine sum_congr rfl fun i _ => sum_congr rfl fun j _ => ?_
    --> i : ℕ;  x✝¹ : i ∈ range (d + 1);  j : ℕ;  x✝ : j ∈ range (e + 1)
    --> ⊢ (z - m) ^ i * (m - c) ^ (d - i) * ↑(d.choose i) * ((z - m) ^ j * (m - c2) ^ (e - j) * ↑(e.choose j)) * (K * Ga p m z) = …
    simp only [Zg, chs, pow_add]; /-> ⊢ … = K * (↑(d.choose i) * (m - c) ^ (d - i)) * (↑(e.choose j) * (m - c2) ^ (e - j)) * ((z - m) ^ i * (z - m) ^ j * Ga p m z) -/ ring
  have hi := fun n => (trial_Zg hp n m).integrable
  --> hi : ∀ (n : ℕ), Integrable (Zg n p m) volume
  simp only [h2]
  --> ⊢ ∫ (z : ℝ), ∑ i ∈ range (d + 1), ∑ j ∈ range (e + 1), K * (chs d i * (m - c) ^ (d - i)) * (chs e j * (m - c2) ^ (e - j)) * Zg (i + j) p m z = …
  rw [integral_finsetSum _ fun i _ => integrable_finsetSum _ fun j _ => (hi _).const_mul _]
  --> ⊢ ∑ i ∈ range (d + 1), ∫ (a : ℝ), ∑ i_1 ∈ range (e + 1), K * (chs d i * (m - c) ^ (d - i)) * (chs e i_1 * (m - c2) ^ (e - i_1)) * Zg (i + i_1) p m a = …
  simp only [mul_sum]
  --> ⊢ … = ∑ x ∈ range (d + 1), ∑ i ∈ range (e + 1), K * √(π / p) * (chs d x * (m - c) ^ (d - x) * (chs e i * (m - c2) ^ (e - i) * (mom0 (x + i) / p ^ ((x + i) / 2))))
  refine sum_congr rfl fun i _ => ?_
  --> i : ℕ;  x✝ : i ∈ range (d + 1)
  --> ⊢ … = ∑ i_1 ∈ range (e + 1), K * √(π / p) * (chs d i * (m - c) ^ (d - i) * (chs e i_1 * (m - c2) ^ (e - i_1) * (mom0 (i + i_1) / p ^ ((i + i_1) / 2))))
  rw [integral_finsetSum _ fun j _ => (hi _).const_mul _]
  --> ⊢ ∑ i_1 ∈ range (e + 1), ∫ (a : ℝ), … = …
  refine sum_congr rfl fun j _ => ?_
  --> j : ℕ;  x✝ : j ∈ range (e + 1)
  --> ⊢ ∫ (a : ℝ), K * (chs d i * (m - c) ^ (d - i)) * (chs e j * (m - c2) ^ (e - j)) * Zg (i + j) p m a = K * √(π / p) * (chs d i * (m - c) ^ (d - i) * (chs e j * (m - c2) ^ (e - j) * (mom0 (i + j) / p ^ ((i + j) / 2))))
  rw [integral_const_mul, moment_eq hp]; /-> ⊢ … * (√(π / p) * (mom0 (i + j) / p ^ ((i + j) / 2))) = … -/ ring

theorem zz_eq {p q g : ℝ} (hp : 0 < p) (hq : 0 < q) (hg : 0 ≤ g) (c d : ℝ) :
    ∫ z, Ga p c z * ∫ y, Ga g z y * Ga q d y = zz p c q d g := by
  have h1 : ∀ z, ∫ y, Ga g z y * Ga q d y = Ga (g*q/(g+q)) d z * √(π/(g+q)) := fun z => by
    --> z : ℝ  ⊢ ∫ (y : ℝ), Ga g z y * Ga q d y = Ga (g * q / (g + q)) d z * √(π / (g + q))
    simp only [Ga_mul (by positivity : g + q ≠ 0), integral_const_mul, integral_Ga]; /-> ⊢ gk g z q d * √(π / (g + q)) = Ga (g * q / (g + q)) d z * √(π / (g + q)) -/ rfl
  simp only [h1, ← mul_assoc, integral_mul_const]
  --> ⊢ (∫ (a : ℝ), Ga p c a * Ga (g * q / (g + q)) d a) * √(π / (g + q)) = zz p c q d g
  simp only [Ga_mul (by positivity : p + g*q/(g+q) ≠ 0), integral_const_mul, integral_Ga, zz, gk]
  --> ⊢ rexp (-(p * (g * q / (g + q)) / (p + g * q / (g + q))) * (c - d) ^ 2) * √(π / (p + g * q / (g + q))) * √(π / (g + q)) = π / √(p * q + g * (p + q)) * rexp (-(g * p * q / (p * q + g * (p + q))) * (c - d) ^ 2)
  rw [mul_assoc, mul_comm]; congr 1
  --> ⊢ √(π / (p + g * q / (g + q))) * √(π / (g + q)) = π / √(p * q + g * (p + q))
  · rw [← sqrt_mul (by positivity), show π / (p + g * q / (g + q)) * (π / (g + q)) = π^2 / (p * q + g * (p + q)) by field_simp; /-> ⊢ p * q + g * (p + q) = p * (g + q) + g * q -/ ring,
      sqrt_div (by positivity), sqrt_sq pi_pos.le]
  --> ⊢ rexp (-(p * (g * q / (g + q)) / (p + g * q / (g + q))) * (c - d) ^ 2) = rexp (-(g * p * q / (p * q + g * (p + q))) * (c - d) ^ 2)
  · congr 3; field_simp; /-> ⊢ g * (p * q + g * (p + q)) = g * (p * (g + q) + g * q) -/ ring

def Cm (a b : ℕ) (A : ℝ) (w : ℂ) : ℂ := w^a * conj w^b * (exp (-A*‖w‖^2) : ℝ)
theorem integrable_Cm {A : ℝ} (h : 0 < A) (a b : ℕ) : Integrable (Cm a b A) := by
  have : Integrable fun w : ℂ => ‖w‖^a * ‖w‖^b * exp (-A*‖w‖^2) := by fun_prop (disch := positivity)
  refine this.mono' (Continuous.aestronglyMeasurable (by unfold Cm; fun_prop)) (.of_forall fun w => ?_)
  simp only [Cm, norm_mul, norm_pow, Complex.norm_conj, Complex.norm_real, norm_eq_abs, abs_exp, le_refl]
theorem integral_Cm {A : ℝ} (h : 0 < A) (a b : ℕ) : ∫ w, Cm a b A w = if a = b then (pl a A : ℂ) else 0 := by
  split_ifs with hab
  --> hab : a = b  ⊢ ∫ (w : ℂ), Cm a b A w = ↑(pl a A)
  · subst hab
    --> ⊢ ∫ (w : ℂ), Cm a a A w = ↑(pl a A)
    have := Complex.integral_rpow_mul_exp_neg_mul_rpow (p := 2) (q := (2*a : ℕ)) (b := A) (by norm_num) (by linarith [Nat.cast_nonneg (α := ℝ) (2*a)]) h
    --> this : ∫ (x : ℂ), ‖x‖ ^ ↑(2 * a) * rexp (-A * ‖x‖ ^ 2) = 2 * π / 2 * A ^ (-(↑(2 * a) + 2) / 2) * Gamma ((↑(2 * a) + 2) / 2)
    simp only [rpow_natCast, rpow_two] at this
    --> this : ∫ (x : ℂ), ‖x‖ ^ (2 * a) * rexp (-A * ‖x‖ ^ 2) = …
    have e : ∀ w, Cm a a A w = ((‖w‖^(2*a) * exp (-A*‖w‖^2) : ℝ) : ℂ) := fun w => by
      --> w : ℂ  ⊢ Cm a a A w = ↑(‖w‖ ^ (2 * a) * rexp (-A * ‖w‖ ^ 2))
      rw [Cm, ← mul_pow, Complex.mul_conj', pow_mul]; push_cast; /-> ⊢ (↑‖w‖ ^ 2) ^ a * Complex.exp (-↑A * ↑‖w‖ ^ 2) = (↑‖w‖ ^ 2) ^ a * Complex.exp (-↑A * ↑‖w‖ ^ 2) -/ rfl
    simp only [e]; rw [integral_complex_ofReal, this]; congr 1
    --> ⊢ 2 * π / 2 * A ^ (-(↑(2 * a) + 2) / 2) * Gamma ((↑(2 * a) + 2) / 2) = pl a A
    rw [show (((2*a : ℕ) : ℝ) + 2)/2 = a + 1 by push_cast; ring, show -(((2*a : ℕ) : ℝ) + 2)/2 = -((a + 1 : ℕ) : ℝ) by push_cast; /-> ⊢ -(2 * ↑a + 2) / 2 = -(↑a + 1) -/ ring,
      Gamma_nat_eq_factorial, rpow_neg h.le, rpow_natCast, pl, fct]; /-> ⊢ 2 * π / 2 * (A ^ (a + 1))⁻¹ * ↑a.factorial = π * ↑a.factorial / A ^ (a + 1) -/ ring
  --> hab : ¬a = b  ⊢ ∫ (w : ℂ), Cm a b A w = 0
  · have hne : (a:ℂ) - b ≠ 0 := sub_ne_zero.2 (by exact_mod_cast hab)
    let u := Circle.exp (π / (a - b))
    have h1 := (rotation u).measurePreserving.integral_comp (rotation u).toHomeomorph.measurableEmbedding (Cm a b A)
    --> h1 : ∫ (x : ℂ), Cm a b A ((rotation u) x) ∂volume = ∫ (y : ℂ), Cm a b A y ∂volume
    have h2 : (u:ℂ)^a * conj (u:ℂ)^b = -1 := by
      simp only [u, Circle.coe_exp, ← Complex.exp_conj, ← Complex.exp_nat_mul, ← Complex.exp_add, map_mul, Complex.conj_ofReal, Complex.conj_I]
      --> ⊢ Complex.exp (↑a * (↑(π / (↑a - ↑b)) * I) + ↑b * (↑(π / (↑a - ↑b)) * -I)) = -1
      rw [← Complex.exp_pi_mul_I]; congr 1; push_cast; field_simp; /-> ⊢ ↑a + -↑b = ↑a - ↑b -/ ring
    have h3 : ∀ w, Cm a b A (rotation u w) = - Cm a b A w := fun w => by
      --> w : ℂ  ⊢ Cm a b A ((rotation u) w) = -Cm a b A w
      simp only [Cm, rotation_apply, norm_mul, Circle.norm_coe, one_mul, map_mul, mul_pow]
      --> ⊢ ↑u ^ a * w ^ a * ((starRingEnd ℂ) ↑u ^ b * (starRingEnd ℂ) w ^ b) * ↑(rexp (-A * ‖w‖ ^ 2)) = -(w ^ a * (starRingEnd ℂ) w ^ b * ↑(rexp (-A * ‖w‖ ^ 2)))
      linear_combination (w^a * conj w^b * (exp (-A*‖w‖^2) : ℝ)) * h2
    simp only [h3, integral_neg] at h1
    --> h1 : -∫ (a_1 : ℂ), Cm a b A a_1 ∂volume = ∫ (a_1 : ℂ), Cm a b A a_1 ∂volume
    linear_combination (-1/2) * h1

theorem conv_Cm {B g : ℝ} (hB : 0 < B) (hg : 0 ≤ g) (m l : ℕ) (w : ℂ) :
    ∫ v, (exp (-g*‖w-v‖^2) : ℝ) * Cm (m+l) l B v = ∑ j ∈ range (l+1),
      ((chs (m+l) j * chs l j * pl j (B+g) * (g/(B+g))^(m+2*(l-j)) : ℝ) : ℂ) * Cm (m+(l-j)) (l-j) (B*g/(B+g)) w := by
  have hc : 0 < B + g := by positivity
  set κ := g/(B+g) with hκ
  --> ⊢ … = ∑ j ∈ range (l + 1), ↑(… * κ ^ (m + 2 * (l - j))) * …
  rw [← integral_add_right_eq_self _ ((κ:ℂ)*w)]
  --> ⊢ ∫ (x : ℂ), ↑(rexp (-g * ‖w - (x + ↑κ * w)‖ ^ 2)) * Cm (m + l) l B (x + ↑κ * w) ∂volume = …
  have h1 : ∀ v : ℂ, exp (-g*‖w-(v+κ*w)‖^2) * exp (-B*‖v+κ*w‖^2) = exp (-(B*g/(B+g))*‖w‖^2) * exp (-(B+g)*‖v‖^2) := fun v => by
    --> v : ℂ
    --> ⊢ rexp (-g * ‖w - (v + ↑κ * w)‖ ^ 2) * rexp (-B * ‖v + ↑κ * w‖ ^ 2) = rexp (-(B * g / (B + g)) * ‖w‖ ^ 2) * rexp (-(B + g) * ‖v‖ ^ 2)
    simp only [← exp_add, Complex.sq_norm, Complex.normSq_apply]; congr 1; simp; rw [hκ]; field_simp; /-> ⊢ -(g * ((w.re * (B + g) - (v.re * (B + g) + g * w.re)) ^ 2 + ((B + g) * w.im - ((B + g) * v.im + g * w.im)) ^ 2)) + -(B * ((v.re * (B + g) + g * w.re) ^ 2 + ((B + g) * v.im + g * w.im) ^ 2)) = (B + g) * (-(g * B * (w.re ^ 2 + w.im ^ 2)) + (B + g) * (-g + -B) * (v.re ^ 2 + v.im ^ 2)) -/ ring
  have h2 : ∀ v : ℂ, (exp (-g*‖w-(v+κ*w)‖^2) : ℝ) * Cm (m+l) l B (v+κ*w) = ∑ j ∈ range (l+1), ∑ i ∈ range (m+l+1),
      ((m+l).choose i * l.choose j * (κ*w)^(m+l-i) * (κ*conj w)^(l-j) * (exp (-(B*g/(B+g))*‖w‖^2) : ℝ)) * Cm i j (B+g) v := fun v => by
    --> v : ℂ
    --> ⊢ ↑(rexp (-g * ‖w - (v + ↑κ * w)‖ ^ 2)) * Cm (m + l) l B (v + ↑κ * w) = ∑ j ∈ range (l + 1), ∑ i ∈ range (m + l + 1), ↑((m + l).choose i) * ↑(l.choose j) * (↑κ * w) ^ (m + l - i) * (↑κ * (starRingEnd ℂ) w) ^ (l - j) * ↑(rexp (-(B * g / (B + g)) * ‖w‖ ^ 2)) * Cm i j (B + g) v
    trans (conj v + κ*conj w)^l * (v+κ*w)^(m+l) * ((exp (-g*‖w-(v+κ*w)‖^2) * exp (-B*‖v+κ*w‖^2) : ℝ) : ℂ)
    --> ⊢ … = ((starRingEnd ℂ) v + ↑κ * (starRingEnd ℂ) w) ^ l * (v + ↑κ * w) ^ (m + l) * ↑(rexp (-g * ‖w - (v + ↑κ * w)‖ ^ 2) * rexp (-B * ‖v + ↑κ * w‖ ^ 2))
    · simp only [Cm, map_add, map_mul, Complex.conj_ofReal, Complex.ofReal_mul]; /-> ⊢ … * ((v + ↑κ * w) ^ (m + l) * … * ↑(rexp (-B * ‖v + ↑κ * w‖ ^ 2))) = ((starRingEnd ℂ) v + ↑κ * (starRingEnd ℂ) w) ^ l * (v + ↑κ * w) ^ (m + l) * (↑(rexp (-g * ‖w - (v + ↑κ * w)‖ ^ 2)) * ↑(rexp (-B * ‖v + ↑κ * w‖ ^ 2))) -/ ring
    --> ⊢ ((starRingEnd ℂ) v + ↑κ * (starRingEnd ℂ) w) ^ l * (v + ↑κ * w) ^ (m + l) * ↑(rexp (-g * ‖w - (v + ↑κ * w)‖ ^ 2) * rexp (-B * ‖v + ↑κ * w‖ ^ 2)) = …
    rw [h1, add_pow, add_pow, sum_mul_sum]; simp only [sum_mul]
    --> ⊢ ∑ x ∈ range (l + 1), ∑ i ∈ range (m + l + 1), (starRingEnd ℂ) v ^ x * (↑κ * (starRingEnd ℂ) w) ^ (l - x) * ↑(l.choose x) * (v ^ i * (↑κ * w) ^ (m + l - i) * ↑((m + l).choose i)) * ↑(rexp (-(B * g / (B + g)) * ‖w‖ ^ 2) * rexp (-(B + g) * ‖v‖ ^ 2)) = …
    refine sum_congr rfl fun i _ => sum_congr rfl fun j _ => ?_
    --> i : ℕ;  x✝¹ : i ∈ range (l + 1);  j : ℕ;  x✝ : j ∈ range (m + l + 1)
    --> ⊢ (starRingEnd ℂ) v ^ i * (↑κ * (starRingEnd ℂ) w) ^ (l - i) * ↑(l.choose i) * (v ^ j * (↑κ * w) ^ (m + l - j) * ↑((m + l).choose j)) * … = ↑((m + l).choose j) * ↑(l.choose i) * (↑κ * w) ^ (m + l - j) * (↑κ * (starRingEnd ℂ) w) ^ (l - i) * … * Cm j i (B + g) v
    simp only [Cm, Complex.ofReal_mul]; /-> ⊢ … * (… * ↑(rexp (-(B + g) * ‖v‖ ^ 2))) = ↑((m + l).choose j) * ↑(l.choose i) * (↑κ * w) ^ (m + l - j) * (↑κ * (starRingEnd ℂ) w) ^ (l - i) * ↑(rexp (-(B * g / (B + g)) * ‖w‖ ^ 2)) * (v ^ j * (starRingEnd ℂ) v ^ i * ↑(rexp (-(B + g) * ‖v‖ ^ 2))) -/ ring
  simp only [h2]
  --> ⊢ ∫ (x : ℂ), ∑ j ∈ range (l + 1), ∑ i ∈ range (m + l + 1), ↑((m + l).choose i) * ↑(l.choose j) * (↑κ * w) ^ (m + l - i) * (↑κ * (starRingEnd ℂ) w) ^ (l - j) * ↑(rexp (-(B * g / (B + g)) * ‖w‖ ^ 2)) * Cm i j (B + g) x ∂volume = …
  rw [integral_finsetSum _ fun i _ => integrable_finsetSum _ fun j _ => (integrable_Cm hc _ _).const_mul _]
  --> ⊢ ∑ i ∈ range (l + 1), ∫ (a : ℂ), ∑ i_1 ∈ range (m + l + 1), ↑((m + l).choose i_1) * ↑(l.choose i) * (↑κ * w) ^ (m + l - i_1) * (↑κ * (starRingEnd ℂ) w) ^ (l - i) * … * Cm i_1 i (B + g) a = …
  refine sum_congr rfl fun j hj => ?_
  --> j : ℕ;  hj : j ∈ range (l + 1)
  --> ⊢ ∫ (a : ℂ), ∑ i ∈ range (m + l + 1), ↑((m + l).choose i) * ↑(l.choose j) * (↑κ * w) ^ (m + l - i) * (↑κ * (starRingEnd ℂ) w) ^ (l - j) * … * Cm i j (B + g) a = …
  rw [integral_finsetSum _ fun j _ => (integrable_Cm hc _ _).const_mul _]
  --> ⊢ ∑ i ∈ range (m + l + 1), ∫ (a : ℂ), … = …
  simp only [integral_const_mul, integral_Cm hc, mul_ite, mul_zero, sum_ite_eq']
  --> ⊢ (if j ∈ range (m + l + 1) then ↑((m + l).choose j) * ↑(l.choose j) * (↑κ * w) ^ (m + l - j) * (↑κ * (starRingEnd ℂ) w) ^ (l - j) * … * ↑(pl j (B + g)) else 0) = …
  rw [mem_range] at hj
  --> hj : j < l + 1
  rw [if_pos (mem_range.2 (by omega)), show m+l-j = m+(l-j) by omega]
  --> ⊢ ↑((m + l).choose j) * ↑(l.choose j) * (↑κ * w) ^ (m + (l - j)) * (↑κ * (starRingEnd ℂ) w) ^ (l - j) * … * ↑(pl j (B + g)) = …
  simp only [Cm, chs, Complex.ofReal_mul, Complex.ofReal_pow, Complex.ofReal_natCast]; /-> ⊢ … = ↑((m + l).choose j) * ↑(l.choose j) * ↑(pl j (B + g)) * ↑κ ^ (m + 2 * (l - j)) * (w ^ (m + (l - j)) * (starRingEnd ℂ) w ^ (l - j) * ↑(rexp (-(B * g / (B + g)) * ‖w‖ ^ 2))) -/ ring

theorem Cm_eq (m k : ℕ) (a : ℝ) (w : ℂ) : Cm (m+k) k a w = w^m * (((‖w‖^2)^k * exp (-a*‖w‖^2) : ℝ) : ℂ) := by
  rw [Cm, pow_add, mul_assoc (w^m), ← mul_pow, Complex.mul_conj']; push_cast; /-> ⊢ w ^ m * (↑‖w‖ ^ 2) ^ k * Complex.exp (-↑a * ↑‖w‖ ^ 2) = w ^ m * ((↑‖w‖ ^ 2) ^ k * Complex.exp (-↑a * ↑‖w‖ ^ 2)) -/ ring
theorem Pl_eq (t m k : ℕ) (a : ℝ) (w : ℂ) : Pl t m k a w = (I^t * Cm (m+k) k a w).re := by
  rw [Cm_eq, ← mul_assoc, Complex.re_mul_ofReal, Pl, Hh]; /-> ⊢ (I ^ t * w ^ m).re * (‖w‖ ^ 2) ^ k * rexp (-a * ‖w‖ ^ 2) = (I ^ t * w ^ m).re * ((‖w‖ ^ 2) ^ k * rexp (-a * ‖w‖ ^ 2)) -/ ring
theorem cs_eq (t : ℕ) : cs t = (I^t).re := by
  rw [Complex.I_pow_eq_pow_mod, cs]
  have := Nat.mod_lt t (by norm_num : 0 < 4)
  interval_cases t % 4 <;> simp [pow_succ]
theorem integrable_Pl {a : ℝ} (h : 0 < a) (t m k : ℕ) : Integrable (Pl t m k a) := by
  rw [funext (Pl_eq t m k a)]; /-> ⊢ Integrable (fun x => (I ^ t * Cm (m + k) k a x).re) volume -/ exact ((integrable_Cm h _ _).const_mul _).re
theorem integral_Pl {a : ℝ} (h : 0 < a) (t m k : ℕ) : ∫ w, Pl t m k a w = if m = 0 then cs t * pl k a else 0 := by
  simp only [Pl_eq]
  --> ⊢ ∫ (w : ℂ), (I ^ t * Cm (m + k) k a w).re = if m = 0 then cs t * pl k a else 0
  refine (integral_re ((integrable_Cm h _ _).const_mul _)).trans ?_
  --> ⊢ RCLike.re (∫ (x : ℂ), I ^ t * Cm (m + k) k a x) = if m = 0 then cs t * pl k a else 0
  rw [integral_const_mul, integral_Cm h, cs_eq]
  --> ⊢ RCLike.re (I ^ t * if m + k = k then ↑(pl (m + k) a) else 0) = if m = 0 then (I ^ t).re * pl k a else 0
  by_cases hm : m = 0 <;> simp [hm]
theorem Pl_mul_le (t u k l : ℕ) {m n : ℕ} (h : n ≤ m) (a b : ℝ) (w : ℂ) : Pl t m k a w * Pl u n l b w =
    (Pl (t+u) (m+n) (k+l) (a+b) w + Pl (t+3*u) (m-n) (n+k+l) (a+b) w) / 2 := by
  obtain ⟨d, rfl⟩ := Nat.exists_eq_add_of_le h
  --> d : ℕ;  h : n ≤ n + d
  --> ⊢ Pl t (n + d) k a w * Pl u n l b w = (Pl (t + u) (n + d + n) (k + l) (a + b) w + Pl (t + 3 * u) (n + d - n) (n + k + l) (a + b) w) / 2
  have h0 : ∀ x y : ℂ, x.re * y.re = ((x*y).re + (x * conj y).re)/2 := fun x y => by simp
  have h1 : Hh t (n+d) w * Hh u n w = (Hh (t+u) (n+d+n) w + Hh (t+3*u) d w * (‖w‖^2)^n)/2 := by
    simp only [Hh]; rw [h0, ← Complex.re_mul_ofReal]; congr 3
    --> ⊢ I ^ t * w ^ (n + d) * (I ^ u * w ^ n) = I ^ (t + u) * w ^ (n + d + n)
    · ring
    --> ⊢ I ^ t * w ^ (n + d) * (starRingEnd ℂ) (I ^ u * w ^ n) = I ^ (t + 3 * u) * w ^ d * ↑((‖w‖ ^ 2) ^ n)
    · push_cast; rw [← Complex.mul_conj']
      --> ⊢ I ^ t * w ^ (n + d) * (starRingEnd ℂ) (I ^ u * w ^ n) = I ^ (t + 3 * u) * w ^ d * (w * (starRingEnd ℂ) w) ^ n
      simp only [map_mul, map_pow, Complex.conj_I, pow_add, pow_mul, Complex.I_pow_three]; /-> ⊢ I ^ t * (w ^ n * w ^ d) * ((-I) ^ u * (starRingEnd ℂ) w ^ n) = I ^ t * (-I) ^ u * w ^ d * (w * (starRingEnd ℂ) w) ^ n -/ ring
  simp only [Pl, Nat.add_sub_cancel_left, neg_add, add_mul, exp_add]
  --> ⊢ Hh t (n + d) w * (‖w‖ ^ 2) ^ k * rexp (-a * ‖w‖ ^ 2) * (Hh u n w * (‖w‖ ^ 2) ^ l * rexp (-b * ‖w‖ ^ 2)) = (Hh (t + u) (n + d + n) w * (‖w‖ ^ 2) ^ (k + l) * (rexp (-a * ‖w‖ ^ 2) * rexp (-b * ‖w‖ ^ 2)) + Hh (t + 3 * u) d w * (‖w‖ ^ 2) ^ (n + k + l) * (rexp (-a * ‖w‖ ^ 2) * rexp (-b * ‖w‖ ^ 2))) / 2
  linear_combination ((‖w‖^2)^(k+l) * exp (-a*‖w‖^2) * exp (-b*‖w‖^2)) * h1
theorem Pl_Pl {a b : ℝ} (h : 0 < a + b) (t m k u n l : ℕ) : Integrable (fun w => Pl t m k a w * Pl u n l b w) ∧
    ∫ w, Pl t m k a w * Pl u n l b w = ang t m u n * pl (m+k+l) (a+b) := by
  rcases le_or_gt n m with hn | hn
  --> hn : n ≤ m
  · simp only [Pl_mul_le _ _ _ _ hn]
    --> ⊢ Integrable (fun w => (Pl (t + u) (m + n) (k + l) (a + b) w + Pl (t + 3 * u) (m - n) (n + k + l) (a + b) w) / 2) volume ∧ ∫ (w : ℂ), (Pl (t + u) (m + n) (k + l) (a + b) w + Pl (t + 3 * u) (m - n) (n + k + l) (a + b) w) / 2 = …
    refine ⟨((integrable_Pl h _ _ _).add (integrable_Pl h _ _ _)).div_const _, ?_⟩
    --> ⊢ ∫ (w : ℂ), (Pl (t + u) (m + n) (k + l) (a + b) w + Pl (t + 3 * u) (m - n) (n + k + l) (a + b) w) / 2 = ang t m u n * pl (m + k + l) (a + b)
    rw [integral_div, integral_add (integrable_Pl h _ _ _) (integrable_Pl h _ _ _), integral_Pl h, integral_Pl h, ang]
    --> ⊢ ((if m + n = 0 then cs (t + u) * pl (k + l) (a + b) else 0) + if m - n = 0 then cs (t + 3 * u) * pl (n + k + l) (a + b) else 0) / 2 = (if m = n then if m = 0 then cs t * cs u else cs (t + 3 * u) / 2 else 0) * pl (m + k + l) (a + b)
    by_cases e : m = n
    --> e : m = n
    · subst e
      --> hn : m ≤ m
      --> ⊢ ((if m + m = 0 then cs (t + u) * pl (k + l) (a + b) else 0) + if m - m = 0 then cs (t + 3 * u) * pl (m + k + l) (a + b) else 0) / 2 = (if m = m then … else 0) * pl (m + k + l) (a + b)
      by_cases e : m = 0
      --> e : m = 0
      · have : cs (t+u) + cs (t+3*u) = 2 * (cs t * cs u) := by
          simp only [cs_eq, pow_add, pow_mul, Complex.I_pow_three, ← Complex.conj_I, ← map_pow, Complex.mul_re, Complex.conj_re, Complex.conj_im]; /-> ⊢ (I ^ t).re * (I ^ u).re - (I ^ t).im * (I ^ u).im + ((I ^ t).re * (I ^ u).re - (I ^ t).im * -(I ^ u).im) = 2 * ((I ^ t).re * (I ^ u).re) -/ ring
        simp [e]; /-> ⊢ (cs (t + u) * pl (k + l) (a + b) + cs (t + 3 * u) * pl (k + l) (a + b)) / 2 = cs t * cs u * pl (k + l) (a + b) -/ linear_combination pl (k+l) (a+b) / 2 * this
      --> e : ¬m = 0
      · simp [e]; /-> ⊢ cs (t + 3 * u) * pl (m + k + l) (a + b) / 2 = cs (t + 3 * u) / 2 * pl (m + k + l) (a + b) -/ ring
    --> e : ¬m = n
    · rw [if_neg (by omega), if_neg (by omega), if_neg e]; /-> ⊢ (0 + 0) / 2 = 0 * pl (m + k + l) (a + b) -/ simp
  --> hn : m < n
  · simp only [mul_comm (Pl t m k a _), Pl_mul_le _ _ _ _ hn.le]
    --> ⊢ Integrable (fun w => (Pl (u + t) (n + m) (l + k) (b + a) w + Pl (u + 3 * t) (n - m) (m + l + k) (b + a) w) / 2) volume ∧ ∫ (w : ℂ), (Pl (u + t) (n + m) (l + k) (b + a) w + Pl (u + 3 * t) (n - m) (m + l + k) (b + a) w) / 2 = …
    rw [add_comm] at h
    --> h : 0 < b + a
    refine ⟨((integrable_Pl h _ _ _).add (integrable_Pl h _ _ _)).div_const _, ?_⟩
    --> ⊢ ∫ (w : ℂ), (Pl (u + t) (n + m) (l + k) (b + a) w + Pl (u + 3 * t) (n - m) (m + l + k) (b + a) w) / 2 = ang t m u n * pl (m + k + l) (a + b)
    rw [integral_div, integral_add (integrable_Pl h _ _ _) (integrable_Pl h _ _ _), integral_Pl h, integral_Pl h, ang]
    --> ⊢ ((if n + m = 0 then cs (u + t) * pl (l + k) (b + a) else 0) + if n - m = 0 then cs (u + 3 * t) * pl (m + l + k) (b + a) else 0) / 2 = (if m = n then if m = 0 then cs t * cs u else cs (t + 3 * u) / 2 else 0) * pl (m + k + l) (a + b)
    rw [if_neg (by omega), if_neg (by omega), if_neg (by omega)]; simp
theorem rr_eq {a b g : ℝ} (ha : 0 < a) (hb : 0 < b) (hg : 0 ≤ g) (t m k u n l : ℕ) :
    ∫ w, Pl t m k a w * ∫ v, exp (-g*‖w-v‖^2) * Pl u n l b v = ang t m u n * rr m k l a b g := by
  have h1 : ∀ w, ∫ v, exp (-g*‖w-v‖^2) * Pl u n l b v = ∑ j ∈ range (l+1),
      (chs (n+l) j * chs l j * pl j (b+g) * (g/(b+g))^(n+2*(l-j))) * Pl u n (l-j) (b*g/(b+g)) w := fun w => by
    --> w : ℂ
    --> ⊢ … = ∑ j ∈ range (l + 1), chs (n + l) j * chs l j * pl j (b + g) * (g / (b + g)) ^ (n + 2 * (l - j)) * Pl u n (l - j) (b * g / (b + g)) w
    have hi : Integrable fun v => ((exp (-g*‖w-v‖^2) : ℝ) : ℂ) * Cm (n+l) l b v :=
      (integrable_Cm hb _ _).bdd_mul (c := 1) (Continuous.aestronglyMeasurable (by fun_prop)) (.of_forall fun v => by
        --> v : ℂ  ⊢ ‖↑(rexp (-g * ‖w - v‖ ^ 2))‖ ≤ 1
        rw [Complex.norm_real, norm_eq_abs, abs_exp, exp_le_one_iff]; /-> ⊢ -g * ‖w - v‖ ^ 2 ≤ 0 -/ nlinarith [mul_nonneg hg (sq_nonneg ‖w-v‖)])
    simp only [Pl_eq, ← Complex.re_ofReal_mul, mul_left_comm _ (I^u)]
    --> ⊢ ∫ (v : ℂ), (I ^ u * (↑(rexp (-g * ‖w - v‖ ^ 2)) * Cm (n + l) l b v)).re = ∑ x ∈ range (l + 1), (I ^ u * (↑(chs (n + l) x * chs l x * pl x (b + g) * (g / (b + g)) ^ (n + 2 * (l - x))) * Cm (n + (l - x)) (l - x) (b * g / (b + g)) w)).re
    refine (integral_re (hi.const_mul _)).trans ?_
    --> ⊢ RCLike.re (∫ (x : ℂ), I ^ u * (↑(rexp (-g * ‖w - x‖ ^ 2)) * Cm (n + l) l b x)) = …
    rw [integral_const_mul, conv_Cm hb hg, mul_sum]; /-> ⊢ RCLike.re (∑ i ∈ range (l + 1), I ^ u * (↑(chs (n + l) i * chs l i * pl i (b + g) * (g / (b + g)) ^ (n + 2 * (l - i))) * Cm (n + (l - i)) (l - i) (b * g / (b + g)) w)) = … -/ exact Complex.re_sum _ _
  have hp : 0 < a + b*g/(b+g) := by positivity
  simp only [h1, mul_sum, rr, mul_left_comm (Pl t m k a _)]
  --> ⊢ ∫ (w : ℂ), ∑ x ∈ range (l + 1), chs (n + l) x * chs l x * pl x (b + g) * (g / (b + g)) ^ (n + 2 * (l - x)) * (Pl t m k a w * Pl u n (l - x) (b * g / (b + g)) w) = ∑ i ∈ range (l + 1), ang t m u n * (chs (m + l) i * chs l i * pl i (b + g) * (g / (b + g)) ^ (m + 2 * (l - i)) * pl (m + k + (l - i)) (a + b * g / (b + g)))
  rw [integral_finsetSum _ fun j _ => (Pl_Pl hp _ _ _ _ _ _).1.const_mul _]
  --> ⊢ ∑ i ∈ range (l + 1), ∫ (a_1 : ℂ), chs (n + l) i * chs l i * pl i (b + g) * (g / (b + g)) ^ (n + 2 * (l - i)) * (Pl t m k a a_1 * Pl u n (l - i) (b * g / (b + g)) a_1) = …
  refine sum_congr rfl fun j _ => ?_
  --> j : ℕ;  x✝ : j ∈ range (l + 1)
  --> ⊢ ∫ (a_1 : ℂ), chs (n + l) j * chs l j * pl j (b + g) * (g / (b + g)) ^ (n + 2 * (l - j)) * (Pl t m k a a_1 * Pl u n (l - j) (b * g / (b + g)) a_1) = ang t m u n * (chs (m + l) j * chs l j * pl j (b + g) * (g / (b + g)) ^ (m + 2 * (l - j)) * pl (m + k + (l - j)) (a + b * g / (b + g)))
  rw [integral_const_mul, (Pl_Pl hp _ _ _ _ _ _).2]
  --> ⊢ … * (ang t m u n * …) = ang t m u n * (chs (m + l) j * chs l j * pl j (b + g) * (g / (b + g)) ^ (m + 2 * (l - j)) * pl (m + k + (l - j)) (a + b * g / (b + g)))
  by_cases e : m = n
  --> e : m = n
  · subst e; /-> h1 : ∀ (w : ℂ), ∫ (v : ℂ), rexp (-g * ‖w - v‖ ^ 2) * Pl u m l b v = ∑ j ∈ range (l + 1), chs (m + l) j * chs l j * pl j (b + g) * (g / (b + g)) ^ (m + 2 * (l - j)) * Pl u m (l - j) (b * g / (b + g)) w  ⊢ … * (ang t m u m * …) = ang t m u m * (chs (m + l) j * chs l j * pl j (b + g) * (g / (b + g)) ^ (m + 2 * (l - j)) * pl (m + k + (l - j)) (a + b * g / (b + g))) -/ ring
  --> e : ¬m = n
  · simp [ang, e]
end
end

-- Module Prim
section
open Finset Real QM Numerics MeasureTheory
noncomputable section
lemma sg_eq (n : ℕ) : sg n = (-1)^n := by
  rw [neg_one_pow_eq_pow_mod_two, sg]; rcases Nat.mod_two_eq_zero_or_one n with h | h <;> norm_num [h]
lemma sg_add (n m : ℕ) : sg (n+m) = sg n*sg m := by simp [sg_eq, pow_add]
lemma sg_cases (n : ℕ) : sg n = 1 ∨ sg n = -1 := by rw [sg_eq]; exact neg_one_pow_eq_or _ _
@[simp] lemma sg_zero : sg 0 = 1 := by simp [sg_eq]
@[simp] lemma sg_one : sg 1 = -1 := by simp [sg_eq]
lemma pz_pos (x : ℝ) : 0 < pz x := lt_max_of_lt_right (by norm_num)
lemma sum2 {M} [AddCommMonoid M] (f : ℕ → M) : ∑ i ∈ range 2, f i = f 0 + f 1 := by simp [sum_range_succ]
def zpt (z : ℝ) : Space := !₂[0,0,z]
def Gs (g z : ℝ) (x : Space) : ℝ := exp (-g*‖x-zpt z‖^2)
def Gss (g z : ℝ) (x : Space) : ℝ := Gs g z x + Gs g (-z) x
lemma norm_zpt (x : Space) (z : ℝ) : ‖x-zpt z‖^2 = ‖wOf x‖^2+(x 2-z)^2 := by
  rw [norm_split]; simp [wOf, zpt]
lemma Gs_eq (g z : ℝ) (x : Space) : Gs g z x = exp (-g*‖wOf x‖^2)*Ga g z (x 2) := by
  rw [Gs, Ga, norm_zpt, ← exp_add, mul_add]
def Mo (t m k : ℕ) (a : ℝ) (d : ℕ) (b c : ℝ) (x : Space) : ℝ := Pl t m k a (wOf x) * Zg d b c (x 2)
def Pr (t m k : ℕ) (a : ℝ) (d : ℕ) (b c : ℝ) (s : ℕ) (x : Space) : ℝ := Mo t m k a d b c x + sg (s+d) * Mo t m k a d b (-c) x
lemma norm_wOf (x : Space) : ‖wOf x‖^2 = x 0^2+x 1^2 := by
  rw [Complex.sq_norm]; simp [wOf]; ring
@[fun_prop] lemma tempered_Hh (t m : ℕ) : Tempered fun x : Space => Hh t m (wOf x) := by
  induction m generalizing t with
  --> ⊢ Tempered fun x => Hh t 0 (wOf x)
  | zero => simp only [Hh, pow_zero]; /-> ⊢ Tempered fun x => (Complex.I ^ t * 1).re -/ fun_prop
  | succ m ih =>
    --> ih : ∀ (t : ℕ), Tempered fun x => Hh t m (wOf x)  ⊢ Tempered fun x => Hh t (m + 1) (wOf x)
    have : ∀ x : Space, Hh t (m+1) (wOf x) = Hh t m (wOf x)*x 0 + Hh (t+1) m (wOf x)*x 1 := by
      intro x; simp [Hh, pow_succ, wOf]; ring
    simp only [this]; /-> ⊢ Tempered fun x => Hh t m (wOf x) * x.ofLp 0 + Hh (t + 1) m (wOf x) * x.ofLp 1 -/ exact ((ih t).mul (by fun_prop)).add ((ih _).mul (by fun_prop))
@[fun_prop] lemma trial_Mo {a b : ℝ} (ha : 0 < a) (hb : 0 < b) (t m k d : ℕ) (c : ℝ) : Trial (Mo t m k a d b c) := by
  have h : Trial fun x : Space => exp (-a*(x 0^2+x 1^2) + -b*(x 2-c)^2) := by
    refine Trial.exp_of_sq (by fun_prop) (lt_min ha (half_pos hb)) (b*c^2) fun x => ?_
    --> x : Space
    --> ⊢ -a * (x.ofLp 0 ^ 2 + x.ofLp 1 ^ 2) + -b * (x.ofLp 2 - c) ^ 2 ≤ b * c ^ 2 - min a (b / 2) * ‖x‖ ^ 2
    rw [norm_split, norm_wOf]
    --> ⊢ … ≤ b * c ^ 2 - min a (b / 2) * (x.ofLp 0 ^ 2 + x.ofLp 1 ^ 2 + x.ofLp 2 ^ 2)
    nlinarith [mul_le_mul_of_nonneg_right (min_le_left a (b/2)) (by positivity : 0 ≤ x 0^2+x 1^2), mul_le_mul_of_nonneg_right (min_le_right a (b/2)) (sq_nonneg (x 2)), mul_nonneg hb.le (sq_nonneg (x 2-2*c))]
  have t : Tempered fun x : Space => Hh t m (wOf x)*((x 0^2+x 1^2)^k*(x 2-c)^d) := (tempered_Hh t m).mul (by fun_prop)
  --> ⊢ Trial (Mo t✝ m k a d b c)
  convert h.mul_tempered t using 1
  --> ⊢ Mo t✝ m k a d b c = fun x => rexp (-a * (x.ofLp 0 ^ 2 + x.ofLp 1 ^ 2) + -b * (x.ofLp 2 - c) ^ 2) * (Hh t✝ m (wOf x) * ((x.ofLp 0 ^ 2 + x.ofLp 1 ^ 2) ^ k * (x.ofLp 2 - c) ^ d))
  ext x; simp only [Mo, Pl, Zg, Ga, norm_wOf, exp_add]; /-> x : Space  ⊢ Hh t✝ m (wOf x) * (x.ofLp 0 ^ 2 + x.ofLp 1 ^ 2) ^ k * rexp (-a * (x.ofLp 0 ^ 2 + x.ofLp 1 ^ 2)) * ((x.ofLp 2 - c) ^ d * rexp (-b * (x.ofLp 2 - c) ^ 2)) = rexp (-a * (x.ofLp 0 ^ 2 + x.ofLp 1 ^ 2)) * rexp (-b * (x.ofLp 2 - c) ^ 2) * … -/ ring
@[fun_prop] lemma trial_Pr {a b : ℝ} (ha : 0 < a) (hb : 0 < b) (t m k d s : ℕ) (c : ℝ) : Trial (Pr t m k a d b c s) :=
  (trial_Mo ha hb ..).add ((trial_Mo ha hb ..).const_mul _)
@[fun_prop] lemma tempered_Gs {g : ℝ} (hg : 0 ≤ g) (z : ℝ) : Tempered (Gs g z) :=
  Tempered.exp (by fun_prop) 0 fun x => by rw [neg_mul, neg_nonpos]; positivity
@[fun_prop] lemma tempered_Gss {g : ℝ} (hg : 0 ≤ g) (z : ℝ) : Tempered (Gss g z) := (tempered_Gs hg _).add (tempered_Gs hg _)
lemma int3 {v f g : Space → ℝ} (hv : Tempered v) (hf : Trial f) (hg : Trial g) : Integrable fun x => v x*(f x*g x) := by fun_prop
lemma Mo_Mo {a b a2 b2 g : ℝ} (ha : 0 < a) (hb : 0 < b) (ha2 : 0 < a2) (hb2 : 0 < b2) (hg : 0 ≤ g) (t m k d u n l e : ℕ) (c c2 z : ℝ) :
    ∫ x, Gs g z x*(Mo t m k a d b c x*Mo u n l a2 e b2 c2 x) = ang t m u n*pl (m+k+l) (a+a2+g)*zint d b c e b2 c2 g z := by
  rw [← zint_eq (by positivity), add_assoc a, ← (Pl_Pl (by positivity) t m k u n l).2, ← integral_split]
  --> ⊢ … = ∫ (x : Space), Pl t m k a (wOf x) * Pl u n l (a2 + g) (wOf x) * (Zg d b c (x.ofLp 2) * Zg e b2 c2 (x.ofLp 2) * Ga g z (x.ofLp 2))
  congr 1; ext x; simp only [Mo, Gs_eq, Pl, neg_add, add_mul, exp_add]; /-> x : Space  ⊢ rexp (-g * ‖wOf x‖ ^ 2) * Ga g z (x.ofLp 2) * (Hh t m (wOf x) * (‖wOf x‖ ^ 2) ^ k * rexp (-a * ‖wOf x‖ ^ 2) * Zg d b c (x.ofLp 2) * (Hh u n (wOf x) * (‖wOf x‖ ^ 2) ^ l * rexp (-a2 * ‖wOf x‖ ^ 2) * Zg e b2 c2 (x.ofLp 2))) = Hh t m (wOf x) * (‖wOf x‖ ^ 2) ^ k * rexp (-a * ‖wOf x‖ ^ 2) * (Hh u n (wOf x) * (‖wOf x‖ ^ 2) ^ l * (rexp (-a2 * ‖wOf x‖ ^ 2) * rexp (-g * ‖wOf x‖ ^ 2))) * … -/ ring
lemma Zg_neg (d : ℕ) (b c z : ℝ) : Zg d b (-c) (-z) = sg d*Zg d b c z := by
  simp only [Zg, Ga, sg_eq, show -z- -c = -(z-c) by ring, neg_sq]; rw [neg_pow]; /-> ⊢ (-1) ^ d * (z - c) ^ d * rexp (-b * (z - c) ^ 2) = (-1) ^ d * ((z - c) ^ d * rexp (-b * (z - c) ^ 2)) -/ ring
lemma zint_neg {b b2 g : ℝ} (h : 0 < b+b2+g) (d e : ℕ) (c c2 z : ℝ) : zint d b (-c) e b2 c2 g z = sg d*sg e*zint d b c e b2 (-c2) g (-z) := by
  rw [← zint_eq h, ← zint_eq h, ← integral_const_mul, ← integral_neg_eq_self]
  --> ⊢ ∫ (x : ℝ), Zg d b (-c) (-x) * Zg e b2 c2 (-x) * Ga g z (-x) = ∫ (a : ℝ), sg d * sg e * (Zg d b c a * Zg e b2 (-c2) a * Ga g (-z) a)
  congr 1; ext x
  --> x : ℝ
  --> ⊢ Zg d b (-c) (-x) * Zg e b2 c2 (-x) * Ga g z (-x) = sg d * sg e * (Zg d b c x * Zg e b2 (-c2) x * Ga g (-z) x)
  have := Zg_neg e b2 (-c2) x
  --> this : Zg e b2 (- -c2) (-x) = sg e * Zg e b2 (-c2) x
  rw [neg_neg] at this
  --> this : Zg e b2 c2 (-x) = sg e * Zg e b2 (-c2) x
  rw [Zg_neg, this, Ga, Ga]; /-> ⊢ sg d * Zg d b c x * (sg e * Zg e b2 (-c2) x) * rexp (-g * (-x - z) ^ 2) = sg d * sg e * (Zg d b c x * Zg e b2 (-c2) x * rexp (-g * (x - -z) ^ 2)) -/ ring_nf
theorem Pr_Pr {a b a2 b2 g : ℝ} (ha : 0 < a) (hb : 0 < b) (ha2 : 0 < a2) (hb2 : 0 < b2) (hg : 0 ≤ g) (t m k d s u n l e s2 : ℕ) (c c2 z : ℝ) :
    ∫ x, Gss g z x*(Pr t m k a d b c s x*Pr u n l a2 e b2 c2 s2 x) =
      ang t m u n*(1+sg s*sg s2)*(pl (m+k+l) (a+a2+g)*zsym d b c e b2 c2 s g z) := by
  have i (z c c2 r : ℝ) := (int3 (tempered_Gs hg z) (trial_Mo ha hb t m k d c) (trial_Mo ha2 hb2 u n l e c2)).const_mul r
  --> i : ∀ (z c c2 r : ℝ), Integrable (fun x => r * (Gs g z x * (Mo t m k a d b c x * Mo u n l a2 e b2 c2 x))) volume
  trans ∫ x, ∑ p ∈ range 2 ×ˢ range 2 ×ˢ range 2, sg (s+d)^p.2.1*sg (s2+e)^p.2.2*(Gs g (sg p.1*z) x*(Mo t m k a d b (sg p.2.1*c) x*Mo u n l a2 e b2 (sg p.2.2*c2) x))
  --> ⊢ … = ∫ (x : Space), ∑ p ∈ range 2 ×ˢ range 2 ×ˢ range 2, sg (s + d) ^ p.2.1 * sg (s2 + e) ^ p.2.2 * (Gs g (sg p.1 * z) x * (Mo t m k a d b (sg p.2.1 * c) x * Mo u n l a2 e b2 (sg p.2.2 * c2) x))
  · congr 1; ext x; simp [sum_product, sum2, Gss, Pr]; ring
  --> ⊢ ∫ (x : Space), ∑ p ∈ range 2 ×ˢ range 2 ×ˢ range 2, sg (s + d) ^ p.2.1 * sg (s2 + e) ^ p.2.2 * (Gs g (sg p.1 * z) x * (Mo t m k a d b (sg p.2.1 * c) x * Mo u n l a2 e b2 (sg p.2.2 * c2) x)) = …
  rw [integral_finsetSum _ fun _ _ => i ..]
  --> ⊢ ∑ i ∈ range 2 ×ˢ range 2 ×ˢ range 2, ∫ (a_1 : Space), sg (s + d) ^ i.2.1 * sg (s2 + e) ^ i.2.2 * (Gs g (sg i.1 * z) a_1 * (Mo t m k a d b (sg i.2.1 * c) a_1 * Mo u n l a2 e b2 (sg i.2.2 * c2) a_1)) = …
  simp only [integral_const_mul, Mo_Mo ha hb ha2 hb2 hg, sum_product, sum2, sg_zero, sg_one, one_mul, neg_one_mul, zint_neg (show 0 < b+b2+g by positivity) d e c, zsym, neg_neg, sg_add]
  rcases sg_cases s with h | h <;> rcases sg_cases s2 with h2 | h2 <;> rcases sg_cases d with h3 | h3 <;> rcases sg_cases e with h4 | h4 <;> rw [h,h2,h3,h4] <;> ring
lemma Gss_zero (x : Space) : Gss 0 0 x = 2 := by simp [Gss, Gs]; /-> ⊢ 1 + 1 = 2 -/ norm_num
theorem Pr_ovl {a b a2 b2 : ℝ} (ha : 0 < a) (hb : 0 < b) (ha2 : 0 < a2) (hb2 : 0 < b2) (t m k d s u n l e s2 : ℕ) (c c2 : ℝ) :
    ∫ x, Pr t m k a d b c s x*Pr u n l a2 e b2 c2 s2 x =
      ang t m u n*(1+sg s*sg s2)*(pl (m+k+l) (a+a2)*zsym d b c e b2 c2 s 0 0/2) := by
  have := Pr_Pr ha hb ha2 hb2 le_rfl t m k d s u n l e s2 c c2 0
  --> this : ∫ (x : Space), Gss 0 0 x * (Pr t m k a d b c s x * Pr u n l a2 e b2 c2 s2 x) = ang t m u n * (1 + sg s * sg s2) * (pl (m + k + l) (a + a2 + 0) * zsym d b c e b2 c2 s 0 0)
  simp only [Gss_zero, integral_const_mul, add_zero] at this; /-> this : 2 * ∫ (a_1 : Space), Pr t m k a d b c s a_1 * Pr u n l a2 e b2 c2 s2 a_1 = ang t m u n * (1 + sg s * sg s2) * (pl (m + k + l) (a + a2) * zsym d b c e b2 c2 s 0 0) -/ linarith

def J2 (f : ℝ → ℝ) (a b c : ℝ) : Prop := ∃ f1 : ℝ → ℝ, (∀ t, HasDerivAt f (f1 t) t) ∧ f 0 = a ∧ f1 0 = b ∧ HasDerivAt f1 c 0
lemma J2.mul {f g a b c p q r} (h : J2 f a b c) (k : J2 g p q r) : J2 (fun t => f t*g t) (a*p) (b*p+a*q) (c*p+2*b*q+a*r) := by
  obtain ⟨f1,h1,rfl,rfl,h2⟩ := h; obtain ⟨g1,k1,rfl,rfl,k2⟩ := k
  exact ⟨_, fun t => (h1 t).fun_mul (k1 t), rfl, rfl, ((h2.fun_mul (k1 0)).fun_add ((h1 0).fun_mul k2)).congr_deriv (by ring)⟩
lemma J2.exp {f a b c} (h : J2 f a b c) (r : ℝ) : J2 (fun t => exp (r*f t)) (exp (r*a)) (exp (r*a)*(r*b)) (exp (r*a)*(r^2*b^2+r*c)) := by
  obtain ⟨f1,h1,rfl,rfl,h2⟩ := h
  --> f1 : ℝ → ℝ;  h1 : ∀ (t : ℝ), HasDerivAt f (f1 t) t;  h2 : HasDerivAt f1 c 0
  --> ⊢ J2 (fun t => rexp (r * f t)) (rexp (r * f 0)) (rexp (r * f 0) * (r * f1 0)) (rexp (r * f 0) * (r ^ 2 * f1 0 ^ 2 + r * c))
  exact ⟨_, fun t => ((h1 t).const_mul r).exp, rfl, rfl, (((h1 0).const_mul r).exp.fun_mul (h2.const_mul r)).congr_deriv (by ring)⟩
lemma J2.pow {f a b c} (h : J2 f a b c) (k : ℕ) : J2 (fun t => f t^k) (a^k) (k*a^(k-1)*b) (k*(k-1:ℕ)*a^(k-1-1)*b^2+k*a^(k-1)*c) := by
  obtain ⟨f1,h1,rfl,rfl,h2⟩ := h
  --> f1 : ℝ → ℝ;  h1 : ∀ (t : ℝ), HasDerivAt f (f1 t) t;  h2 : HasDerivAt f1 c 0
  --> ⊢ J2 (fun t => f t ^ k) (f 0 ^ k) (↑k * f 0 ^ (k - 1) * f1 0) (↑k * ↑(k - 1) * f 0 ^ (k - 1 - 1) * f1 0 ^ 2 + ↑k * f 0 ^ (k - 1) * c)
  exact ⟨_, fun t => (h1 t).fun_pow k, rfl, rfl, ((((h1 0).fun_pow (k-1)).const_mul (k:ℝ)).fun_mul h2).congr_deriv (by ring)⟩
lemma J2.quad {f : ℝ → ℝ} (a b c : ℝ) (h : ∀ t, f t = a+b*t+c*t^2) : J2 f a b (2*c) := by
  rw [funext h]
  --> ⊢ J2 (fun x => a + b * x + c * x ^ 2) a b (2 * c)
  refine ⟨fun t => b+2*c*t, fun r => ?_, by simp, by simp, (((hasDerivAt_id' 0).const_mul (2*c)).const_add b).congr_deriv (by ring)⟩
  --> r : ℝ  ⊢ HasDerivAt (fun x => a + b * x + c * x ^ 2) ((fun t => b + 2 * c * t) r) r
  exact ((((hasDerivAt_id' r).const_mul b).const_add a).fun_add ((hasDerivAt_pow 2 r).const_mul c)).congr_deriv (by push_cast; /-> ⊢ b * 1 + c * (2 * r ^ 1) = b + 2 * c * r -/ ring)
lemma J2.cpow (u w v : ℂ) (m : ℕ) : J2 (fun t => (u*(w+t*v)^m).re) (u*w^m).re (u*m*v*w^(m-1)).re (u*m*v*(m-1:ℕ)*v*w^(m-1-1)).re := by
  have d (u : ℂ) (m : ℕ) (t : ℝ) : HasDerivAt (fun t : ℝ => (u*(w+t*v)^m).re) (u*m*v*(w+t*v)^(m-1)).re t :=
    ((((((hasDerivAt_id' (t:ℂ)).mul_const v).const_add w).fun_pow m).const_mul u).congr_deriv (by ring)).real_of_complex
  exact ⟨_, d u m, by simp only [Complex.ofReal_zero, zero_mul, add_zero], by simp only [Complex.ofReal_zero, zero_mul, add_zero], (d _ _ 0).congr_deriv (by simp only [Complex.ofReal_zero, zero_mul, add_zero])⟩
lemma J2.pd {f : Space → ℝ} (hf : ContDiff ℝ 2 f) {v x : Space} {g a b c} (h : J2 g a b c) (e : ∀ t : ℝ, f (x+t•v) = g t) : pd v (pd v f) x = c := by
  obtain ⟨f1,h1,-,-,h2⟩ := h
  --> f1 : ℝ → ℝ;  h1 : ∀ (t : ℝ), HasDerivAt g (f1 t) t;  h2 : HasDerivAt f1 c 0
  have d : ContDiff ℝ 1 (QM.pd v f) := (hf.fderiv_right (by norm_num)).clm_apply contDiff_const
  refine pd_of_line (d.differentiable (by simp) _) ?_
  --> ⊢ HasDerivAt (fun t => QM.pd v f (x + t • v)) c 0
  have (t : ℝ) : QM.pd v f (x+t•v) = f1 t := by
    refine pd_of_line (hf.differentiable (by simp) _) ?_
    --> ⊢ HasDerivAt (fun t_1 => f (x + t • v + t_1 • v)) (f1 t) 0
    simp only [add_assoc, ← add_smul, e]
    --> ⊢ HasDerivAt (fun t_1 => g (t + t_1)) (f1 t) 0
    exact HasDerivAt.comp_const_add t 0 (by simpa using h1 t)
  simpa only [this] using h2
lemma contDiff_Mo (t m k d : ℕ) (a b c : ℝ) : ContDiff ℝ 2 (Mo t m k a d b c) := by
  have w : ContDiff ℝ 2 fun x : Space => wOf x := Complex.equivRealProdCLM.symm.contDiff.comp (f := fun x : Space => (x 0,x 1)) (by fun_prop)
  have h : ContDiff ℝ 2 fun x : Space => Hh t m (wOf x) := Complex.reCLM.contDiff.comp (contDiff_const.mul (w.pow m))
  unfold Mo Pl Zg Ga; simp only [norm_wOf]
  --> ⊢ ContDiff ℝ 2 fun x => Hh t m (wOf x) * (x.ofLp 0 ^ 2 + x.ofLp 1 ^ 2) ^ k * rexp (-a * (x.ofLp 0 ^ 2 + x.ofLp 1 ^ 2)) * ((x.ofLp 2 - c) ^ d * rexp (-b * (x.ofLp 2 - c) ^ 2))
  exact ((h.mul (by fun_prop)).mul (by fun_prop)).mul (by fun_prop)
lemma lap_Mo (t m k : ℕ) (a b c : ℝ) (x : Space) : -lap (Mo t m k a 0 b c) x/2 = ∑ i ∈ range 4, kinc i m k a b*Mo t m (kink i k) a (kind i) b c x := by
  have j (v : Space) := by
    have q := J2.quad (f := fun t => (x 0+t*v 0)^2+(x 1+t*v 1)^2) (x 0^2+x 1^2) (2*(x 0*v 0+x 1*v 1)) (v 0^2+v 1^2) (fun t => by ring)
    --> q : J2 (fun t => (x.ofLp 0 + t * v.ofLp 0) ^ 2 + (x.ofLp 1 + t * v.ofLp 1) ^ 2) (x.ofLp 0 ^ 2 + x.ofLp 1 ^ 2) (2 * (x.ofLp 0 * v.ofLp 0 + x.ofLp 1 * v.ofLp 1)) (2 * (v.ofLp 0 ^ 2 + v.ofLp 1 ^ 2))
    have z := J2.quad (f := fun t => (x 2+t*v 2-c)^2) ((x 2-c)^2) (2*(x 2-c)*v 2) (v 2^2) (fun t => by ring)
    --> z : J2 (fun t => (x.ofLp 2 + t * v.ofLp 2 - c) ^ 2) ((x.ofLp 2 - c) ^ 2) (2 * (x.ofLp 2 - c) * v.ofLp 2) (2 * v.ofLp 2 ^ 2)
    exact ((((J2.cpow (Complex.I^t) (wOf x) (wOf v) m).mul (q.pow k)).mul (q.exp (-a))).mul (z.exp (-b))).pd (contDiff_Mo t m k 0 a b c) (x := x) (v := v) (fun s => by
      --> s : ℝ
      --> ⊢ Mo t m k a 0 b c (x + s • v) = (Complex.I ^ t * (wOf x + ↑s * wOf v) ^ m).re * ((x.ofLp 0 + s * v.ofLp 0) ^ 2 + (x.ofLp 1 + s * v.ofLp 1) ^ 2) ^ k * rexp (-a * ((x.ofLp 0 + s * v.ofLp 0) ^ 2 + (x.ofLp 1 + s * v.ofLp 1) ^ 2)) * rexp (-b * (x.ofLp 2 + s * v.ofLp 2 - c) ^ 2)
      have : wOf (x+s•v) = wOf x+s*wOf v := by apply Complex.ext <;> simp [wOf]
      simp only [Mo, Pl, Zg, Ga, norm_wOf]; rw [this]; /-> ⊢ Hh t m (wOf x + ↑s * wOf v) * ((x + s • v).ofLp 0 ^ 2 + (x + s • v).ofLp 1 ^ 2) ^ k * rexp (-a * ((x + s • v).ofLp 0 ^ 2 + (x + s • v).ofLp 1 ^ 2)) * (((x + s • v).ofLp 2 - c) ^ 0 * rexp (-b * ((x + s • v).ofLp 2 - c) ^ 2)) = … -/ simp [Hh])
  have eu : x 0*(Complex.I^t*m*1*wOf x^(m-1)).re+x 1*(Complex.I^t*m*Complex.I*wOf x^(m-1)).re = m*(Complex.I^t*wOf x^m).re := by
    cases m <;> simp [pow_succ, wOf]; ring
  have ha : (Complex.I^t*m*Complex.I*(m-1:ℕ)*Complex.I*wOf x^(m-1-1)).re = -(Complex.I^t*m*1*(m-1:ℕ)*1*wOf x^(m-1-1)).re := by
    simp; /-> ⊢ -((Complex.I ^ t).re * ↑m * ↑(m - 1) * (wOf x ^ (m - 1 - 1)).re) + (Complex.I ^ t).im * ↑m * ↑(m - 1) * (wOf x ^ (m - 1 - 1)).im = (Complex.I ^ t).im * ↑m * ↑(m - 1) * (wOf x ^ (m - 1 - 1)).im - (Complex.I ^ t).re * ↑m * ↑(m - 1) * (wOf x ^ (m - 1 - 1)).re -/ ring
  have u0 : wOf (unit 0) = 1 := by apply Complex.ext <;> simp [wOf, unit]
  have u1 : wOf (unit 1) = Complex.I := by apply Complex.ext <;> simp [wOf, unit]
  have u2 : wOf (unit 2) = 0 := by apply Complex.ext <;> simp [wOf, unit]
  simp only [lap, Fin.sum_univ_three, j, u0, u1, u2, ha, sum_range_succ, Mo, Pl, Hh, Zg, Ga, norm_wOf, mul_zero, zero_mul, Complex.zero_re]
  generalize (Complex.I^t*m*1*wOf x^(m-1)).re = A at *
  --> A : ℝ;  eu : x.ofLp 0 * A + … = ↑m * (Complex.I ^ t * wOf x ^ m).re  ⊢ (long)
  generalize (Complex.I^t*m*Complex.I*wOf x^(m-1)).re = B at *
  --> B : ℝ;  eu : x.ofLp 0 * A + x.ofLp 1 * B = ↑m * (Complex.I ^ t * wOf x ^ m).re  ⊢ (long)
  generalize (Complex.I^t*m*1*(m-1:ℕ)*1*wOf x^(m-1-1)).re = C
  --> C : ℝ  ⊢ (long)
  generalize (Complex.I^t*wOf x^m).re = H at *
  --> H : ℝ;  eu : x.ofLp 0 * A + x.ofLp 1 * B = ↑m * H  ⊢ (long)
  generalize exp (-a*(x 0^2+x 1^2)) = E
  --> E : ℝ  ⊢ (long)
  generalize exp (-b*(x 2-c)^2) = F
  --> F : ℝ  ⊢ (long)
  simp [unit, kinc, kink, kind]
  linear_combination (norm := skip) (-2*(k*(x 0^2+x 1^2)^(k-1)-a*(x 0^2+x 1^2)^k)*E*F)*eu
  rcases k with _ | _ | k <;> simp <;> ring
lemma form_Mo {a b : ℝ} (ha : 0 < a) (hb : 0 < b) (t m k : ℕ) (c : ℝ) {v u : Space → ℝ} (hv : Weight v) (hu : Trial u) :
    form₁ v (Mo t m k a 0 b c) u = ∑ i ∈ range 4, kinc i m k a b*(∫ x, Mo t m (kink i k) a (kind i) b c x*u x) + ∫ x, v x*(Mo t m k a 0 b c x*u x) := by
  have T := trial_Mo ha hb t m
  --> T : ∀ (k d : ℕ) (c : ℝ), Trial (Mo t m k a d b c)
  have h : Trial fun x => ∑ i ∈ range 4, kinc i m k a b*Mo t m (kink i k) a (kind i) b c x := Trial.sum _ fun i _ => (T ..).const_mul _
  have g := green₁ (v := fun _ => 0) (h := fun x => ∑ i ∈ range 4, kinc i m k a b*Mo t m (kink i k) a (kind i) b c x) [] (by fun_prop) (T k 0 c) hu (by generalize (fun x => ∑ i ∈ range 4, kinc i m k a b*Mo t m (kink i k) a (kind i) b c x) = f at h; /-> f : Space → ℝ;  h : Trial f  ⊢ Weight f -/ fun_prop)
    (fun x _ => (contDiff_Mo ..).contDiffAt) (fun x _ => by simp [lap_Mo])
  --> g : form₁ (fun x => 0) (Mo t m k a 0 b c) u = ∫ (x : Space), (∑ i ∈ range 4, kinc i m k a b * Mo t m (kink i k) a (kind i) b c x) * u x
  rw [form₁_eq (by fun_prop) (T ..) hu] at g
  --> g : ∑ k_1, (∫ (x : Space), pd (unit k_1) (Mo t m k a 0 b c) x * pd (unit k_1) u x) / 2 + ∫ (x : Space), 0 * (Mo t m k a 0 b c x * u x) = …
  simp only [zero_mul, integral_zero, add_zero] at g
  --> g : ∑ k_1, (∫ (x : Space), pd (unit k_1) (Mo t m k a 0 b c) x * pd (unit k_1) u x) / 2 = ∫ (x : Space), (∑ i ∈ range 4, kinc i m k a b * Mo t m (kink i k) a (kind i) b c x) * u x
  rw [form₁_eq hv (T ..) hu, g]; congr 1
  --> ⊢ ∫ (x : Space), (∑ i ∈ range 4, kinc i m k a b * Mo t m (kink i k) a (kind i) b c x) * u x = ∑ i ∈ range 4, …
  simp only [sum_mul, mul_assoc, ← integral_const_mul]
  --> ⊢ ∫ (x : Space), ∑ x_1 ∈ range 4, kinc x_1 m k a b * (Mo t m (kink x_1 k) a (kind x_1) b c x * u x) = ∑ x ∈ range 4, ∫ (a_1 : Space), kinc x m k a b * (Mo t m (kink x k) a (kind x) b c a_1 * u a_1)
  exact integral_finsetSum _ fun i _ => by have := T (kink i k) (kind i) c; /-> i : ℕ;  x✝ : i ∈ range 4;  this : Trial (Mo t m (kink i k) a (kind i) b c)  ⊢ Integrable (fun x => kinc i m k a b * (Mo t m (kink i k) a (kind i) b c x * u x)) volume -/ fun_prop
theorem form_Pr {a b : ℝ} (ha : 0 < a) (hb : 0 < b) (t m k s : ℕ) (c : ℝ) {v u : Space → ℝ} (hv : Weight v) (hu : Trial u) :
    form₁ v (Pr t m k a 0 b c s) u = ∑ i ∈ range 4, kinc i m k a b*(∫ x, Pr t m (kink i k) a (kind i) b c s x*u x) + ∫ x, v x*(Pr t m k a 0 b c s x*u x) := by
  have T := trial_Mo ha hb t m
  --> T : ∀ (k d : ℕ) (c : ℝ), Trial (Mo t m k a d b c)
  have L {v f g : Space → ℝ} (hv : Weight v) (hf : Trial f) (hg : Trial g) (r : ℝ) : ∫ x, v x*((f x+r*g x)*u x) = (∫ x, v x*(f x*u x))+r*∫ x, v x*(g x*u x) := by
    rw [← integral_const_mul, ← integral_add (by fun_prop) (by fun_prop)]; congr 1; ext x; /-> x : Space  ⊢ v x * ((f x + r * g x) * u x) = v x * (f x * u x) + r * (v x * (g x * u x)) -/ ring
  have L1 (k d r) := L (v := fun _ => 1) (by fun_prop) (T k d c) (T k d (-c)) r
  --> L1 : ∀ (k d : ℕ) (r : ℝ), ∫ (x : Space), 1 * ((Mo t m k a d b c x + r * Mo t m k a d b (-c) x) * u x) = (∫ (x : Space), 1 * (Mo t m k a d b c x * u x)) + r * ∫ (x : Space), 1 * (Mo t m k a d b (-c) x * u x)
  simp only [one_mul] at L1
  --> L1 : ∀ (k d : ℕ) (r : ℝ), ∫ (x : Space), … * u x = (∫ (x : Space), Mo t m k a d b c x * u x) + r * ∫ (x : Space), Mo t m k a d b (-c) x * u x
  have S (i) : sg (s+kind i) = sg s := by rw [sg_add, kind]; /-> ⊢ sg s * sg (if i = 3 then 2 else 0) = sg s -/ split_ifs <;> simp [sg_eq]
  unfold Pr
  --> ⊢ form₁ v (fun x => Mo t m k a 0 b c x + sg (s + 0) * Mo t m k a 0 b (-c) x) u = (∑ i ∈ range 4, kinc i m k a b * ∫ (x : Space), (Mo t m (kink i k) a (kind i) b c x + sg (s + kind i) * Mo t m (kink i k) a (kind i) b (-c) x) * u x) + ∫ (x : Space), v x * ((Mo t m k a 0 b c x + sg (s + 0) * Mo t m k a 0 b (-c) x) * u x)
  rw [form₁_add hv (T ..) ((T ..).const_mul _) hu, form₁_const_mul, form_Mo ha hb _ _ _ _ hv hu, form_Mo ha hb _ _ _ _ hv hu, L hv (T ..) (T ..)]
  simp only [L1, S, sum_range_succ, sum_range_zero, add_zero]; ring
end
end

-- Module Ek
section
open Finset Real QM Numerics MeasureTheory
noncomputable section
section gen
variable {E : Type} [MeasureSpace E] [SigmaFinite (volume : Measure E)] {K : E → E → ℝ}
def EK (K : E → E → ℝ) (ρ σ : E → ℝ) : ℝ := ∫ y, ∫ z, ρ y * σ z * K y z
structure BK (K : E → E → ℝ) : Prop where
  meas : Measurable fun p : E × E => K p.1 p.2
  bdd : ∃ C, ∀ y z, |K y z| ≤ C
  symm : ∀ y z, K y z = K z y
lemma BK.int (h : BK K) {ρ σ : E → ℝ} (h1 : Integrable ρ) (h2 : Integrable σ) :
    Integrable (fun p : E × E => ρ p.1 * σ p.2 * K p.1 p.2) (volume.prod volume) := by
  obtain ⟨C, hC⟩ := h.bdd
  --> C : ℝ;  hC : ∀ (y z : E), |K y z| ≤ C
  exact (h1.mul_prod h2).mul_bdd (c := C) h.meas.aestronglyMeasurable (.of_forall fun p => hC _ _)
lemma BK.eq (h : BK K) {ρ σ : E → ℝ} (h1 : Integrable ρ) (h2 : Integrable σ) :
    EK K ρ σ = ∫ p : E × E, ρ p.1 * σ p.2 * K p.1 p.2 ∂(volume.prod volume) := (integral_prod _ (h.int h1 h2)).symm
lemma BK.comm (h : BK K) {ρ σ : E → ℝ} (h1 : Integrable ρ) (h2 : Integrable σ) : EK K ρ σ = EK K σ ρ := by
  unfold EK; rw [integral_integral_swap (h.int h1 h2)]
  --> ⊢ ∫ (y : E) (x : E), ρ x * σ y * K x y = ∫ (y : E) (z : E), σ y * ρ z * K y z
  congr; ext y; congr; ext z; rw [h.symm]; /-> y z : E  ⊢ ρ z * σ y * K y z = σ y * ρ z * K y z -/ ring
lemma BK.sum_sum (h : BK K) (s t : Finset ℕ) (c d : ℕ → ℝ) {ρ σ : ℕ → E → ℝ} (h1 : ∀ i, Integrable (ρ i)) (h2 : ∀ i, Integrable (σ i)) :
    EK K (fun y => ∑ i ∈ s, c i * ρ i y) (fun y => ∑ j ∈ t, d j * σ j y) = ∑ i ∈ s, ∑ j ∈ t, c i * d j * EK K (ρ i) (σ j) := by
  rw [h.eq (integrable_finsetSum _ fun i _ => (h1 i).const_mul _) (integrable_finsetSum _ fun i _ => (h2 i).const_mul _)]
  --> ⊢ ∫ (p : E × E), ((∑ i ∈ s, c i * ρ i p.1) * ∑ i ∈ t, d i * σ i p.2) * K p.1 p.2 ∂volume.prod volume = …
  simp only [h.eq (h1 _) (h2 _), ← integral_const_mul]
  --> ⊢ … = ∑ x ∈ s, ∑ x_1 ∈ t, ∫ (a : E × E), c x * d x_1 * (ρ x a.1 * σ x_1 a.2 * K a.1 a.2) ∂volume.prod volume
  rw [← sum_product', ← integral_finsetSum _ fun i _ => (h.int (h1 _) (h2 _)).const_mul _]
  --> ⊢ … = ∫ (a : E × E), ∑ i ∈ s ×ˢ t, c i.1 * d i.2 * (ρ i.1 a.1 * σ i.2 a.2 * K a.1 a.2) ∂volume.prod volume
  congr; ext p; rw [sum_product, sum_mul_sum]; simp only [sum_mul]
  --> p : E × E
  --> ⊢ ∑ x ∈ s, ∑ i ∈ t, c x * ρ x p.1 * (d i * σ i p.2) * K p.1 p.2 = ∑ x ∈ s, ∑ x_1 ∈ t, c x * d x_1 * (ρ x p.1 * σ x_1 p.2 * K p.1 p.2)
  exact sum_congr rfl fun i _ => sum_congr rfl fun j _ => by ring
lemma BK.sum_left (h : BK K) (s : Finset ℕ) (c : ℕ → ℝ) {ρ : ℕ → E → ℝ} {σ : E → ℝ} (h1 : ∀ i, Integrable (ρ i)) (h2 : Integrable σ) :
    EK K (fun y => ∑ i ∈ s, c i * ρ i y) σ = ∑ i ∈ s, c i * EK K (ρ i) σ := by
  simpa using h.sum_sum s {0} c (fun _ => 1) h1 (fun _ => h2)
end gen
def Kg (J : ℕ) (co ga : ℕ → ℝ) (y z : Space) : ℝ := ∑ j ∈ range J, co j * exp (-ga j * ‖y - z‖^2)
lemma gauss_le_one {g : ℝ} (hg : 0 ≤ g) (r : ℝ) : |exp (-g * r^2)| ≤ 1 := by
  rw [abs_exp, exp_le_one_iff]; nlinarith [sq_nonneg r]
lemma bk_gauss {g : ℝ} (hg : 0 ≤ g) : BK fun y z : Space => exp (-g * ‖y - z‖^2) :=
  ⟨by fun_prop, ⟨1, fun _ _ => gauss_le_one hg _⟩, fun y z => by rw [norm_sub_rev]⟩
lemma bk_Ga {g : ℝ} (hg : 0 ≤ g) : BK (Ga g) :=
  ⟨by unfold Ga; fun_prop, ⟨1, fun _ _ => gauss_le_one hg _⟩, fun y z => by unfold Ga; congr 1; /-> ⊢ -g * (z - y) ^ 2 = -g * (y - z) ^ 2 -/ ring⟩
variable {J : ℕ} {co ga : ℕ → ℝ}
lemma bk_Kg (hg : ∀ j < J, 0 ≤ ga j) : BK (Kg J co ga) := by
  refine ⟨by unfold Kg; fun_prop, ⟨∑ j ∈ range J, |co j|, fun y z => ?_⟩, fun y z => by unfold Kg; /-> y z : Space  ⊢ ∑ j ∈ range J, co j * rexp (-ga j * ‖y - z‖ ^ 2) = ∑ j ∈ range J, co j * rexp (-ga j * ‖z - y‖ ^ 2) -/ rw [norm_sub_rev]⟩
  --> y z : Space  ⊢ |Kg J co ga y z| ≤ ∑ j ∈ range J, |co j|
  refine (abs_sum_le_sum_abs _ _).trans (sum_le_sum fun j hj => ?_)
  --> j : ℕ;  hj : j ∈ range J  ⊢ |co j * rexp (-ga j * ‖y - z‖ ^ 2)| ≤ |co j|
  rw [abs_mul]; /-> ⊢ |co j| * |rexp (-ga j * ‖y - z‖ ^ 2)| ≤ |co j| -/ exact mul_le_of_le_one_right (abs_nonneg _) (gauss_le_one (hg j (mem_range.1 hj)) _)
lemma EK_Kg (hg : ∀ j < J, 0 ≤ ga j) {ρ σ : Space → ℝ} (h1 : Integrable ρ) (h2 : Integrable σ) :
    EK (Kg J co ga) ρ σ = ∑ j ∈ range J, co j * EK (fun y z : Space => exp (-ga j * ‖y - z‖^2)) ρ σ := by
  rw [(bk_Kg hg).eq h1 h2, sum_congr rfl fun j hj => by rw [(bk_gauss (hg j (mem_range.1 hj))).eq h1 h2, ← integral_const_mul],
    ← integral_finsetSum _ fun j hj => ((bk_gauss (hg j (mem_range.1 hj))).int h1 h2).const_mul _]
  --> ⊢ ∫ (p : Space × Space), ρ p.1 * σ p.2 * Kg J co ga p.1 p.2 ∂volume.prod volume = ∫ (a : Space × Space), ∑ i ∈ range J, co i * (ρ a.1 * σ a.2 * rexp (-ga i * ‖a.1 - a.2‖ ^ 2)) ∂volume.prod volume
  congr; ext p; rw [Kg, mul_sum]; /-> p : Space × Space  ⊢ ∑ i ∈ range J, ρ p.1 * σ p.2 * (co i * rexp (-ga i * ‖p.1 - p.2‖ ^ 2)) = ∑ i ∈ range J, co i * (ρ p.1 * σ p.2 * rexp (-ga i * ‖p.1 - p.2‖ ^ 2)) -/ exact sum_congr rfl fun j _ => by ring
lemma EK_split (g : ℝ) (f1 f2 : ℂ → ℝ) (z1 z2 : ℝ → ℝ) :
    EK (fun y z : Space => exp (-g * ‖y - z‖^2)) (fun x => f1 (wOf x) * z1 (x 2)) (fun x => f2 (wOf x) * z2 (x 2)) =
      (∫ w, f1 w * ∫ v, exp (-g*‖w-v‖^2) * f2 v) * EK (Ga g) z1 z2 := by
  unfold EK; rw [← integral_split]; congr; ext y
  --> y : Space
  --> ⊢ ∫ (z : Space), … y * (fun x => f2 (wOf x) * z2 (x.ofLp 2)) z * (fun y z => rexp (-g * ‖y - z‖ ^ 2)) y z = (f1 (wOf y) * ∫ (v : ℂ), rexp (-g * ‖wOf y - v‖ ^ 2) * f2 v) * ∫ (z : ℝ), z1 (y.ofLp 2) * z2 z * Ga g (y.ofLp 2) z
  rw [← integral_const_mul (f1 (wOf y)), ← integral_split]; congr; ext z
  --> z : Space
  --> ⊢ … = f1 (wOf y) * (rexp (-g * ‖wOf y - wOf z‖ ^ 2) * f2 (wOf z)) * (z1 (y.ofLp 2) * z2 (z.ofLp 2) * Ga g (y.ofLp 2) (z.ofLp 2))
  simp only [norm_split (y - z), wOf_sub, mul_add, exp_add, Ga, PiLp.sub_apply]
  --> ⊢ f1 (wOf y) * z1 (y.ofLp 2) * (f2 (wOf z) * z2 (z.ofLp 2)) * (rexp (-g * ‖wOf y - wOf z‖ ^ 2) * rexp (-g * (y.ofLp 2 - z.ofLp 2) ^ 2)) = … * (z1 (y.ofLp 2) * z2 (z.ofLp 2) * rexp (-g * (z.ofLp 2 - y.ofLp 2) ^ 2))
  rw [show (y 2 - z 2)^2 = (z 2 - y 2)^2 by ring]; /-> ⊢ … * (rexp (-g * ‖wOf y - wOf z‖ ^ 2) * …) = f1 (wOf y) * (rexp (-g * ‖wOf y - wOf z‖ ^ 2) * f2 (wOf z)) * (z1 (y.ofLp 2) * z2 (z.ofLp 2) * rexp (-g * (z.ofLp 2 - y.ofLp 2) ^ 2)) -/ ring
lemma EK_Ga {p q g : ℝ} (hp : 0 < p) (hq : 0 < q) (hg : 0 ≤ g) (c d : ℝ) : EK (Ga g) (Ga p c) (Ga q d) = zz p c q d g := by
  rw [← zz_eq hp hq hg, EK]; congr; ext y; rw [← integral_const_mul]; congr; ext z; /-> y z : ℝ  ⊢ Ga p c y * Ga q d z * Ga g y z = Ga p c y * (Ga g y z * Ga q d z) -/ ring
lemma Pl_mul2 (t m u n : ℕ) (a b : ℝ) (w : ℂ) : Pl t m 0 a w * Pl u n 0 b w =
    ∑ e ∈ range 2, 1/2 * Pl (tt e t m u n) (mm e m n) (kk (mm e m n) m n) (a+b) w := by
  rw [sum2]; simp only [tt, mm, kk, if_true, one_ne_zero, if_false, Nat.sub_self, Nat.zero_div]
  --> ⊢ Pl t m 0 a w * Pl u n 0 b w = 1 / 2 * Pl (t + u) (m + n) 0 (a + b) w + 1 / 2 * Pl (if n ≤ m then t + 3 * u else u + 3 * t) (m - n + (n - m)) ((m + n - (m - n + (n - m))) / 2) (a + b) w
  split_ifs with h
  --> h : n ≤ m
  --> ⊢ Pl t m 0 a w * Pl u n 0 b w = … + 1 / 2 * Pl (t + 3 * u) (m - n + (n - m)) ((m + n - (m - n + (n - m))) / 2) (a + b) w
  · rw [Pl_mul_le _ _ _ _ h, show m - n + (n - m) = m - n by omega, show (m + n - (m - n))/2 = n by omega]; simp only [add_zero]; /-> ⊢ (Pl (t + u) (m + n) 0 (a + b) w + Pl (t + 3 * u) (m - n) n (a + b) w) / 2 = … + 1 / 2 * Pl (t + 3 * u) (m - n) n (a + b) w -/ ring
  --> h : ¬n ≤ m
  --> ⊢ Pl t m 0 a w * Pl u n 0 b w = … + 1 / 2 * Pl (u + 3 * t) (m - n + (n - m)) ((m + n - (m - n + (n - m))) / 2) (a + b) w
  · rw [mul_comm, Pl_mul_le _ _ _ _ (by omega), show m - n + (n - m) = n - m by omega, show (m + n - (n - m))/2 = m by omega,
      add_comm u t, add_comm n m, add_comm b a]; simp only [add_zero]; /-> ⊢ (Pl (t + u) (m + n) 0 (a + b) w + Pl (u + 3 * t) (n - m) m (a + b) w) / 2 = … + 1 / 2 * Pl (u + 3 * t) (n - m) m (a + b) w -/ ring
def Q4 (K : Space → Space → ℝ) (f g h k : Space → ℝ) : ℝ := EK K (fun y => f y * g y) (fun y => h y * k y)
section q4
variable {K : Space → Space → ℝ} {f g h k : Space → ℝ}
lemma Q4_12 (K f g h k) : Q4 K f g h k = Q4 K g f h k := by simp only [Q4, mul_comm (f _)]
lemma Q4_34 (K f g h k) : Q4 K f g h k = Q4 K f g k h := by simp only [Q4, mul_comm (h _)]
lemma Q4_comm (hK : BK K) (hf : Trial f) (hg : Trial g) (hh : Trial h) (hk : Trial k) : Q4 K f g h k = Q4 K h k f g :=
  hK.comm (by fun_prop) (by fun_prop)
/-- a finite combination -/
def lc (n : ℕ) (c : ℕ → ℝ) (u : ℕ → Space → ℝ) (y : Space) : ℝ := ∑ i ∈ range n, c i * u i y
@[fun_prop] lemma trial_lc (n c) {u : ℕ → Space → ℝ} (hu : ∀ i, Trial (u i)) : Trial (lc n c u) :=
  Trial.sum _ fun i _ => (hu i).const_mul _
variable {u : ℕ → Space → ℝ}
lemma Q4_lc1 (hK : BK K) (n c) (hu : ∀ i, Trial (u i)) (hg : Trial g) (hh : Trial h) (hk : Trial k) :
    Q4 K (lc n c u) g h k = ∑ i ∈ range n, c i * Q4 K (u i) g h k := by
  unfold Q4; rw [← hK.sum_left _ _ (fun i => by have := hu i; fun_prop) (by fun_prop)]; /-> ⊢ (EK K (fun y => lc n c u y * g y) fun y => h y * k y) = EK K (fun y => ∑ i ∈ range n, c i * (u i y * g y)) fun y => h y * k y -/ simp only [lc, sum_mul, mul_assoc]
lemma Q4_lc2 (hK : BK K) (n c) (hu : ∀ i, Trial (u i)) (hg : Trial g) (hh : Trial h) (hk : Trial k) :
    Q4 K g (lc n c u) h k = ∑ i ∈ range n, c i * Q4 K g (u i) h k := by
  simp only [Q4_12 K g]; /-> ⊢ Q4 K (lc n c u) g h k = ∑ x ∈ range n, c x * Q4 K (u x) g h k -/ exact Q4_lc1 hK n c hu hg hh hk
lemma Q4_lc3 (hK : BK K) (n c) (hu : ∀ i, Trial (u i)) (hg : Trial g) (hh : Trial h) (hk : Trial k) :
    Q4 K g h (lc n c u) k = ∑ i ∈ range n, c i * Q4 K g h (u i) k := by
  simp only [Q4_comm hK hg hh (hu _) hk, Q4_comm hK hg hh (trial_lc n c hu) hk]; /-> ⊢ Q4 K (lc n c u) k g h = ∑ x ∈ range n, c x * Q4 K (u x) k g h -/ exact Q4_lc1 hK n c hu hk hg hh
lemma Q4_lc4 (hK : BK K) (n c) (hu : ∀ i, Trial (u i)) (hg : Trial g) (hh : Trial h) (hk : Trial k) :
    Q4 K g h k (lc n c u) = ∑ i ∈ range n, c i * Q4 K g h k (u i) := by
  simp only [Q4_34 K g h k]; /-> ⊢ Q4 K g h (lc n c u) k = ∑ x ∈ range n, c x * Q4 K g h (u x) k -/ exact Q4_lc3 hK n c hu hg hh hk
lemma Q4_lc (hK : BK K) (n1 n2 n3 n4 c1 c2 c3 c4) {u1 u2 u3 u4 : ℕ → Space → ℝ} (h1 : ∀ i, Trial (u1 i)) (h2 : ∀ i, Trial (u2 i)) (h3 : ∀ i, Trial (u3 i)) (h4 : ∀ i, Trial (u4 i)) :
    Q4 K (lc n1 c1 u1) (lc n2 c2 u2) (lc n3 c3 u3) (lc n4 c4 u4) =
     ∑ i ∈ range n1, c1 i * ∑ j ∈ range n2, c2 j * ∑ k ∈ range n3, c3 k * ∑ l ∈ range n4, c4 l * Q4 K (u1 i) (u2 j) (u3 k) (u4 l) := by
  have t2 := trial_lc n2 c2 h2; have t3 := trial_lc n3 c3 h3; have t4 := trial_lc n4 c4 h4
  --> t2 : Trial (lc n2 c2 u2);  t3 : Trial (lc n3 c3 u3);  t4 : Trial (lc n4 c4 u4)
  simp only [Q4_lc1 hK _ _ h1 t2 t3 t4, Q4_lc2 hK _ _ h2 (h1 _) t3 t4, Q4_lc3 hK _ _ h3 (h1 _) (h2 _) t4, Q4_lc4 hK _ _ h4 (h1 _) (h2 _) (h3 _)]
end q4
/-- an axial factor that makes trial functions -/
def ZOK (z : ℝ → ℝ) : Prop := ∀ t m k, ∀ a > 0, Trial fun x : Space => Pl t m k a (wOf x) * z (x 2)
lemma ZOK.int {z1 z2 : ℝ → ℝ} (h1 : ZOK z1) (h2 : ZOK z2) (t m k) {a : ℝ} (ha : 0 < a) :
    Integrable fun x : Space => Pl t m k a (wOf x) * (z1 (x 2) * z2 (x 2)) := by
  have key : ∀ f g : Space → ℝ, Trial f → Trial g → Integrable fun x => f x * g x := fun f g _ _ => by fun_prop
  refine (key _ _ (h1 t m k _ (half_pos ha)) (h2 0 0 0 _ (half_pos ha))).congr (.of_forall fun x => ?_)
  --> x : Space
  --> ⊢ (fun x => Pl t m k (a / 2) (wOf x) * z1 (x.ofLp 2) * (Pl 0 0 0 (a / 2) (wOf x) * z2 (x.ofLp 2))) x = … x
  have : exp (-a * ‖wOf x‖^2) = exp (-(a/2) * ‖wOf x‖^2) * exp (-(a/2) * ‖wOf x‖^2) := by rw [← exp_add]; congr 1; /-> ⊢ -a * ‖wOf x‖ ^ 2 = -(a / 2) * ‖wOf x‖ ^ 2 + -(a / 2) * ‖wOf x‖ ^ 2 -/ ring
  simp only [Pl, this, show ∀ w, Hh 0 0 w = 1 by simp [Hh]]; /-> ⊢ Hh t m (wOf x) * (‖wOf x‖ ^ 2) ^ k * rexp (-(a / 2) * ‖wOf x‖ ^ 2) * z1 (x.ofLp 2) * (1 * (‖wOf x‖ ^ 2) ^ 0 * rexp (-(a / 2) * ‖wOf x‖ ^ 2) * z2 (x.ofLp 2)) = Hh t m (wOf x) * (‖wOf x‖ ^ 2) ^ k * (rexp (-(a / 2) * ‖wOf x‖ ^ 2) * rexp (-(a / 2) * ‖wOf x‖ ^ 2)) * (z1 (x.ofLp 2) * z2 (x.ofLp 2)) -/ ring
theorem Q4_Pl (hg : ∀ j < J, 0 ≤ ga j) {z1 z2 z3 z4 : ℝ → ℝ} (h1 : ZOK z1) (h2 : ZOK z2) (h3 : ZOK z3) (h4 : ZOK z4)
    {a1 a2 a3 a4 : ℝ} (p1 : 0 < a1) (p2 : 0 < a2) (p3 : 0 < a3) (p4 : 0 < a4) (t1 m1 t2 m2 t3 m3 t4 m4 : ℕ) :
    Q4 (Kg J co ga) (fun x => Pl t1 m1 0 a1 (wOf x) * z1 (x 2)) (fun x => Pl t2 m2 0 a2 (wOf x) * z2 (x 2))
      (fun x => Pl t3 m3 0 a3 (wOf x) * z3 (x 2)) (fun x => Pl t4 m4 0 a4 (wOf x) * z4 (x 2)) =
    ∑ e ∈ range 2, ∑ f ∈ range 2, ang (tt e t1 m1 t2 m2) (mm e m1 m2) (tt f t3 m3 t4 m4) (mm f m3 m4) / 4 *
      ∑ j ∈ range J, co j * rr (mm e m1 m2) (kk (mm e m1 m2) m1 m2) (kk (mm f m3 m4) m3 m4) (a1+a2) (a3+a4) (ga j) *
        EK (Ga (ga j)) (fun z => z1 z * z2 z) (fun z => z3 z * z4 z) := by
  have e : ∀ (t m u n a b) (z1 z2 : ℝ → ℝ) (x : Space), Pl t m 0 a (wOf x) * z1 (x 2) * (Pl u n 0 b (wOf x) * z2 (x 2)) =
      ∑ e ∈ range 2, 1/2 * (Pl (tt e t m u n) (mm e m n) (kk (mm e m n) m n) (a+b) (wOf x) * (z1 (x 2) * z2 (x 2))) := by
    intros; rw [mul_mul_mul_comm, Pl_mul2, sum_mul]; /-> x✝ : Space  ⊢ ∑ i ∈ range 2, 1 / 2 * Pl (tt i t✝ m✝ u✝ n✝) (mm i m✝ n✝) (kk (mm i m✝ n✝) m✝ n✝) (a✝ + b✝) (wOf x✝) * (z1✝ (x✝.ofLp 2) * z2✝ (x✝.ofLp 2)) = ∑ e ∈ range 2, 1 / 2 * (Pl (tt e t✝ m✝ u✝ n✝) (mm e m✝ n✝) (kk (mm e m✝ n✝) m✝ n✝) (a✝ + b✝) (wOf x✝) * (z1✝ (x✝.ofLp 2) * z2✝ (x✝.ofLp 2))) -/ simp only [mul_assoc]
  simp only [Q4, e]
  --> ⊢ (EK (Kg J co ga) (fun y => ∑ x ∈ range 2, 1 / 2 * (Pl (tt x t1 m1 t2 m2) (mm x m1 m2) (kk (mm x m1 m2) m1 m2) (a1 + a2) (wOf y) * (z1 (y.ofLp 2) * z2 (y.ofLp 2)))) fun y => ∑ x ∈ range 2, 1 / 2 * (Pl (tt x t3 m3 t4 m4) (mm x m3 m4) (kk (mm x m3 m4) m3 m4) (a3 + a4) (wOf y) * (z3 (y.ofLp 2) * z4 (y.ofLp 2)))) = …
  rw [(bk_Kg hg).sum_sum _ _ _ _ (fun _ => h1.int h2 _ _ _ (add_pos p1 p2)) (fun _ => h3.int h4 _ _ _ (add_pos p3 p4))]
  --> ⊢ (∑ i ∈ range 2, ∑ j ∈ range 2, 1 / 2 * (1 / 2) * EK (Kg J co ga) (fun x => Pl (tt i t1 m1 t2 m2) (mm i m1 m2) (kk (mm i m1 m2) m1 m2) (a1 + a2) (wOf x) * (z1 (x.ofLp 2) * z2 (x.ofLp 2))) fun x => Pl (tt j t3 m3 t4 m4) (mm j m3 m4) (kk (mm j m3 m4) m3 m4) (a3 + a4) (wOf x) * (z3 (x.ofLp 2) * z4 (x.ofLp 2))) = …
  refine sum_congr rfl fun e _ => sum_congr rfl fun f _ => ?_
  --> e : ℕ;  x✝¹ : e ∈ range 2;  f : ℕ;  x✝ : f ∈ range 2
  --> ⊢ (1 / 2 * (1 / 2) * EK (Kg J co ga) (fun x => Pl (tt e t1 m1 t2 m2) (mm e m1 m2) (kk (mm e m1 m2) m1 m2) (a1 + a2) (wOf x) * (z1 (x.ofLp 2) * z2 (x.ofLp 2))) fun x => Pl (tt f t3 m3 t4 m4) (mm f m3 m4) (kk (mm f m3 m4) m3 m4) (a3 + a4) (wOf x) * (z3 (x.ofLp 2) * z4 (x.ofLp 2))) = …
  rw [EK_Kg hg (h1.int h2 _ _ _ (add_pos p1 p2)) (h3.int h4 _ _ _ (add_pos p3 p4)), mul_sum, mul_sum]
  --> ⊢ ∑ i ∈ range J, 1 / 2 * (1 / 2) * (co i * EK (fun y z => rexp (-ga i * ‖y - z‖ ^ 2)) … …) = ∑ i ∈ range J, … * (co i * rr (mm e m1 m2) (kk (mm e m1 m2) m1 m2) (kk (mm f m3 m4) m3 m4) (a1 + a2) (a3 + a4) (ga i) * EK (Ga (ga i)) (fun z => z1 z * z2 z) fun z => z3 z * z4 z)
  refine sum_congr rfl fun j hj => ?_
  --> j : ℕ;  hj : j ∈ range J
  --> ⊢ 1 / 2 * (1 / 2) * (co j * EK (fun y z => rexp (-ga j * ‖y - z‖ ^ 2)) … …) = … * (co j * rr (mm e m1 m2) (kk (mm e m1 m2) m1 m2) (kk (mm f m3 m4) m3 m4) (a1 + a2) (a3 + a4) (ga j) * EK (Ga (ga j)) (fun z => z1 z * z2 z) fun z => z3 z * z4 z)
  rw [EK_split _ _ _ (fun z => z1 z * z2 z) (fun z => z3 z * z4 z), rr_eq (add_pos p1 p2) (add_pos p3 p4) (hg j (mem_range.1 hj))]; /-> ⊢ 1 / 2 * (1 / 2) * (co j * (… * … * …)) = ang (tt e t1 m1 t2 m2) (mm e m1 m2) (tt f t3 m3 t4 m4) (mm f m3 m4) / 4 * (co j * rr (mm e m1 m2) (kk (mm e m1 m2) m1 m2) (kk (mm f m3 m4) m3 m4) (a1 + a2) (a3 + a4) (ga j) * EK (Ga (ga j)) (fun z => z1 z * z2 z) fun z => z3 z * z4 z) -/ ring
def Zs (b c : ℝ) (s : ℕ) (z : ℝ) : ℝ := Ga b c z + sg s * Ga b (-c) z
lemma Pr_Zs (t m k a b c s) : Pr t m k a 0 b c s = fun x => Pl t m k a (wOf x) * Zs b c s (x 2) := by
  ext x; simp only [Pr, Mo, Zg, Zs, add_zero]; /-> x : Space  ⊢ Pl t m k a (wOf x) * ((x.ofLp 2 - c) ^ 0 * Ga b c (x.ofLp 2)) + sg s * (Pl t m k a (wOf x) * ((x.ofLp 2 - -c) ^ 0 * Ga b (-c) (x.ofLp 2))) = Pl t m k a (wOf x) * (Ga b c (x.ofLp 2) + sg s * Ga b (-c) (x.ofLp 2)) -/ ring
lemma Mo_Ga (t m k a b c) : Mo t m k a 0 b c = fun x => Pl t m k a (wOf x) * Ga b c (x 2) := by
  ext x; simp only [Mo, Zg]; /-> x : Space  ⊢ Pl t m k a (wOf x) * ((x.ofLp 2 - c) ^ 0 * Ga b c (x.ofLp 2)) = Pl t m k a (wOf x) * Ga b c (x.ofLp 2) -/ ring
lemma zok_Zs {b : ℝ} (hb : 0 < b) (c s) : ZOK (Zs b c s) := fun t m k a ha => by rw [← Pr_Zs]; /-> ⊢ Trial (Pr t m k a 0 b c s) -/ exact trial_Pr ha hb ..
lemma zok_Ga {b : ℝ} (hb : 0 < b) (c) : ZOK (Ga b c) := fun t m k a ha => by rw [← Mo_Ga]; /-> ⊢ Trial (Mo t m k a 0 b c) -/ exact trial_Mo ha hb ..
def Z2 (s p k0 m0 k1 m1 : ℝ) (z : ℝ) : ℝ := ∑ i ∈ range 4, [k0, s*k0, k1, s*k1].getD i 0 * Ga p ([m0, -m0, m1, -m1].getD i 0) z
lemma Zs_mul {b b2 : ℝ} (h : 0 < b + b2) (c c2 s s2) : (fun z => Zs b c s z * Zs b2 c2 s2 z) =
    Z2 (sg (s+s2)) (b+b2) (sg (0*s2) * gk b c b2 (sg 0*c2)) (gm b c b2 (sg 0*c2)) (sg (1*s2) * gk b c b2 (sg 1*c2)) (gm b c b2 (sg 1*c2)) := by
  ext z
  --> z : ℝ
  --> ⊢ Zs b c s z * Zs b2 c2 s2 z = Z2 (sg (s + s2)) (b + b2) … (gm b c b2 (sg 0 * c2)) … (gm b c b2 (sg 1 * c2)) z
  have e1 : ∀ d, gk b (-c) b2 d = gk b c b2 (-d) := fun d => by unfold gk; congr 1; /-> d : ℝ  ⊢ -(b * b2 / (b + b2)) * (-c - d) ^ 2 = -(b * b2 / (b + b2)) * (c - -d) ^ 2 -/ ring
  have e2 : ∀ d, gm b (-c) b2 d = -gm b c b2 (-d) := fun d => by unfold gm; /-> d : ℝ  ⊢ (b * -c + b2 * d) / (b + b2) = -((b * c + b2 * -d) / (b + b2)) -/ ring
  have : Zs b c s z * Zs b2 c2 s2 z = Ga b c z * Ga b2 c2 z + sg s * (Ga b (-c) z * Ga b2 c2 z) + sg s2 * (Ga b c z * Ga b2 (-c2) z) + sg s * sg s2 * (Ga b (-c) z * Ga b2 (-c2) z) := by unfold Zs; /-> ⊢ (Ga b c z + sg s * Ga b (-c) z) * (Ga b2 c2 z + sg s2 * Ga b2 (-c2) z) = … -/ ring
  rw [this]; simp only [Ga_mul h.ne', e1, e2]
  --> ⊢ gk b c b2 c2 * Ga (b + b2) (gm b c b2 c2) z + sg s * (gk b c b2 (-c2) * Ga (b + b2) (-gm b c b2 (-c2)) z) + sg s2 * (gk b c b2 (-c2) * Ga (b + b2) (gm b c b2 (-c2)) z) + sg s * sg s2 * (gk b c b2 (- -c2) * Ga (b + b2) (-gm b c b2 (- -c2)) z) = …
  rcases sg_cases s2 with h2 | h2 <;> simp [Z2, sum_range_succ, sg_add, h2] <;> ring
lemma EK_Z2 {p q g : ℝ} (hp : 0 < p) (hq : 0 < q) (hg : 0 ≤ g) (s s2 k0 m0 k1 m1 l0 n0 l1 n1) :
    EK (Ga g) (Z2 (sg s) p k0 m0 k1 m1) (Z2 (sg s2) q l0 n0 l1 n1) = (1 + sg s * sg s2) * zpar g (sg s) p k0 m0 k1 m1 q l0 n0 l1 n1 := by
  unfold Z2; rw [(bk_Ga hg).sum_sum _ _ _ _ (fun _ => (trial_Ga hp _).integrable) (fun _ => (trial_Ga hq _).integrable)]
  --> ⊢ ∑ i ∈ range 4, ∑ j ∈ range 4, [k0, sg s * k0, k1, sg s * k1].getD i 0 * [l0, sg s2 * l0, l1, sg s2 * l1].getD j 0 * EK (Ga g) (Ga p ([m0, -m0, m1, -m1].getD i 0)) (Ga q ([n0, -n0, n1, -n1].getD j 0)) = …
  simp only [EK_Ga hp hq hg, zz, zpar]
  have e1 : ∀ x y : ℝ, (-x - y)^2 = (x+y)^2 := fun _ _ => by ring
  have e2 : ∀ x y : ℝ, (-x + y)^2 = (x-y)^2 := fun _ _ => by ring
  generalize -(g * p * q / (p * q + g * (p + q))) = h
  --> h : ℝ  ⊢ (long)
  generalize π / √(p * q + g * (p + q)) = w
  --> w : ℝ  ⊢ (long)
  simp only [sum_range_succ, sum_range_zero, List.getD_cons_zero, List.getD_cons_succ, sub_neg_eq_add, e1, e2]
  rcases sg_cases s2 with h2 | h2 <;> rcases sg_cases s with h1 | h1 <;> rw [h1, h2] <;> ring
end
end

-- Module Eri
section
open Finset Real QM Numerics MeasureTheory
noncomputable section
structure Bas where
  n : ℕ
  (np no : ℕ → ℕ)
  ea : ℕ → ℕ → ℝ
  iz : ℕ → ℕ → ℕ
  (zb zc : ℕ → ℝ)
  C : ℕ → ℕ → ℕ → ℝ
  (ot ob oa : ℕ → ℕ)
  J : ℕ
  (co ga : ℕ → ℝ)
  nQ : ℕ
  jb : ℕ → ℕ → ℕ
  job : ℕ → ℕ → ℕ → ℕ → ℕ → ℕ
  (own off : ℕ → ℕ → ℕ)
  rd : ℕ → ℕ → ℕ → ℕ → ℕ → ℕ
  rk : ℕ → ℕ → ℕ
  ra : ℕ → ℕ → ℕ → ℝ
  zd : ℕ → ℕ → ℕ
  zi : ℕ → ℕ → ℕ → ℕ
lemma sg_congr {a b : ℕ} (h : a % 2 = b % 2) : sg a = sg b := by
  rw [sg_eq, sg_eq, neg_one_pow_eq_pow_mod_two, h, ← neg_one_pow_eq_pow_mod_two]
lemma sg_par (a b : ℕ) : 1 + sg a * sg b = if a % 2 = b % 2 then 2 else 0 := by
  rw [← sg_add]; split_ifs with h
  --> h : a % 2 = b % 2  ⊢ 1 + sg (a + b) = 2
  · rw [sg_congr (b := 0) (by omega)]; /-> ⊢ 1 + sg 0 = 2 -/ norm_num
  --> h : ¬a % 2 = b % 2  ⊢ 1 + sg (a + b) = 0
  · rw [sg_congr (b := 1) (by omega)]; /-> ⊢ 1 + sg 1 = 0 -/ norm_num
lemma ang_ne {t m u n : ℕ} (h : m ≠ n) : ang t m u n = 0 := by simp [ang, h]
lemma ang_two {t u : ℕ} (ht : t < 2) (hu : u < 2) (m n : ℕ) : ang t m u n = if t = u ∧ m = n ∧ (t = 0 ∨ m ≠ 0) then ang 0 m 0 m else 0 := by
  by_cases h : m = n
  --> h : m = n
  · subst h; /-> ⊢ ang t m u m = if t = u ∧ m = m ∧ (t = 0 ∨ m ≠ 0) then ang 0 m 0 m else 0 -/ by_cases h0 : m = 0 <;> interval_cases t <;> interval_cases u <;> simp [ang, cs, h0] <;> norm_num
  --> h : ¬m = n
  · simp [ang, h]
lemma lc_lc {v : Space → ℝ} (hv : Weight v) (n1 n2 c1 c2) {u1 u2 : ℕ → Space → ℝ} (h1 : ∀ i, Trial (u1 i)) (h2 : ∀ i, Trial (u2 i)) :
    ∫ x, v x * (lc n1 c1 u1 x * lc n2 c2 u2 x) = ∑ i ∈ range n1, c1 i * ∑ j ∈ range n2, c2 j * ∫ x, v x * (u1 i x * u2 j x) := by
  have := integral_sum_mul_sum (μ := volume) (u := fun i x => v x * u1 i x) (w := u2) (range n1) (range n2) c1 c2 fun i _ j _ => by
    --> i : ℕ;  x✝¹ : i ∈ range n1;  j : ℕ;  x✝ : j ∈ range n2
    --> ⊢ Integrable (fun x => v x * u1 i x * u2 j x) volume
    have := h1 i; have := h2 j; simp only [mul_assoc]; /-> this✝ : Trial (u1 i);  this : Trial (u2 j)  ⊢ Integrable (fun x => v x * (u1 i x * u2 j x)) volume -/ fun_prop
  --> this : ∫ (x : Space), (∑ i ∈ range n1, c1 i * (v x * u1 i x)) * ∑ j ∈ range n2, c2 j * u2 j x = ∑ i ∈ range n1, ∑ j ∈ range n2, (c1 i * ∫ (x : Space), v x * u1 i x * u2 j x) * c2 j
  simp only [mul_left_comm _ (v _), ← mul_sum, mul_assoc] at this
  --> this : ∫ (x : Space), v x * ((∑ i ∈ range n1, c1 i * u1 i x) * ∑ j ∈ range n2, c2 j * u2 j x) = ∑ x ∈ range n1, c1 x * ∑ i ∈ range n2, (∫ (x_1 : Space), v x_1 * (u1 x x_1 * u2 i x_1)) * c2 i
  simp only [lc, this, mul_comm (c2 _) (integral _ _)]
lemma lc_lc1 (n1 n2 c1 c2) {u1 u2 : ℕ → Space → ℝ} (h1 : ∀ i, Trial (u1 i)) (h2 : ∀ i, Trial (u2 i)) :
    ∫ x, lc n1 c1 u1 x * lc n2 c2 u2 x = ∑ i ∈ range n1, c1 i * ∑ j ∈ range n2, c2 j * ∫ x, u1 i x * u2 j x := by
  simpa using lc_lc (v := fun _ => 1) (by fun_prop) n1 n2 c1 c2 h1 h2
namespace Bas
variable (D : Bas)
def prim (t b i : ℕ) : Space → ℝ := Pr t (b/2) 0 (pz (D.ea b i)) 0 (pz (D.zb (D.iz b i))) (D.zc (D.iz b i)) b
@[fun_prop] lemma trial_prim (t b i) : Trial (D.prim t b i) := trial_Pr (pz_pos _) (pz_pos _) ..
def rad (t b a : ℕ) : Space → ℝ := lc (D.np b) (D.C b a) (D.prim t b)
@[fun_prop] lemma trial_rad (t b a) : Trial (D.rad t b a) := trial_lc _ _ (D.trial_prim t b)
def orb (p : ℕ) : Space → ℝ := D.rad (D.ot p) (D.ob p) (D.oa p)
@[fun_prop] lemma trial_orb (p) : Trial (D.orb p) := D.trial_rad ..
def S (b i j : ℕ) : ℝ := sprim b (D.ea b i) (D.zb (D.iz b i)) (D.zc (D.iz b i)) (D.ea b j) (D.zb (D.iz b j)) (D.zc (D.iz b j))
def Listed : Prop := ∀ p < D.n, D.ob p < 8 ∧ D.oa p < D.no (D.ob p) ∧ D.ot p < 2 ∧ (D.ot p = 0 ∨ 2 ≤ D.ob p) ∧
  ∀ q < p, ¬ (D.ot p = D.ot q ∧ D.ob p = D.ob q ∧ D.oa p = D.oa q)
lemma prim_ovl {t u : ℕ} (ht : t < 2) (hu : u < 2) (b c i j) (h : t = 0 ∨ 2 ≤ b) :
    ∫ x, D.prim t b i x * D.prim u c j x = if t = u ∧ b = c then D.S b i j else 0 := by
  unfold prim; rw [Pr_ovl (pz_pos _) (pz_pos _) (pz_pos _) (pz_pos _), ang_two ht hu, sg_par]
  --> ⊢ ((if t = u ∧ b / 2 = c / 2 ∧ (t = 0 ∨ b / 2 ≠ 0) then ang 0 (b / 2) 0 (b / 2) else 0) * if b % 2 = c % 2 then 2 else 0) * (pl (b / 2 + 0 + 0) (pz (D.ea b i) + pz (D.ea c j)) * zsym 0 (pz (D.zb (D.iz b i))) (D.zc (D.iz b i)) 0 (pz (D.zb (D.iz c j))) (D.zc (D.iz c j)) b 0 0 / 2) = …
  by_cases e : t = u ∧ b = c
  --> e : t = u ∧ b = c
  · rw [if_pos (by omega), if_pos (by omega), if_pos e, ← e.2]; simp only [S, sprim, add_zero]; /-> ⊢ ang 0 (b / 2) 0 (b / 2) * 2 * (pl (b / 2) (pz (D.ea b i) + pz (D.ea b j)) * zsym 0 (pz (D.zb (D.iz b i))) (D.zc (D.iz b i)) 0 (pz (D.zb (D.iz b j))) (D.zc (D.iz b j)) b 0 0 / 2) = ang 0 (b / 2) 0 (b / 2) * (pl (b / 2) (pz (D.ea b i) + pz (D.ea b j)) * zsym 0 (pz (D.zb (D.iz b i))) (D.zc (D.iz b i)) 0 (pz (D.zb (D.iz b j))) (D.zc (D.iz b j)) b 0 0) -/ ring
  --> e : ¬(t = u ∧ b = c)
  · rw [if_neg e]; /-> ⊢ ((if t = u ∧ b / 2 = c / 2 ∧ (t = 0 ∨ b / 2 ≠ 0) then ang 0 (b / 2) 0 (b / 2) else 0) * if b % 2 = c % 2 then 2 else 0) * (pl (b / 2 + 0 + 0) (pz (D.ea b i) + pz (D.ea c j)) * zsym 0 (pz (D.zb (D.iz b i))) (D.zc (D.iz b i)) 0 (pz (D.zb (D.iz c j))) (D.zc (D.iz c j)) b 0 0 / 2) = 0 -/ split_ifs <;> first | omega | simp
theorem orbitals (hL : D.Listed) (C0 W : ℕ → ℕ → ℕ → ℝ)
    (hW : ∀ b i j, i < D.no b → W b i j = ∑ p ∈ range (D.np b), C0 b j p * ∑ q ∈ range (D.np b), D.S b p q * C0 b i q - ∑ k ∈ range i, W b k j * W b k i / W b k k)
    (hU : ∀ b i p, D.C b i p = (C0 b i p - ∑ k ∈ range i, W b k i / √(W b k k) * D.C b k p) / √(W b i i))
    (pos : ∀ b < 8, ∀ i < D.no b, 0 < W b i i) : Orbitals D.n D.orb := by
  refine ⟨fun i _ => D.trial_orb i, fun p hp q hq => ?_⟩
  --> p : ℕ;  hp : p < D.n;  q : ℕ;  hq : q < D.n
  --> ⊢ ∫ (y : Space), D.orb p y * D.orb q y = if p = q then 1 else 0
  obtain ⟨p1, p2, p3, p4, p5⟩ := hL p hp
  --> p1 : D.ob p < 8;  p2 : D.oa p < D.no (D.ob p);  p3 : D.ot p < 2;  p4 : D.ot p = 0 ∨ 2 ≤ D.ob p
  --> p5 : ∀ q < p, ¬(D.ot p = D.ot q ∧ D.ob p = D.ob q ∧ D.oa p = D.oa q)
  obtain ⟨q1, q2, q3, q4, q5⟩ := hL q hq
  --> q1 : D.ob q < 8;  q2 : D.oa q < D.no (D.ob q);  q3 : D.ot q < 2;  q4 : D.ot q = 0 ∨ 2 ≤ D.ob q
  --> q5 : ∀ q_1 < q, ¬(D.ot q = D.ot q_1 ∧ D.ob q = D.ob q_1 ∧ D.oa q = D.oa q_1)
  by_cases e : D.ot p = D.ot q ∧ D.ob p = D.ob q
  --> e : D.ot p = D.ot q ∧ D.ob p = D.ob q
  · have := (orbitals_of_gramSchmidt (n := D.no (D.ob p)) (M := D.np (D.ob p)) (U := D.C (D.ob p)) (fun i _ => D.trial_prim (D.ot p) (D.ob p) i) (D.S (D.ob p)) (C0 (D.ob p)) (W (D.ob p))
      (fun i _ j _ => by rw [D.prim_ovl p3 p3 _ _ _ _ p4]; simp) (fun j hj i hi => hW _ _ _ (by omega)) (hU _) (pos _ p1)).overlap _ p2 (D.oa q) (e.2 ▸ q2)
    --> this : ∫ (y : Space), combine (D.np (D.ob p)) (D.prim (D.ot p) (D.ob p)) (D.C (D.ob p)) (D.oa p) y * combine (D.np (D.ob p)) (D.prim (D.ot p) (D.ob p)) (D.C (D.ob p)) (D.oa q) y = if D.oa p = D.oa q then 1 else 0
    have e2 : D.oa p = D.oa q ↔ p = q := ⟨fun h => by have := p5 q; have := q5 p; omega, fun h => by rw [h]⟩
    simp only [e2] at this
    --> this : … = if p = q then 1 else 0
    rw [← this]; simp only [orb, ← e.1, ← e.2]; /-> ⊢ ∫ (y : Space), D.rad (D.ot p) (D.ob p) (D.oa p) y * D.rad (D.ot p) (D.ob p) (D.oa q) y = ∫ (y : Space), combine (D.np (D.ob p)) (D.prim (D.ot p) (D.ob p)) (D.C (D.ob p)) (D.oa p) y * combine (D.np (D.ob p)) (D.prim (D.ot p) (D.ob p)) (D.C (D.ob p)) (D.oa q) y -/ rfl
  --> e : ¬(D.ot p = D.ot q ∧ D.ob p = D.ob q)
  · rw [if_neg (by rintro rfl; simp at e)]; unfold orb rad
    --> ⊢ ∫ (y : Space), lc (D.np (D.ob p)) (D.C (D.ob p) (D.oa p)) (D.prim (D.ot p) (D.ob p)) y * lc (D.np (D.ob q)) (D.C (D.ob q) (D.oa q)) (D.prim (D.ot q) (D.ob q)) y = 0
    rw [lc_lc1 _ _ _ _ (D.trial_prim _ _) (D.trial_prim _ _)]; simp only [D.prim_ovl p3 q3 _ _ _ _ p4, if_neg e]; /-> ⊢ ∑ x ∈ range (D.np (D.ob p)), D.C (D.ob p) (D.oa p) x * ∑ x ∈ range (D.np (D.ob q)), D.C (D.ob q) (D.oa q) x * 0 = 0 -/ simp
def dim (q s : ℕ) : ℕ := if s < 4 then D.no (D.jb q s) else D.np (D.jb q (s-4))
def sz (s q : ℕ) : ℕ := D.dim q s * D.dim q (s+1) * D.dim q (s+2) * D.dim q (s+3)
def ix (s q i j k : ℕ) : ℕ := 4096 * D.off s q + ((i * D.dim q (s+1) + j) * D.dim q (s+2) + k) * D.dim q (s+3)
def zid (b i : ℕ) : ℕ := 2 * D.iz b i + b % 2
def zu (b c i j : ℕ) : ℕ := D.zd (D.zid b i) (D.zid c j)
structure OK : Prop where
  listed : D.Listed
  ga : ∀ j < D.J, 0 ≤ D.ga j
  own : ∀ s < 5, ∀ q < D.nQ, ∀ c < D.sz s q / 4096 + 1, D.own s (D.off s q + c) = q
  desc : ∀ b < 8, ∀ c < 8, ∀ i < D.np b, ∀ j < D.np c, (∀ e < 2, D.rk (mm e (b/2) (c/2)) (D.rd (mm e (b/2) (c/2)) b c i j) = kk (mm e (b/2) (c/2)) (b/2) (c/2) ∧
    D.ra (mm e (b/2) (c/2)) (D.rd (mm e (b/2) (c/2)) b c i j) 0 + D.ra (mm e (b/2) (c/2)) (D.rd (mm e (b/2) (c/2)) b c i j) 1 = pz (D.ea b i) + pz (D.ea c j)) ∧
    ((D.zi ((b+c)%2) (D.zu b c i j) 0 = D.zid b i ∧ D.zi ((b+c)%2) (D.zu b c i j) 1 = D.zid c j) ∨ (D.zi ((b+c)%2) (D.zu b c i j) 1 = D.zid b i ∧ D.zi ((b+c)%2) (D.zu b c i j) 0 = D.zid c j))
  job : ∀ b1 < 8, ∀ b2 < 8, ∀ b3 < 8, ∀ b4 < 8, ∀ e < 2, ∀ f < 2, ¬ (b2 ≤ b1 ∧ b4 ≤ b3 ∧ 8*b3+b4 ≤ 8*b1+b2 ∧ (b1+b2)%2 = (b3+b4)%2 ∧ mm e (b1/2) (b2/2) = mm f (b3/2) (b4/2)) ∨
    (D.job b1 b2 b3 b4 e < D.nQ ∧ D.jb (D.job b1 b2 b3 b4 e) 0 = b1 ∧ D.jb (D.job b1 b2 b3 b4 e) 1 = b2 ∧ D.jb (D.job b1 b2 b3 b4 e) 2 = b3 ∧ D.jb (D.job b1 b2 b3 b4 e) 3 = b4 ∧ D.jb (D.job b1 b2 b3 b4 e) 4 = mm e (b1/2) (b2/2))
def zp (c u : ℕ) : ℝ := pz (D.zb (D.zi c u 0 / 2)) + pz (D.zb (D.zi c u 1 / 2))
def zk (c u x : ℕ) : ℝ := sg (x * D.zi c u 1) * gk (pz (D.zb (D.zi c u 0 / 2))) (D.zc (D.zi c u 0 / 2)) (pz (D.zb (D.zi c u 1 / 2))) (sg x * D.zc (D.zi c u 1 / 2))
def zm (c u x : ℕ) : ℝ := gm (pz (D.zb (D.zi c u 0 / 2))) (D.zc (D.zi c u 0 / 2)) (pz (D.zb (D.zi c u 1 / 2))) (sg x * D.zc (D.zi c u 1 / 2))
def Z (c u v j : ℕ) : ℝ := zpar (D.ga j) (sg c) (D.zp c u) (D.zk c u 0) (D.zm c u 0) (D.zk c u 1) (D.zm c u 1) (D.zp c v) (D.zk c v 0) (D.zm c v 0) (D.zk c v 1) (D.zm c v 1)
def R (m u v j : ℕ) : ℝ := D.co j * rr m (D.rk m u) (D.rk m v) (D.ra m u 0 + D.ra m u 1) (D.ra m v 0 + D.ra m v 1) (D.ga j)
def F4 (q i j k l : ℕ) : ℝ := ∑ g ∈ range D.J, D.R (D.jb q 4) (D.rd (D.jb q 4) (D.jb q 0) (D.jb q 1) i j) (D.rd (D.jb q 4) (D.jb q 2) (D.jb q 3) k l) g *
  D.Z ((D.jb q 0 + D.jb q 1) % 2) (D.zu (D.jb q 0) (D.jb q 1) i j) (D.zu (D.jb q 2) (D.jb q 3) k l) g
def memo (s : ℕ) (F : ℕ → ℕ → ℕ → ℕ → ℕ → ℝ) (x : ℕ) : ℝ :=
  have q := D.own s (x / 4096)
  have y := x - 4096 * D.off s q
  have y1 := y / D.dim q (s+3)
  have y2 := y1 / D.dim q (s+2)
  if y < D.sz s q then F q (y2 / D.dim q (s+1)) (y2 % D.dim q (s+1)) (y1 % D.dim q (s+2)) (y % D.dim q (s+3)) else 0
def step (s : ℕ) (T : ℕ → ℝ) : ℕ → ℝ := D.memo s fun q a i j k => ∑ l ∈ range (D.dim q (s+4)), D.C (D.jb q s) a l * T (D.ix (s+1) q i j k + l)
def T0 : ℕ → ℝ := D.step 0 (D.step 1 (D.step 2 (D.step 3 (D.memo 4 D.F4))))
def eri0 (p q r s : ℕ) : ℝ := if (D.ob p + D.ob q) % 2 = (D.ob r + D.ob s) % 2 then ∑ e ∈ range 2, ∑ f ∈ range 2,
  if mm e (D.ob p/2) (D.ob q/2) = mm f (D.ob r/2) (D.ob s/2) then
    ang (tt e (D.ot p) (D.ob p/2) (D.ot q) (D.ob q/2)) (mm e (D.ob p/2) (D.ob q/2)) (tt f (D.ot r) (D.ob r/2) (D.ot s) (D.ob s/2)) (mm f (D.ob r/2) (D.ob s/2)) / 2 *
      D.T0 (D.ix 0 (D.job (D.ob p) (D.ob q) (D.ob r) (D.ob s) e) (D.oa p) (D.oa q) (D.oa r) + D.oa s) else 0 else 0
def eri1 (p q r s : ℕ) : ℝ := if 8 * D.ob r + D.ob s ≤ 8 * D.ob p + D.ob q then D.eri0 p q r s else D.eri0 r s p q
def eri2 (p q r s : ℕ) : ℝ := if D.ob s ≤ D.ob r then D.eri1 p q r s else D.eri1 p q s r
def eri (p q r s : ℕ) : ℝ := if D.ob q ≤ D.ob p then D.eri2 p q r s else D.eri2 q p r s
def K : Space → Space → ℝ := Kg D.J D.co D.ga
variable {D}
lemma OK.bk (h : D.OK) : BK D.K := bk_Kg h.ga
lemma _root_.enc_lt {i j a b : ℕ} (hi : i < a) (hj : j < b) : i * b + j < a * b := by nlinarith
lemma _root_.enc_div (i : ℕ) {j b : ℕ} (hj : j < b) : (i * b + j) / b = i := by
  rw [mul_comm, Nat.mul_add_div (by omega), Nat.div_eq_of_lt hj, add_zero]
lemma _root_.enc_mod (i : ℕ) {j b : ℕ} (hj : j < b) : (i * b + j) % b = j := by
  rw [mul_comm, Nat.mul_add_mod, Nat.mod_eq_of_lt hj]
lemma memo_eq (h : D.OK) {s q i j k l : ℕ} (hs : s < 5) (hq : q < D.nQ) (hi : i < D.dim q s) (hj : j < D.dim q (s+1)) (hk : k < D.dim q (s+2)) (hl : l < D.dim q (s+3)) (F) :
    D.memo s F (D.ix s q i j k + l) = F q i j k l := by
  have h1 : _ < D.sz s q := enc_lt (enc_lt (enc_lt hi hj) hk) hl
  --> h1 : ((i * D.dim q (s + 1) + j) * D.dim q (s + 2) + k) * D.dim q (s + 3) + l < D.sz s q
  have h2 : D.own s ((D.ix s q i j k + l) / 4096) = q := by
    rw [ix, add_assoc, Nat.mul_add_div (by norm_num)]; /-> ⊢ D.own s (D.off s q + (((i * D.dim q (s + 1) + j) * D.dim q (s + 2) + k) * D.dim q (s + 3) + l) / 4096) = q -/ exact h.own s hs q hq _ (by omega)
  simp only [memo, h2]
  --> ⊢ (if D.ix s q i j k + l - 4096 * D.off s q < D.sz s q then F q ((D.ix s q i j k + l - 4096 * D.off s q) / D.dim q (s + 3) / D.dim q (s + 2) / D.dim q (s + 1)) ((D.ix s q i j k + l - 4096 * D.off s q) / D.dim q (s + 3) / D.dim q (s + 2) % D.dim q (s + 1)) ((D.ix s q i j k + l - 4096 * D.off s q) / D.dim q (s + 3) % D.dim q (s + 2)) ((D.ix s q i j k + l - 4096 * D.off s q) % D.dim q (s + 3)) else 0) = F q i j k l
  rw [ix, add_assoc, Nat.add_sub_cancel_left, if_pos h1, enc_div _ hl, enc_mod _ hl, enc_div _ hk, enc_mod _ hk, enc_div _ hj, enc_mod _ hj]
lemma T0_eq (h : D.OK) {q a b c d : ℕ} (hq : q < D.nQ) (ha : a < D.no (D.jb q 0)) (hb : b < D.no (D.jb q 1)) (hc : c < D.no (D.jb q 2)) (hd : d < D.no (D.jb q 3)) :
    D.T0 (D.ix 0 q a b c + d) = ∑ i ∈ range (D.np (D.jb q 0)), D.C (D.jb q 0) a i * ∑ j ∈ range (D.np (D.jb q 1)), D.C (D.jb q 1) b j *
      ∑ k ∈ range (D.np (D.jb q 2)), D.C (D.jb q 2) c k * ∑ l ∈ range (D.np (D.jb q 3)), D.C (D.jb q 3) d l * D.F4 q i j k l := by
  rw [T0, step]
  --> ⊢ D.memo 0 (fun q a i j k => ∑ l ∈ range (D.dim q (0 + 4)), D.C (D.jb q 0) a l * D.step 1 (D.step 2 (D.step 3 (D.memo 4 D.F4))) (D.ix (0 + 1) q i j k + l)) (D.ix 0 q a b c + d) = …
  refine (memo_eq (s := 0) h (by norm_num) hq ha hb hc hd _).trans (sum_congr rfl fun i hi => congrArg _ ?_)
  --> i : ℕ;  hi : i ∈ range (D.np (D.jb q 0))  ⊢ D.step 1 … (D.ix (0 + 1) q b c d + i) = …
  rw [mem_range] at hi
  --> hi : i < D.np (D.jb q 0)
  refine (memo_eq (s := 1) h (by norm_num) hq hb hc hd hi _).trans (sum_congr rfl fun j hj => congrArg _ ?_)
  --> j : ℕ;  hj : j ∈ range (D.np (D.jb q 1))
  --> ⊢ D.step 2 (D.step 3 (D.memo 4 D.F4)) (D.ix (1 + 1) q c d i + j) = …
  rw [mem_range] at hj
  --> hj : j < D.np (D.jb q 1)
  refine (memo_eq (s := 2) h (by norm_num) hq hc hd hi hj _).trans (sum_congr rfl fun k hk => congrArg _ ?_)
  --> k : ℕ;  hk : k ∈ range (D.np (D.jb q 2))  ⊢ D.step 3 (D.memo 4 D.F4) (D.ix (2 + 1) q d i j + k) = …
  rw [mem_range] at hk
  --> hk : k < D.np (D.jb q 2)
  refine (memo_eq (s := 3) h (by norm_num) hq hd hi hj hk _).trans (sum_congr rfl fun l hl => congrArg _ ?_)
  --> l : ℕ;  hl : l ∈ range (D.np (D.jb q 3))  ⊢ D.memo 4 D.F4 (D.ix (3 + 1) q i j k + l) = D.F4 q i j k l
  exact memo_eq (s := 4) h (by norm_num) hq hi hj hk (mem_range.1 hl) _
lemma zpair (h : D.OK) {b c i j : ℕ} (hb : b < 8) (hc : c < 8) (hi : i < D.np b) (hj : j < D.np c) :
    (fun z => Zs (pz (D.zb (D.iz b i))) (D.zc (D.iz b i)) b z * Zs (pz (D.zb (D.iz c j))) (D.zc (D.iz c j)) c z) =
    Z2 (sg ((b+c)%2)) (D.zp ((b+c)%2) (D.zu b c i j)) (D.zk ((b+c)%2) (D.zu b c i j) 0) (D.zm ((b+c)%2) (D.zu b c i j) 0) (D.zk ((b+c)%2) (D.zu b c i j) 1) (D.zm ((b+c)%2) (D.zu b c i j) 1) := by
  have hz := (h.desc b hb c hc i hi j hj).2
  --> hz : D.zi ((b + c) % 2) (D.zu b c i j) 0 = D.zid b i ∧ D.zi ((b + c) % 2) (D.zu b c i j) 1 = D.zid c j ∨ D.zi ((b + c) % 2) (D.zu b c i j) 1 = D.zid b i ∧ D.zi ((b + c) % 2) (D.zu b c i j) 0 = D.zid c j
  have e : ∀ b i z, Zs (pz (D.zb (D.zid b i / 2))) (D.zc (D.zid b i / 2)) (D.zid b i) z = Zs (pz (D.zb (D.iz b i))) (D.zc (D.iz b i)) b z := fun b i z => by
    --> hb : b✝ < 8;  hi : i✝ < D.np b✝
    --> hz : D.zi ((b✝ + c) % 2) (D.zu b✝ c i✝ j) 0 = D.zid b✝ i✝ ∧ D.zi ((b✝ + c) % 2) (D.zu b✝ c i✝ j) 1 = D.zid c j ∨ D.zi ((b✝ + c) % 2) (D.zu b✝ c i✝ j) 1 = D.zid b✝ i✝ ∧ D.zi ((b✝ + c) % 2) (D.zu b✝ c i✝ j) 0 = D.zid c j
    --> z : ℝ  ⊢ Zs (pz (D.zb (D.zid b i / 2))) (D.zc (D.zid b i / 2)) (D.zid b i) z = …
    rw [show D.zid b i / 2 = D.iz b i by unfold zid; omega, Zs, Zs, sg_congr (b := b) (by unfold zid; /-> ⊢ (2 * D.iz b i + b % 2) % 2 = b % 2 -/ omega)]
  rw [sg_congr (a := (b+c)%2) (b := D.zi ((b+c)%2) (D.zu b c i j) 0 + D.zi ((b+c)%2) (D.zu b c i j) 1) (by unfold zid at hz; /-> hz : D.zi ((b + c) % 2) (D.zu b c i j) 0 = 2 * D.iz b i + b % 2 ∧ D.zi ((b + c) % 2) (D.zu b c i j) 1 = 2 * D.iz c j + c % 2 ∨ D.zi ((b + c) % 2) (D.zu b c i j) 1 = 2 * D.iz b i + b % 2 ∧ D.zi ((b + c) % 2) (D.zu b c i j) 0 = 2 * D.iz c j + c % 2  ⊢ (b + c) % 2 % 2 = (D.zi ((b + c) % 2) (D.zu b c i j) 0 + D.zi ((b + c) % 2) (D.zu b c i j) 1) % 2 -/ omega)]
  --> ⊢ … = Z2 (sg (D.zi ((b + c) % 2) (D.zu b c i j) 0 + D.zi ((b + c) % 2) (D.zu b c i j) 1)) (D.zp ((b + c) % 2) (D.zu b c i j)) … … … …
  unfold zp zk zm; rw [← Zs_mul (add_pos (pz_pos _) (pz_pos _))]
  --> ⊢ … = fun z => Zs (pz (D.zb (D.zi ((b + c) % 2) (D.zu b c i j) 0 / 2))) (D.zc (D.zi ((b + c) % 2) (D.zu b c i j) 0 / 2)) (D.zi ((b + c) % 2) (D.zu b c i j) 0) z * Zs (pz (D.zb (D.zi ((b + c) % 2) (D.zu b c i j) 1 / 2))) (D.zc (D.zi ((b + c) % 2) (D.zu b c i j) 1 / 2)) (D.zi ((b + c) % 2) (D.zu b c i j) 1) z
  rcases hz with ⟨h1, h2⟩ | ⟨h1, h2⟩ <;> simp only [h1, h2, e]; /-> h1 : D.zi ((b + c) % 2) (D.zu b c i j) 1 = D.zid b i;  h2 : D.zi ((b + c) % 2) (D.zu b c i j) 0 = D.zid c j  ⊢ … = fun z => Zs (pz (D.zb (D.iz c j))) (D.zc (D.iz c j)) c z * Zs (pz (D.zb (D.iz b i))) (D.zc (D.iz b i)) b z -/ simp only [mul_comm]
lemma eri0_eq (h : D.OK) {p q r s : ℕ} (hp : p < D.n) (hq : q < D.n) (hr : r < D.n) (hs : s < D.n)
    (o1 : D.ob q ≤ D.ob p) (o2 : D.ob s ≤ D.ob r) (o3 : 8 * D.ob r + D.ob s ≤ 8 * D.ob p + D.ob q) :
    D.eri0 p q r s = Q4 D.K (D.orb p) (D.orb q) (D.orb r) (D.orb s) := by
  obtain ⟨p1, p2, -⟩ := h.listed p hp
  --> p1 : D.ob p < 8;  p2 : D.oa p < D.no (D.ob p)
  obtain ⟨q1, q2, -⟩ := h.listed q hq
  --> q1 : D.ob q < 8;  q2 : D.oa q < D.no (D.ob q)
  obtain ⟨r1, r2, -⟩ := h.listed r hr
  --> r1 : D.ob r < 8;  r2 : D.oa r < D.no (D.ob r)
  obtain ⟨s1, s2, -⟩ := h.listed s hs
  --> s1 : D.ob s < 8;  s2 : D.oa s < D.no (D.ob s)
  unfold orb rad eri0
  rw [Q4_lc h.bk _ _ _ _ _ _ _ _ (D.trial_prim _ _) (D.trial_prim _ _) (D.trial_prim _ _) (D.trial_prim _ _)]
  generalize D.ob p = b1 at *; generalize D.ob q = b2 at *; generalize D.ob r = b3 at *; generalize D.ob s = b4 at *
  --> b1 : ℕ;  p1 : b1 < 8;  p2 : D.oa p < D.no b1;  b2 : ℕ;  q1 : b2 < 8;  q2 : D.oa q < D.no b2
  --> o1 : b2 ≤ b1;  b3 : ℕ;  r1 : b3 < 8;  r2 : D.oa r < D.no b3;  b4 : ℕ;  s1 : b4 < 8
  --> s2 : D.oa s < D.no b4;  o2 : b4 ≤ b3;  o3 : 8 * b3 + b4 ≤ 8 * b1 + b2  ⊢ (long)
  have out : ∀ b (c : ℕ → ℝ) (X : ℕ → ℕ → ℕ → ℝ), ∑ i ∈ range (D.np b), c i * ∑ e ∈ range 2, ∑ f ∈ range 2, X i e f = ∑ e ∈ range 2, ∑ f ∈ range 2, ∑ i ∈ range (D.np b), c i * X i e f := by
    intros; /-> c✝ : ℕ → ℝ;  X✝ : ℕ → ℕ → ℕ → ℝ  ⊢ ∑ i ∈ range (D.np b✝), c✝ i * ∑ e ∈ range 2, ∑ f ∈ range 2, X✝ i e f = ∑ e ∈ range 2, ∑ f ∈ range 2, ∑ i ∈ range (D.np b✝), c✝ i * X✝ i e f -/ simp only [sum2, mul_add, sum_add_distrib]
  have ii : ∀ (P : Prop) [Decidable P] (X : ℕ → ℕ → ℝ), (if P then ∑ e ∈ range 2, ∑ f ∈ range 2, X e f else 0) = ∑ e ∈ range 2, ∑ f ∈ range 2, if P then X e f else 0 := by
    intros; /-> P✝ : Prop;  X✝ : ℕ → ℕ → ℝ  ⊢ (if P✝ then ∑ e ∈ range 2, ∑ f ∈ range 2, X✝ e f else 0) = ∑ e ∈ range 2, ∑ f ∈ range 2, if P✝ then X✝ e f else 0 -/ split_ifs <;> simp
  simp only [prim, Pr_Zs, K, Q4_Pl h.ga (zok_Zs (pz_pos _) _ _) (zok_Zs (pz_pos _) _ _) (zok_Zs (pz_pos _) _ _) (zok_Zs (pz_pos _) _ _) (pz_pos _) (pz_pos _) (pz_pos _) (pz_pos _), out]
  rw [ii]; refine sum_congr rfl fun e he => sum_congr rfl fun f hf => ?_
  --> e : ℕ;  he : e ∈ range 2;  f : ℕ;  hf : f ∈ range 2  ⊢ (long)
  rw [mem_range] at he hf
  --> he : e < 2;  hf : f < 2  ⊢ (long)
  have zpos : ∀ c u, 0 < D.zp c u := fun _ _ => add_pos (pz_pos _) (pz_pos _)
  have st : ∀ {w : ℝ} {n : ℕ} {c X Y : ℕ → ℝ}, (∀ i < n, w * X i = Y i) → w * ∑ i ∈ range n, c i * X i = ∑ i ∈ range n, c i * Y i := by
    intro w n c X Y H; rw [mul_sum]; /-> w : ℝ;  n : ℕ;  c X Y : ℕ → ℝ;  H : ∀ i < n, w * X i = Y i  ⊢ ∑ i ∈ range n, w * (c i * X i) = ∑ i ∈ range n, c i * Y i -/ exact sum_congr rfl fun i hi => by rw [← H i (mem_range.1 hi)]; /-> i : ℕ;  hi : i ∈ range n  ⊢ w * (c i * X i) = c i * (w * X i) -/ ring
  have s0 : ∀ {n : ℕ} {c Y : ℕ → ℝ}, (∀ i < n, 0 = Y i) → 0 = ∑ i ∈ range n, c i * Y i := by
    intro n c Y H; /-> n : ℕ;  c Y : ℕ → ℝ;  H : ∀ i < n, 0 = Y i -/ exact (sum_eq_zero fun i hi => by rw [← H i (mem_range.1 hi)]; ring).symm
  by_cases hm : mm e (b1/2) (b2/2) = mm f (b3/2) (b4/2)
  swap; /-> hm : ¬mm e (b1 / 2) (b2 / 2) = mm f (b3 / 2) (b4 / 2)  ⊢ (long) -/ · simp [hm, ang_ne hm]
  --> hm : mm e (b1 / 2) (b2 / 2) = mm f (b3 / 2) (b4 / 2)  ⊢ (long)
  rw [if_pos hm]; split_ifs with hpar
  --> hpar : (b1 + b2) % 2 = (b3 + b4) % 2  ⊢ (long)
  · obtain ⟨j, j0, j1, j2, j3, j4⟩ := (h.job b1 p1 b2 q1 b3 r1 b4 s1 e he f hf).resolve_left (not_not.2 ⟨o1, o2, o3, hpar, hm⟩)
    --> j : D.job b1 b2 b3 b4 e < D.nQ;  j0 : D.jb (D.job b1 b2 b3 b4 e) 0 = b1
    --> j1 : D.jb (D.job b1 b2 b3 b4 e) 1 = b2;  j2 : D.jb (D.job b1 b2 b3 b4 e) 2 = b3
    --> j3 : D.jb (D.job b1 b2 b3 b4 e) 3 = b4;  j4 : D.jb (D.job b1 b2 b3 b4 e) 4 = mm e (b1 / 2) (b2 / 2)
    --> ⊢ (long)
    rw [T0_eq h j (by rwa [j0]) (by rwa [j1]) (by rwa [j2]) (by rwa [j3])]
    simp only [F4, j0, j1, j2, j3, j4]
    refine st fun i hi => st fun j hj => st fun k hk => st fun l hl => ?_
    --> i : ℕ;  hi : i < D.np b1;  j : ℕ;  hj : j < D.np b2;  k : ℕ;  hk : k < D.np b3;  l : ℕ
    --> hl : l < D.np b4  ⊢ (long)
    rw [zpair h p1 q1 hi hj, zpair h r1 s1 hk hl, mul_sum, mul_sum]
    refine sum_congr rfl fun g hg => ?_
    --> g : ℕ;  hg : g ∈ range D.J  ⊢ (long)
    obtain ⟨d1, d2⟩ := (h.desc b1 p1 b2 q1 i hi j hj).1 e he
    --> d1 : D.rk (mm e (b1 / 2) (b2 / 2)) (D.rd (mm e (b1 / 2) (b2 / 2)) b1 b2 i j) = kk (mm e (b1 / 2) (b2 / 2)) (b1 / 2) (b2 / 2)
    --> d2 : D.ra (mm e (b1 / 2) (b2 / 2)) (D.rd (mm e (b1 / 2) (b2 / 2)) b1 b2 i j) 0 + D.ra (mm e (b1 / 2) (b2 / 2)) (D.rd (mm e (b1 / 2) (b2 / 2)) b1 b2 i j) 1 = pz (D.ea b1 i) + pz (D.ea b2 j)
    --> ⊢ (long)
    obtain ⟨d3, d4⟩ := (h.desc b3 r1 b4 s1 k hk l hl).1 f hf
    --> d3 : D.rk (mm f (b3 / 2) (b4 / 2)) (D.rd (mm f (b3 / 2) (b4 / 2)) b3 b4 k l) = kk (mm f (b3 / 2) (b4 / 2)) (b3 / 2) (b4 / 2)
    --> d4 : D.ra (mm f (b3 / 2) (b4 / 2)) (D.rd (mm f (b3 / 2) (b4 / 2)) b3 b4 k l) 0 + D.ra (mm f (b3 / 2) (b4 / 2)) (D.rd (mm f (b3 / 2) (b4 / 2)) b3 b4 k l) 1 = pz (D.ea b3 k) + pz (D.ea b4 l)
    --> ⊢ (long)
    rw [← hm] at d3 d4 ⊢
    --> d3 : D.rk (mm e (b1 / 2) (b2 / 2)) (D.rd (mm e (b1 / 2) (b2 / 2)) b3 b4 k l) = kk (mm e (b1 / 2) (b2 / 2)) (b3 / 2) (b4 / 2)
    --> d4 : D.ra (mm e (b1 / 2) (b2 / 2)) (D.rd (mm e (b1 / 2) (b2 / 2)) b3 b4 k l) 0 + D.ra (mm e (b1 / 2) (b2 / 2)) (D.rd (mm e (b1 / 2) (b2 / 2)) b3 b4 k l) 1 = pz (D.ea b3 k) + pz (D.ea b4 l)
    --> ⊢ (long)
    rw [EK_Z2 (zpos _ _) (zpos _ _) (h.ga g (mem_range.1 hg)), ← hpar, sg_par, if_pos rfl, R, Z, d1, d2, d3, d4]; ring
  --> hpar : ¬(b1 + b2) % 2 = (b3 + b4) % 2  ⊢ (long)
  · refine s0 fun i hi => s0 fun j hj => s0 fun k hk => s0 fun l hl => ?_
    --> i : ℕ;  hi : i < D.np b1;  j : ℕ;  hj : j < D.np b2;  k : ℕ;  hk : k < D.np b3;  l : ℕ
    --> hl : l < D.np b4  ⊢ (long)
    rw [zpair h p1 q1 hi hj, zpair h r1 s1 hk hl, ← s0 fun g hg => ?_, mul_zero]
    --> g : ℕ;  hg : g < D.J  ⊢ (long)
    rw [EK_Z2 (zpos _ _) (zpos _ _) (h.ga g hg), sg_par, if_neg (by omega), zero_mul]
theorem eri_eq (h : D.OK) {p q r s : ℕ} (hp : p < D.n) (hq : q < D.n) (hr : r < D.n) (hs : s < D.n) :
    D.eri p q r s = Q4 D.K (D.orb p) (D.orb q) (D.orb r) (D.orb s) := by
  have h1 : ∀ {p q r s}, p < D.n → q < D.n → r < D.n → s < D.n → D.ob q ≤ D.ob p → D.ob s ≤ D.ob r → D.eri1 p q r s = Q4 D.K (D.orb p) (D.orb q) (D.orb r) (D.orb s) := by
    intro p q r s hp hq hr hs o1 o2; unfold eri1; split_ifs with o
    --> hp✝ : p✝ < D.n;  hq✝ : q✝ < D.n;  hr✝ : r✝ < D.n;  hs✝ : s✝ < D.n;  o1 : D.ob q ≤ D.ob p
    --> o2 : D.ob s ≤ D.ob r;  o : 8 * D.ob r + D.ob s ≤ 8 * D.ob p + D.ob q
    --> ⊢ D.eri0 p q r s = Q4 D.K (D.orb p) (D.orb q) (D.orb r) (D.orb s)
    · exact eri0_eq h hp hq hr hs o1 o2 o
    --> hp✝ : p✝ < D.n;  hq✝ : q✝ < D.n;  hr✝ : r✝ < D.n;  hs✝ : s✝ < D.n;  o1 : D.ob q ≤ D.ob p
    --> o2 : D.ob s ≤ D.ob r;  o : ¬8 * D.ob r + D.ob s ≤ 8 * D.ob p + D.ob q
    --> ⊢ D.eri0 r s p q = Q4 D.K (D.orb p) (D.orb q) (D.orb r) (D.orb s)
    · rw [eri0_eq h hr hs hp hq o2 o1 (by omega)]; /-> ⊢ Q4 D.K (D.orb r) (D.orb s) (D.orb p) (D.orb q) = Q4 D.K (D.orb p) (D.orb q) (D.orb r) (D.orb s) -/ apply Q4_comm h.bk <;> apply trial_orb
  have h2 : ∀ {p q}, p < D.n → q < D.n → D.ob q ≤ D.ob p → D.eri2 p q r s = Q4 D.K (D.orb p) (D.orb q) (D.orb r) (D.orb s) := by
    intro p q hp hq o1; unfold eri2; split_ifs with o
    --> hp✝ : p✝ < D.n;  hq✝ : q✝ < D.n;  o1 : D.ob q ≤ D.ob p;  o : D.ob s ≤ D.ob r
    --> ⊢ D.eri1 p q r s = Q4 D.K (D.orb p) (D.orb q) (D.orb r) (D.orb s)
    · exact h1 hp hq hr hs o1 o
    --> hp✝ : p✝ < D.n;  hq✝ : q✝ < D.n;  o1 : D.ob q ≤ D.ob p;  o : ¬D.ob s ≤ D.ob r
    --> ⊢ D.eri1 p q s r = Q4 D.K (D.orb p) (D.orb q) (D.orb r) (D.orb s)
    · rw [h1 hp hq hs hr o1 (by omega), Q4_34]
  unfold eri; split_ifs with o
  --> o : D.ob q ≤ D.ob p  ⊢ D.eri2 p q r s = Q4 D.K (D.orb p) (D.orb q) (D.orb r) (D.orb s)
  · exact h2 hp hq o
  --> o : ¬D.ob q ≤ D.ob p  ⊢ D.eri2 q p r s = Q4 D.K (D.orb p) (D.orb q) (D.orb r) (D.orb s)
  · rw [h2 hq hp (by omega), Q4_12]
end Bas
end
end

-- Module PW
section
open Finset Real Numerics
noncomputable section
lemma trm_deriv (k : ℕ) (a r : ℝ) : HasDerivAt (trm k a) (k * trm (k-1) a r - 2*a*trm (k+1) a r) r := by
  have := (hasDerivAt_pow k r).fun_mul (((hasDerivAt_pow 2 r).const_mul (-a)).exp)
  refine HasDerivAt.congr_deriv this ?_
  simp only [trm]; push_cast; ring
def trmD2 (k : ℕ) (a r : ℝ) : ℝ := k*(k-1:ℕ)*trm (k-2) a r - 2*a*(2*k+1)*trm k a r + 4*a^2*trm (k+2) a r
lemma trm_deriv2 (k : ℕ) (a r : ℝ) : HasDerivAt (fun r => k * trm (k-1) a r - 2*a*trm (k+1) a r) (trmD2 k a r) r := by
  refine (((trm_deriv (k-1) a r).const_mul (k:ℝ)).fun_sub ((trm_deriv (k+1) a r).const_mul (2*a))).congr_deriv ?_
  --> ⊢ ↑k * (↑(k - 1) * trm (k - 1 - 1) a r - 2 * a * trm (k - 1 + 1) a r) - 2 * a * (↑(k + 1) * trm (k + 1 - 1) a r - 2 * a * trm (k + 1 + 1) a r) = trmD2 k a r
  cases k <;> simp [trmD2] <;> ring
lemma trm_nonneg (k : ℕ) (a : ℝ) {r : ℝ} (h : 0 ≤ r) : 0 ≤ trm k a r := by unfold trm; positivity
lemma trmD2_le (k : ℕ) {a r x y : ℝ} (ha : 0 ≤ a) (hx : 0 ≤ x) (h1 : x ≤ r) (h2 : r ≤ y) : |trmD2 k a r| ≤ trm2 k a x y := by
  have hr : 0 ≤ r := hx.trans h1
  have hy : 0 ≤ y := hr.trans h2
  have b (k : ℕ) (c : ℝ) (hc : 0 ≤ c) : 0 ≤ c * trm k a r ∧ c * trm k a r ≤ c * (y^k*exp (-a*x^2)) := by
    refine ⟨mul_nonneg hc (trm_nonneg _ _ hr), ?_⟩
    --> ⊢ c * trm k a r ≤ c * (y ^ k * rexp (-a * x ^ 2))
    simp only [trm, neg_mul]; /-> ⊢ c * (r ^ k * rexp (-(a * r ^ 2))) ≤ c * (y ^ k * rexp (-(a * x ^ 2))) -/ gcongr
  have b1 := b (k-2) (k*(k-1:ℕ)) (by positivity)
  --> b1 : 0 ≤ ↑k * ↑(k - 1) * trm (k - 2) a r ∧ ↑k * ↑(k - 1) * trm (k - 2) a r ≤ ↑k * ↑(k - 1) * (y ^ (k - 2) * rexp (-a * x ^ 2))
  have b2 := b k (2*a*(2*k+1)) (by positivity)
  --> b2 : 0 ≤ 2 * a * (2 * ↑k + 1) * trm k a r ∧ 2 * a * (2 * ↑k + 1) * trm k a r ≤ 2 * a * (2 * ↑k + 1) * (y ^ k * rexp (-a * x ^ 2))
  have b3 := b (k+2) (4*a^2) (by positivity)
  --> b3 : 0 ≤ 4 * a ^ 2 * trm (k + 2) a r ∧ 4 * a ^ 2 * trm (k + 2) a r ≤ 4 * a ^ 2 * (y ^ (k + 2) * rexp (-a * x ^ 2))
  rw [pow_add] at b3
  --> b3 : 0 ≤ 4 * a ^ 2 * trm (k + 2) a r ∧ 4 * a ^ 2 * trm (k + 2) a r ≤ 4 * a ^ 2 * (y ^ k * y ^ 2 * rexp (-a * x ^ 2))
  rw [abs_le, trmD2, trm2]; /-> ⊢ -((↑k * ↑(k - 1) * y ^ (k - 2) + (2 * a * (2 * ↑k + 1) + 4 * a ^ 2 * y ^ 2) * y ^ k) * rexp (-a * x ^ 2)) ≤ ↑k * ↑(k - 1) * trm (k - 2) a r - 2 * a * (2 * ↑k + 1) * trm k a r + 4 * a ^ 2 * trm (k + 2) a r ∧ ↑k * ↑(k - 1) * trm (k - 2) a r - 2 * a * (2 * ↑k + 1) * trm k a r + 4 * a ^ 2 * trm (k + 2) a r ≤ (↑k * ↑(k - 1) * y ^ (k - 2) + (2 * a * (2 * ↑k + 1) + 4 * a ^ 2 * y ^ 2) * y ^ k) * rexp (-a * x ^ 2) -/ constructor <;> linarith [b1.1,b1.2,b2.1,b2.2,b3.1,b3.2]
lemma cell_nonneg {F F1 F2 : ℝ → ℝ} (d1 : ∀ r, HasDerivAt F (F1 r) r) (d2 : ∀ r, HasDerivAt F1 (F2 r) r) {x y M r : ℝ}
    (hM : ∀ r ∈ Set.Icc x y, |F2 r| ≤ M) (h : M*(y-x)^2/8 ≤ min (F x) (F y)) (hr : r ∈ Set.Icc x y) : 0 ≤ F r := by
  have M0 : 0 ≤ M := (abs_nonneg _).trans (hM r hr)
  have e1 (r) : HasDerivAt (fun r => F r - M/2*(r-(x+y)/2)^2) (F1 r - M*(r-(x+y)/2)) r :=
    ((d1 r).fun_sub ((((hasDerivAt_id' r).sub_const _).fun_pow 2).const_mul (M/2))).congr_deriv (by push_cast; /-> hr : r✝ ∈ Set.Icc x y  ⊢ F1 r - M / 2 * (2 * (r - (x + y) / 2) ^ 1 * 1) = F1 r - M * (r - (x + y) / 2) -/ ring)
  have e2 (r) : HasDerivAt (fun r => F1 r - M*(r-(x+y)/2)) (F2 r - M) r :=
    ((d2 r).fun_sub (((hasDerivAt_id' r).sub_const _).const_mul M)).congr_deriv (by ring)
  have c := concaveOn_of_hasDerivWithinAt2_nonpos (convex_Icc x y) (fun r _ => (e1 r).continuousAt.continuousWithinAt)
    (fun r _ => (e1 r).hasDerivWithinAt) (fun r _ => (e2 r).hasDerivWithinAt)
    (fun r hr => by linarith [hM r (interior_subset hr), le_abs_self (F2 r)])
  --> c : ConcaveOn ℝ (Set.Icc x y) fun r => F r - M / 2 * (r - (x + y) / 2) ^ 2
  have xy := hr.1.trans hr.2
  --> xy : x ≤ y
  have := c.min_le_of_mem_Icc ⟨le_rfl, xy⟩ ⟨xy, le_rfl⟩ hr
  --> this : min (F x - M / 2 * (x - (x + y) / 2) ^ 2) (F y - M / 2 * (y - (x + y) / 2) ^ 2) ≤ F r - M / 2 * (r - (x + y) / 2) ^ 2
  rw [le_min_iff] at h
  --> h : M * (y - x) ^ 2 / 8 ≤ F x ∧ M * (y - x) ^ 2 / 8 ≤ F y
  have p : 0 ≤ M/2*(r-(x+y)/2)^2 := by positivity
  rcases min_le_iff.1 this with t | t <;> linarith [h.1,h.2]
lemma trm_tail {k : ℕ} {a R r : ℝ} (ha : 0 ≤ a) (hR : 0 < R) (hr : R ≤ r) (h : (k:ℝ) ≤ 2*a*R^2) : trm k a r ≤ trm k a R := by
  obtain ⟨t, ht, rfl⟩ : ∃ t, 0 ≤ t ∧ r = R*(t+1) := ⟨(r-R)/R, div_nonneg (by linarith) hR.le, by field_simp; /-> ⊢ r = r - R + R -/ ring⟩
  --> ⊢ trm k a (R * (t + 1)) ≤ trm k a R
  unfold trm
  --> ⊢ (R * (t + 1)) ^ k * rexp (-a * (R * (t + 1)) ^ 2) ≤ R ^ k * rexp (-a * R ^ 2)
  rw [mul_pow, mul_assoc]; gcongr
  --> ⊢ (t + 1) ^ k * rexp (-a * (R * (t + 1)) ^ 2) ≤ rexp (-a * R ^ 2)
  calc _ ≤ exp t^k * exp (-a*(R*(t+1))^2) := by gcongr; /-> ⊢ t + 1 ≤ rexp t -/ exact add_one_le_exp t
    _ ≤ _ := by
      rw [← exp_nat_mul, ← exp_add]; apply exp_le_exp.2
      --> ⊢ ↑k * t + -a * (R * (t + 1)) ^ 2 ≤ -a * R ^ 2
      have : 0 ≤ a*R^2*t^2 := by positivity
      nlinarith
def PWF (n m : ℕ) (c : ℕ → ℕ → ℝ) (k : ℕ → ℕ → ℕ) (a : ℕ → ℕ → ℝ) (p0 p1 p2 r : ℝ) : ℝ :=
  pol2 p0 p1 p2 r + ∑ i ∈ range n, ∑ j ∈ range m, c i j * trm (k i j) (a i j) r
theorem pw_nonneg {n m N : ℕ} (c : ℕ → ℕ → ℝ) (k : ℕ → ℕ → ℕ) (a : ℕ → ℕ → ℝ) (p0 : ℝ) {p1 p2 : ℝ} (x : ℕ → ℝ)
    (h : (∀ u < N, x u < x (u+1) ∧ (2*p2 + ∑ i ∈ range n, ∑ j ∈ range m, |c i j| * trm2 (k i j) (a i j) (x u) (x (u+1))) * (x (u+1) - x u)^2/8 ≤
      min (PWF n m c k a p0 p1 p2 (x u)) (PWF n m c k a p0 p1 p2 (x (u+1)))) ∧
      (∀ i < n, ∀ j < m, 0 ≤ a i j ∧ ((k i j:ℝ) ≤ 2*a i j*x N^2 ∨ 0 ≤ c i j)) ∧ 0 ≤ p2 ∧ 0 ≤ p1+2*p2*x N ∧
      0 ≤ PWF n m (fun i j => min (c i j) 0) k a p0 p1 p2 (x N)) (x0 : x 0 = 0 ∧ 0 < N) {r : ℝ} (hr : 0 ≤ r) :
    0 ≤ p0 + p1*r + p2*r^2 + ∑ i ∈ range n, ∑ j ∈ range m, c i j * trm (k i j) (a i j) r := by
  obtain ⟨h1,h2,h3,h4,h5⟩ := h
  --> h1 : ∀ u < N, x u < x (u + 1) ∧ (2 * p2 + ∑ i ∈ range n, ∑ j ∈ range m, |c i j| * trm2 (k i j) (a i j) (x u) (x (u + 1))) * (x (u + 1) - x u) ^ 2 / 8 ≤ min (PWF n m c k a p0 p1 p2 (x u)) (PWF n m c k a p0 p1 p2 (x (u + 1)))
  --> h2 : ∀ i < n, ∀ j < m, 0 ≤ a i j ∧ (↑(k i j) ≤ 2 * a i j * x N ^ 2 ∨ 0 ≤ c i j);  h3 : 0 ≤ p2
  --> h4 : 0 ≤ p1 + 2 * p2 * x N;  h5 : 0 ≤ PWF n m (fun i j => min (c i j) 0) k a p0 p1 p2 (x N)
  have xn : ∀ u ≤ N, 0 ≤ x u := by
    intro u; induction u with
    --> ⊢ 0 ≤ N → 0 ≤ x 0
    | zero => simp [x0.1]
    --> u : ℕ;  ih : u ≤ N → 0 ≤ x u  ⊢ u + 1 ≤ N → 0 ≤ x (u + 1)
    | succ u ih => exact fun h => (ih (by omega)).trans (h1 u h).1.le
  have cells : ∀ u ≤ N, r < x u → 0 ≤ PWF n m c k a p0 p1 p2 r := by
    intro u; induction u with
    --> ⊢ 0 ≤ N → r < x 0 → 0 ≤ PWF n m c k a p0 p1 p2 r
    | zero => intro _ h; /-> a✝ : 0 ≤ N;  h : r < x 0 -/ linarith [x0.1]
    | succ u ih =>
      --> u : ℕ;  ih : u ≤ N → r < x u → 0 ≤ PWF n m c k a p0 p1 p2 r
      --> ⊢ u + 1 ≤ N → r < x (u + 1) → 0 ≤ PWF n m c k a p0 p1 p2 r
      intro hu h
      --> hu : u + 1 ≤ N;  h : r < x (u + 1)
      rcases lt_or_ge r (x u) with l | l
      --> l : r < x u
      · exact ih (by omega) l
      --> l : x u ≤ r
      refine cell_nonneg (F := PWF n m c k a p0 p1 p2) (F1 := fun r => p1+2*p2*r + ∑ i ∈ range n, ∑ j ∈ range m, c i j * (k i j * trm (k i j-1) (a i j) r - 2*a i j*trm (k i j+1) (a i j) r))
        (F2 := fun r => 2*p2 + ∑ i ∈ range n, ∑ j ∈ range m, c i j * trmD2 (k i j) (a i j) r) (fun r => ?_) (fun r => ?_) (fun r hr => ?_) (h1 u hu).2 ⟨l, h.le⟩
      --> hr : 0 ≤ r✝;  ih : u ≤ N → r✝ < x u → 0 ≤ PWF n m c k a p0 p1 p2 r✝;  h : r✝ < x (u + 1)
      --> l : x u ≤ r✝
      --> ⊢ HasDerivAt (PWF n m c k a p0 p1 p2) (p1 + 2 * p2 * r + ∑ i ∈ range n, ∑ j ∈ range m, c i j * (↑(k i j) * trm (k i j - 1) (a i j) r - 2 * a i j * trm (k i j + 1) (a i j) r)) r
      · refine HasDerivAt.fun_add ?_ (.fun_sum fun i _ => .fun_sum fun j _ => (trm_deriv _ _ _).const_mul _)
        --> ⊢ HasDerivAt (pol2 p0 p1 p2) (p1 + 2 * p2 * r) r
        exact ((((hasDerivAt_id' r).const_mul p1).const_add p0).fun_add ((hasDerivAt_pow 2 r).const_mul p2)).congr_deriv (by push_cast; /-> ⊢ p1 * 1 + p2 * (2 * r ^ 1) = p1 + 2 * p2 * r -/ ring)
      --> hr : 0 ≤ r✝;  ih : u ≤ N → r✝ < x u → 0 ≤ PWF n m c k a p0 p1 p2 r✝;  h : r✝ < x (u + 1)
      --> l : x u ≤ r✝
      --> ⊢ HasDerivAt (fun r => p1 + 2 * p2 * r + ∑ i ∈ range n, ∑ j ∈ range m, c i j * (↑(k i j) * trm (k i j - 1) (a i j) r - 2 * a i j * trm (k i j + 1) (a i j) r)) (2 * p2 + ∑ i ∈ range n, ∑ j ∈ range m, c i j * trmD2 (k i j) (a i j) r) r
      · refine HasDerivAt.fun_add ?_ (.fun_sum fun i _ => .fun_sum fun j _ => (trm_deriv2 _ _ _).const_mul _)
        --> ⊢ HasDerivAt (fun r => p1 + 2 * p2 * r) (2 * p2) r
        exact (((hasDerivAt_id' r).const_mul (2*p2)).const_add p1).congr_deriv (by ring)
      --> hr✝ : 0 ≤ r✝;  ih : u ≤ N → r✝ < x u → 0 ≤ PWF n m c k a p0 p1 p2 r✝;  h : r✝ < x (u + 1)
      --> l : x u ≤ r✝;  hr : r ∈ Set.Icc (x u) (x (u + 1))
      --> ⊢ |2 * p2 + ∑ i ∈ range n, ∑ j ∈ range m, c i j * trmD2 (k i j) (a i j) r| ≤ 2 * p2 + ∑ i ∈ range n, ∑ j ∈ range m, |c i j| * trm2 (k i j) (a i j) (x u) (x (u + 1))
      · refine (abs_add_le _ _).trans (add_le_add (abs_of_nonneg (by positivity)).le ?_)
        --> ⊢ |∑ i ∈ range n, ∑ j ∈ range m, c i j * trmD2 (k i j) (a i j) r| ≤ ∑ i ∈ range n, ∑ j ∈ range m, |c i j| * trm2 (k i j) (a i j) (x u) (x (u + 1))
        refine (abs_sum_le_sum_abs _ _).trans (sum_le_sum fun i hi => (abs_sum_le_sum_abs _ _).trans (sum_le_sum fun j hj => ?_))
        --> i : ℕ;  hi : i ∈ range n;  j : ℕ;  hj : j ∈ range m
        --> ⊢ |c i j * trmD2 (k i j) (a i j) r| ≤ |c i j| * trm2 (k i j) (a i j) (x u) (x (u + 1))
        rw [abs_mul]; gcongr
        --> ⊢ |trmD2 (k i j) (a i j) r| ≤ trm2 (k i j) (a i j) (x u) (x (u + 1))
        exact trmD2_le _ (h2 i (mem_range.1 hi) j (mem_range.1 hj)).1 (xn u (by omega)) hr.1 hr.2
  rcases lt_or_ge r (x N) with l | l
  --> l : r < x N
  · exact cells N le_rfl l
  --> l : x N ≤ r
  have R0 : 0 < x N := by
    obtain ⟨u, rfl⟩ := Nat.exists_eq_succ_of_ne_zero x0.2.ne'
    --> u : ℕ;  x0 : x 0 = 0 ∧ 0 < u.succ
    --> h1 : ∀ u_1 < u.succ, x u_1 < x (u_1 + 1) ∧ (2 * p2 + ∑ i ∈ range n, ∑ j ∈ range m, |c i j| * trm2 (k i j) (a i j) (x u_1) (x (u_1 + 1))) * (x (u_1 + 1) - x u_1) ^ 2 / 8 ≤ min (PWF n m c k a p0 p1 p2 (x u_1)) (PWF n m c k a p0 p1 p2 (x (u_1 + 1)))
    --> h2 : ∀ i < n, ∀ j < m, 0 ≤ a i j ∧ (↑(k i j) ≤ 2 * a i j * x u.succ ^ 2 ∨ 0 ≤ c i j)
    --> h4 : 0 ≤ p1 + 2 * p2 * x u.succ;  h5 : 0 ≤ PWF n m (fun i j => min (c i j) 0) k a p0 p1 p2 (x u.succ)
    --> xn : ∀ u_1 ≤ u.succ, 0 ≤ x u_1;  cells : ∀ u_1 ≤ u.succ, r < x u_1 → 0 ≤ PWF n m c k a p0 p1 p2 r
    --> l : x u.succ ≤ r  ⊢ 0 < x u.succ
    exact (xn u (by omega)).trans_lt (h1 u (by omega)).1
  refine h5.trans (add_le_add ?_ (sum_le_sum fun i hi => sum_le_sum fun j hj => ?_))
  --> ⊢ pol2 p0 p1 p2 (x N) ≤ p0 + p1 * r + p2 * r ^ 2
  · unfold pol2; /-> ⊢ p0 + p1 * x N + p2 * x N ^ 2 ≤ p0 + p1 * r + p2 * r ^ 2 -/ nlinarith [mul_nonneg h4 (sub_nonneg.2 l), mul_nonneg h3 (sq_nonneg (r-x N))]
  --> i : ℕ;  hi : i ∈ range n;  j : ℕ;  hj : j ∈ range m
  --> ⊢ (fun i j => min (c i j) 0) i j * trm (k i j) (a i j) (x N) ≤ c i j * trm (k i j) (a i j) r
  obtain ⟨a0, t⟩ := h2 i (mem_range.1 hi) j (mem_range.1 hj)
  --> a0 : 0 ≤ a i j;  t : ↑(k i j) ≤ 2 * a i j * x N ^ 2 ∨ 0 ≤ c i j
  dsimp only
  --> ⊢ min (c i j) 0 * trm (k i j) (a i j) (x N) ≤ c i j * trm (k i j) (a i j) r
  rcases le_or_gt 0 (c i j) with p | p
  --> p : 0 ≤ c i j
  · rw [min_eq_right p, zero_mul]; /-> ⊢ 0 ≤ c i j * trm (k i j) (a i j) r -/ exact mul_nonneg p (trm_nonneg _ _ hr)
  --> p : c i j < 0
  · rw [min_eq_left p.le]; /-> ⊢ c i j * trm (k i j) (a i j) (x N) ≤ c i j * trm (k i j) (a i j) r -/ exact mul_le_mul_of_nonpos_left (trm_tail a0 R0 l (t.resolve_right p.not_ge)) p.le
end
end

-- Module Mol
section
open Finset Real QM Numerics MeasureTheory
noncomputable section
def Vn (x : Space) : ℝ := ∑ A ∈ range 2, nucq A * (1 / ‖x - zpt (nucz A)‖ + 1 / ‖x - zpt (-nucz A)‖)
lemma zpt_dist (a b : ℝ) : ‖zpt a - zpt b‖ = |a - b| := by
  simp [zpt, EuclideanSpace.norm_eq, Fin.sum_univ_three, sqrt_sq_eq_abs]
lemma nuclei_eq : nuclei = [(5, zpt (-1.717)), (5, zpt 1.717), (1, zpt 3.988), (1, zpt (-3.988))] := rfl
lemma enuc_eq : nuclearRepulsion nuclei = enuc := by
  simp only [nuclei_eq, nuclearRepulsion, List.map, List.sum_cons, List.sum_nil, zpt_dist, enuc]
  --> ⊢ 5 * 5 / |-1.717 - 1.717| + (5 * 1 / |-1.717 - 3.988| + (5 * 1 / |-1.717 - -3.988| + 0)) + (5 * 1 / |1.717 - 3.988| + (5 * 1 / |1.717 - -3.988| + 0) + (1 * 1 / |3.988 - -3.988| + 0 + (0 + 0))) = 25 / 3.434 + 1 / 7.976 + 10 / 2.271 + 10 / 5.705
  norm_num [abs_of_neg, abs_of_pos]
lemma pot_eq (x : Config 10) : (molecule 10 6 nuclei).potential x = enuc - ∑ i, Vn (x i) + ∑ i, ∑ j ∈ Iio i, 1 / ‖x i - x j‖ := by
  have : ∀ y : Space, (nuclei.map fun n => n.1 / ‖y - n.2‖).sum = Vn y := fun y => by
    --> y : Space  ⊢ (List.map (fun n => n.1 / ‖y - n.2‖) nuclei).sum = Vn y
    have q0 : nucq 0 = 5 := by norm_num [nucq]
    have q1 : nucq 1 = 1 := by norm_num [nucq]
    simp [nuclei_eq, Vn, sum_range_succ, q0, q1, nucz]; /-> ⊢ 5 / ‖y - zpt (-1.717)‖ + (5 / ‖y - zpt 1.717‖ + (‖y - zpt 3.988‖⁻¹ + ‖y - zpt (-3.988)‖⁻¹)) = 5 * (‖y - zpt 1.717‖⁻¹ + ‖y - zpt (-1.717)‖⁻¹) + (‖y - zpt 3.988‖⁻¹ + ‖y - zpt (-3.988)‖⁻¹) -/ ring
  simp only [molecule, coulomb, enuc_eq, this, sum_sub_distrib]; /-> ⊢ ∑ x_1, ∑ j < x_1, 1 / ‖x x_1 - x j‖ - ∑ x_1, Vn (x x_1) + enuc = enuc - ∑ x_1, Vn (x x_1) + ∑ x_1, ∑ j < x_1, 1 / ‖x x_1 - x j‖ -/ ring
lemma nucq_pos (A) : 0 < nucq A := by unfold nucq; /-> ⊢ 0 < if A = 0 then 5.0 else 1.0 -/ split_ifs <;> norm_num
def Vg (n : ℕ) (g : ℕ → ℝ) (V : ℕ → ℕ → ℝ) (x : Space) : ℝ := ∑ j ∈ range n, ∑ A ∈ range 2, V j A * Gss (g j) (nucz A) x
lemma tempered_Vg {n} {g : ℕ → ℝ} (hg : ∀ j, 0 ≤ g j) (V) : Tempered (Vg n g V) := by
  have := fun j z => tempered_Gss (hg j) z
  --> this : ∀ (j : ℕ) (z : ℝ), Tempered (Gss (g j) z)
  unfold Vg; /-> ⊢ Tempered fun x => ∑ j ∈ range n, ∑ A ∈ range 2, V j A * Gss (g j) (nucz A) x -/ fun_prop
lemma int_Vg {n} {g : ℕ → ℝ} (hg : ∀ j, 0 ≤ g j) (V) {f h : Space → ℝ} (hf : Trial f) (hh : Trial h) :
    ∫ x, Vg n g V x * (f x * h x) = ∑ j ∈ range n, ∑ A ∈ range 2, V j A * ∫ x, Gss (g j) (nucz A) x * (f x * h x) := by
  have := fun j A => (int3 (tempered_Gss (hg j) (nucz A)) hf hh).const_mul (V j A)
  --> this : ∀ (j A : ℕ), Integrable (fun x => V j A * (Gss (g j) (nucz A) x * (f x * h x))) volume
  simp only [Vg, sum_mul, mul_assoc]
  --> ⊢ ∫ (x : Space), ∑ x_1 ∈ range n, ∑ x_2 ∈ range 2, V x_1 x_2 * (Gss (g x_1) (nucz x_2) x * (f x * h x)) = …
  rw [integral_finsetSum _ fun j _ => integrable_finsetSum _ fun A _ => this j A]
  --> ⊢ ∑ i ∈ range n, ∫ (a : Space), ∑ i_1 ∈ range 2, V i i_1 * (Gss (g i) (nucz i_1) a * (f a * h a)) = …
  refine sum_congr rfl fun j _ => ?_
  --> j : ℕ;  x✝ : j ∈ range n
  --> ⊢ ∫ (a : Space), ∑ i ∈ range 2, V j i * (Gss (g j) (nucz i) a * (f a * h a)) = …
  rw [integral_finsetSum _ fun A _ => this j A]; /-> ⊢ ∑ i ∈ range 2, ∫ (a : Space), … = … -/ simp only [integral_const_mul]
lemma Pr_V {a b a2 b2 g : ℝ} (ha : 0 < a) (hb : 0 < b) (ha2 : 0 < a2) (hb2 : 0 < b2) (hg : 0 ≤ g) {t u s : ℕ} (ht : t < 2) (hu : u < 2) (h : t = 0 ∨ 2 ≤ s) (k d l e s2 c c2 z) :
    ∫ x, Gss g z x * (Pr t (s/2) k a d b c s x * Pr u (s2/2) l a2 e b2 c2 s2 x) = if t = u ∧ s = s2 then pv s k a d b c l a2 e b2 c2 g z else 0 := by
  rw [Pr_Pr ha hb ha2 hb2 hg, ang_two ht hu, sg_par]
  --> ⊢ ((if t = u ∧ s / 2 = s2 / 2 ∧ (t = 0 ∨ s / 2 ≠ 0) then ang 0 (s / 2) 0 (s / 2) else 0) * if s % 2 = s2 % 2 then 2 else 0) * (pl (s / 2 + k + l) (a + a2 + g) * zsym d b c e b2 c2 s g z) = …
  by_cases e : t = u ∧ s = s2
  --> e : t = u ∧ s = s2
  --> ⊢ … * (pl (s / 2 + k + l) (a + a2 + g) * zsym d b c e✝ b2 c2 s g z) = if t = u ∧ s = s2 then pv s k a d b c l a2 e✝ b2 c2 g z else 0
  · rw [if_pos (by omega), if_pos (by omega), if_pos e, pv]; /-> ⊢ ang 0 (s / 2) 0 (s / 2) * 2 * … = 2 * ang 0 (s / 2) 0 (s / 2) * (pl (s / 2 + k + l) (a + a2 + g) * zsym d b c e✝ b2 c2 s g z) -/ ring
  --> e : ¬(t = u ∧ s = s2)
  --> ⊢ … * (pl (s / 2 + k + l) (a + a2 + g) * zsym d b c e✝ b2 c2 s g z) = if t = u ∧ s = s2 then pv s k a d b c l a2 e✝ b2 c2 g z else 0
  · rw [if_neg e]; /-> ⊢ ((if t = u ∧ s / 2 = s2 / 2 ∧ (t = 0 ∨ s / 2 ≠ 0) then ang 0 (s / 2) 0 (s / 2) else 0) * if s % 2 = s2 % 2 then 2 else 0) * (pl (s / 2 + k + l) (a + a2 + g) * zsym d b c e✝ b2 c2 s g z) = 0 -/ split_ifs <;> first | omega | simp
lemma Pr_S {a b a2 b2 : ℝ} (ha : 0 < a) (hb : 0 < b) (ha2 : 0 < a2) (hb2 : 0 < b2) {t u s : ℕ} (ht : t < 2) (hu : u < 2) (h : t = 0 ∨ 2 ≤ s) (k d l e s2 c c2) :
    ∫ x, Pr t (s/2) k a d b c s x * Pr u (s2/2) l a2 e b2 c2 s2 x = if t = u ∧ s = s2 then pv s k a d b c l a2 e b2 c2 0 0 / 2 else 0 := by
  have := Pr_V ha hb ha2 hb2 le_rfl ht hu h k d l e s2 c c2 0
  --> this : ∫ (x : Space), Gss 0 0 x * (Pr t (s / 2) k a d b c s x * Pr u (s2 / 2) l a2 e b2 c2 s2 x) = if t = u ∧ s = s2 then pv s k a d b c l a2 e b2 c2 0 0 else 0
  simp only [Gss_zero, integral_const_mul] at this
  --> this : 2 * ∫ (a_1 : Space), Pr t (s / 2) k a d b c s a_1 * Pr u (s2 / 2) l a2 e b2 c2 s2 a_1 = …
  split_ifs at * <;> linarith
lemma hardy_pair' {N} {ψ : Config N → ℝ} (hψ : Trial ψ) {i j} (h : i ≠ j) : ∫ x, 1 / ‖x i - x j‖^2 * ψ x ^ 2 ≤ 4 * ∫ x, gradSqOf i ψ x := by
  obtain ⟨F, hF⟩ := hψ.exists_approximates
  --> F : ℕ → Config N → ℝ;  hF : Approximates F ψ
  have g : Converges (fun n => gradSqOf i (F n)) (gradSqOf i ψ) := .sum _ fun k _ => (hF.slope (unitOf i k)).sq
  exact le_of_tendsto_of_tendsto' (hF.value.sq.integral_mul (by fun_prop)) (g.integral.const_mul 4) fun n => hardy_pair (hF.test n) h
lemma hardy_all {ψ : Config 10 → ℝ} (hψ : Trial ψ) : ∫ x, (∑ i, ∑ j ∈ Iio i, 1 / ‖x i - x j‖^2) * ψ x ^ 2 ≤ 36 * ∑ i, ∫ x, gradSqOf i ψ x := by
  simp only [sum_mul]
  --> ⊢ ∫ (x : Config 10), ∑ x_1, ∑ i < x_1, 1 / ‖x x_1 - x i‖ ^ 2 * ψ x ^ 2 ≤ …
  simp (disch := fun_prop) only [integral_finsetSum]
  --> ⊢ ∑ x, ∑ i < x, ∫ (a : Config 10), 1 / ‖a x - a i‖ ^ 2 * ψ a ^ 2 ≤ 36 * ∑ i, ∫ (x : Config 10), gradSqOf i ψ x
  rw [mul_sum]; refine sum_le_sum fun i _ => ?_
  --> i : Fin 10;  x✝ : i ∈ univ
  --> ⊢ ∑ i_1 < i, ∫ (a : Config 10), 1 / ‖a i - a i_1‖ ^ 2 * ψ a ^ 2 ≤ 36 * ∫ (x : Config 10), gradSqOf i ψ x
  refine (sum_le_sum fun j hj => hardy_pair' hψ (mem_Iio.1 hj).ne').trans ?_
  --> ⊢ ∑ i_1 < i, 4 * ∫ (x : Config 10), gradSqOf i ψ x ≤ 36 * ∫ (x : Config 10), gradSqOf i ψ x
  have : 0 ≤ ∫ x, gradSqOf i ψ x := integral_nonneg fun x => by unfold gradSqOf; /-> x : Config 10  ⊢ 0 x ≤ ∑ k, pd (unitOf i k) ψ x ^ 2 -/ positivity
  have h9 : ((i:ℕ):ℝ) ≤ 9 := by exact_mod_cast (by omega : (i:ℕ) ≤ 9)
  simp; /-> ⊢ ↑↑i * (4 * ∫ (x : Config 10), gradSqOf i ψ x) ≤ 36 * ∫ (x : Config 10), gradSqOf i ψ x -/ nlinarith
lemma sum45 (c : ℝ) : ∑ i : Fin 10, ∑ j ∈ Iio i, c = 45 * c := by
  simp [Fin.sum_univ_succ]; ring
lemma Pr_H {n} {g : ℕ → ℝ} (hg : ∀ j, 0 ≤ g j) (V) {a b a2 b2 : ℝ} (ha : 0 < a) (hb : 0 < b) (ha2 : 0 < a2) (hb2 : 0 < b2) {t u s : ℕ} (ht : t < 2) (hu : u < 2) (h : t = 0 ∨ 2 ≤ s) (k l e s2 c c2) :
    form₁ (Vg n g V) (Pr t (s/2) k a 0 b c s) (Pr u (s2/2) l a2 e b2 c2 s2) = if t = u ∧ s = s2 then
    ∑ x ∈ range 4, kinc x (s/2) k a b * (pv s (kink x k) a (kind x) b c l a2 e b2 c2 0 0 / 2) + ∑ j ∈ range n, ∑ A ∈ range 2, V j A * pv s k a 0 b c l a2 e b2 c2 (g j) (nucz A) else 0 := by
  have := tempered_Vg (n := n) hg V
  --> this : Tempered (Vg n g V)
  rw [form_Pr ha hb _ _ _ _ _ (by fun_prop) (trial_Pr ha2 hb2 ..), int_Vg hg V (trial_Pr ha hb ..) (trial_Pr ha2 hb2 ..)]
  --> ⊢ (∑ i ∈ range 4, kinc i (s / 2) k a b * ∫ (x : Space), Pr t (s / 2) (kink i k) a (kind i) b c s x * Pr u (s2 / 2) l a2 e b2 c2 s2 x) + ∑ j ∈ range n, ∑ A ∈ range 2, V j A * ∫ (x : Space), Gss (g j) (nucz A) x * (Pr t (s / 2) k a 0 b c s x * Pr u (s2 / 2) l a2 e b2 c2 s2 x) = …
  simp only [Pr_S ha hb ha2 hb2 ht hu h, Pr_V ha hb ha2 hb2 (hg _) ht hu h]
  --> ⊢ ((∑ x ∈ range 4, kinc x (s / 2) k a b * if t = u ∧ s = s2 then … / 2 else 0) + ∑ x ∈ range n, ∑ x_1 ∈ range 2, V x x_1 * if t = u ∧ s = s2 then pv s k a 0 b c l a2 e b2 c2 (g x) (nucz x_1) else 0) = if t = u ∧ s = s2 then ∑ x ∈ range 4, kinc x (s / 2) k a b * (pv s (kink x k) a (kind x) b c l a2 e b2 c2 0 0 / 2) + … else 0
  split_ifs <;> simp
end
end

-- Module Ci
section
open Finset Real QM QM.CI Numerics MeasureTheory
noncomputable section
namespace Up
structure Det (M : ℕ) (o : ℕ → ℕ) : Prop where
  lt : ∀ i < 10, o i < M
  mono : ∀ i < 10, ∀ j < i, o j < o i
variable {M : ℕ} {o : ℕ → ℕ}
lemma Det.sm (h : Det M o) {I : Finset ℕ} (hI : I ⊆ range 10) : StrictMonoOn o I := fun a _ b hb l => h.mono b (mem_range.1 (hI hb)) a l
lemma Det.sub (h : Det M o) {I : Finset ℕ} (hI : I ⊆ range 10) : I.image o ⊆ range M := image_subset_iff.2 fun i hi => mem_range.2 (h.lt i (mem_range.1 (hI hi)))
lemma Det.one (h : Det M o) {I : Finset ℕ} (hI : I ⊆ range 10) (B : ℕ → Vec →ₗ[ℝ] ℝ) :
    ∑ p ∈ range M, B p (ann p (basis (I.image o))) = ∑ i ∈ I, phase i I * B (o i) (basis ((I.erase i).image o)) := by
  have sm := h.sm hI
  --> sm : StrictMonoOn o ↑I
  rw [← sum_subset (h.sub hI) (fun p _ hp => by rw [ann_basis, if_neg hp, map_zero]), sum_image sm.injOn]
  --> ⊢ ∑ x ∈ I, (B (o x)) ((ann (o x)) (basis (image o I))) = …
  refine sum_congr rfl fun i hi => ?_
  --> i : ℕ;  hi : i ∈ I
  --> ⊢ (B (o i)) ((ann (o i)) (basis (image o I))) = phase i I * (B (o i)) (basis (image o (I.erase i)))
  rw [ann_basis, if_pos (mem_image_of_mem _ hi), map_smul, smul_eq_mul]
  --> ⊢ phase (o i) (image o I) * (B (o i)) (basis ((image o I).erase (o i))) = …
  congr 1
  --> ⊢ phase (o i) (image o I) = phase i I
  · unfold phase; rw [prod_image sm.injOn]; /-> ⊢ (∏ x ∈ I, if o x < o i then -1 else 1) = ∏ q ∈ I, if q < i then -1 else 1 -/ exact prod_congr rfl fun j hj => by simp only [sm.lt_iff_lt hj hi]
  --> ⊢ (B (o i)) (basis ((image o I).erase (o i))) = (B (o i)) (basis (image o (I.erase i)))
  · congr 2; ext p; simp only [mem_erase, mem_image]; constructor
    --> p : ℕ  ⊢ (p ≠ o i ∧ ∃ a ∈ I, o a = p) → ∃ a, (a ≠ i ∧ a ∈ I) ∧ o a = p
    · rintro ⟨a, j, hj, rfl⟩; /-> j : ℕ;  hj : j ∈ I;  a : o j ≠ o i  ⊢ ∃ a, (a ≠ i ∧ a ∈ I) ∧ o a = o j -/ exact ⟨j, ⟨fun e => a (e ▸ rfl), hj⟩, rfl⟩
    --> p : ℕ  ⊢ (∃ a, (a ≠ i ∧ a ∈ I) ∧ o a = p) → p ≠ o i ∧ ∃ a ∈ I, o a = p
    · rintro ⟨j, ⟨a, hj⟩, rfl⟩; /-> j : ℕ;  a : j ≠ i;  hj : j ∈ I  ⊢ o j ≠ o i ∧ ∃ a ∈ I, o a = o j -/ exact ⟨fun e => a (sm.injOn hj hi e), j, hj, rfl⟩
lemma phase_sg (p A) : phase p A = sg #(A.filter (· < p)) := by simp [phase, sg_eq, prod_ite]
lemma facts45 : ∀ x < 45, ((range 10).erase (cpi x)).erase (cpj x) = (range 8).image (csk x) ∧ #((range 10).filter (· < cpi x)) = cpi x ∧ #((range 10).filter (· < cpj x)) = cpj x ∧
    #(((range 10).erase (cpi x)).filter (· < cpj x)) = cpj x ∧ #(((range 10).erase (cpj x)).filter (· < cpi x)) + 1 = cpi x := by decide +kernel
lemma facts45' : ∀ x < 45, cpi x < 10 ∧ cpj x < 10 ∧ ∀ i < 8, csk x i < 10 ∧ ∀ j < i, csk x j < csk x i := by decide +kernel
lemma pairs45 (f : ℕ → ℕ → ℝ) : ∑ i ∈ range 10, ∑ j ∈ (range 10).erase i, f i j = ∑ x ∈ range 45, (f (cpi x) (cpj x) + f (cpj x) (cpi x)) := by
  rw [sum_congr rfl fun i hi => sum_erase_eq_sub (f := f i) hi]
  --> ⊢ ∑ i ∈ range 10, (∑ x ∈ range 10, f i x - f i i) = ∑ x ∈ range 45, (f (cpi x) (cpj x) + f (cpj x) (cpi x))
  simp only [sum_range_succ, sum_range_zero]; simp [cpi, cpj]; ring
lemma Det.two (h : Det M o) (B : ℕ → ℕ → Vec →ₗ[ℝ] ℝ) : ∑ p ∈ range M, ∑ r ∈ range M, B p r (ann r (ann p (basis ((range 10).image o)))) =
    ∑ x ∈ range 45, sg (cpi x + cpj x) * (B (o (cpi x)) (o (cpj x)) - B (o (cpj x)) (o (cpi x))) (basis ((range 8).image fun i => o (csk x i))) := by
  have := h.one subset_rfl fun p => ∑ r ∈ range M, B p r ∘ₗ ann r
  --> this : ∑ p ∈ range M, (∑ r ∈ range M, B p r ∘ₗ ann r) ((ann p) (basis (image o (range 10)))) = ∑ i ∈ range 10, phase i (range 10) * (∑ r ∈ range M, B (o i) r ∘ₗ ann r) (basis (image o ((range 10).erase i)))
  simp only [LinearMap.sum_apply, LinearMap.comp_apply, h.one (erase_subset _ _), mul_sum] at this
  --> this : ∑ x ∈ range M, ∑ x_1 ∈ range M, (B x x_1) ((ann x_1) ((ann x) (basis (image o (range 10))))) = ∑ x ∈ range 10, ∑ i ∈ (range 10).erase x, phase x (range 10) * (phase i ((range 10).erase x) * (B (o x) (o i)) (basis (image o (((range 10).erase x).erase i))))
  rw [this, pairs45]; refine sum_congr rfl fun x hx => ?_
  --> x : ℕ;  hx : x ∈ range 45
  --> ⊢ phase (cpi x) (range 10) * (phase (cpj x) ((range 10).erase (cpi x)) * (B (o (cpi x)) (o (cpj x))) (basis (image o (((range 10).erase (cpi x)).erase (cpj x))))) + phase (cpj x) (range 10) * (phase (cpi x) ((range 10).erase (cpj x)) * (B (o (cpj x)) (o (cpi x))) (basis (image o (((range 10).erase (cpj x)).erase (cpi x))))) = …
  obtain ⟨a, b, c, d, e⟩ := facts45 x (mem_range.1 hx)
  --> a : ((range 10).erase (cpi x)).erase (cpj x) = image (csk x) (range 8)
  --> b : #({x_1 ∈ range 10 | x_1 < cpi x}) = cpi x;  c : #({x_1 ∈ range 10 | x_1 < cpj x}) = cpj x
  --> d : #({x_1 ∈ (range 10).erase (cpi x) | x_1 < cpj x}) = cpj x
  --> e : #({x_1 ∈ (range 10).erase (cpj x) | x_1 < cpi x}) + 1 = cpi x
  have e2 := congrArg sg e
  --> e2 : sg (#({x_1 ∈ (range 10).erase (cpj x) | x_1 < cpi x}) + 1) = sg (cpi x)
  rw [erase_right_comm (a := cpj x), a, image_image]
  --> ⊢ phase (cpi x) (range 10) * (… * (B (o (cpi x)) (o (cpj x))) (basis (image (o ∘ csk x) (range 8)))) + phase (cpj x) (range 10) * (… * (B (o (cpj x)) (o (cpi x))) (basis (image (o ∘ csk x) (range 8)))) = …
  simp only [phase_sg, b, c, d, sg_add, sg_one, LinearMap.sub_apply, Function.comp_def] at e2 ⊢
  --> e2 : sg #({x_1 ∈ (range 10).erase (cpj x) | x_1 < cpi x}) * -1 = sg (cpi x)  ⊢ (long)
  rw [← e2]; ring
lemma number_basis {A} (hA : A ⊆ range M) (w) : ∑ r ∈ range M, dot M (ann r (basis A)) (ann r w) = #A * dot M (basis A) w := by
  rw [← sum_subset hA (fun p _ hp => by simp [ann_basis, hp]), ← nsmul_eq_mul, ← sum_const]
  --> ⊢ ∑ x ∈ A, ((dot M) ((ann x) (basis A))) ((ann x) w) = ∑ _x ∈ A, ((dot M) (basis A)) w
  refine sum_congr rfl fun r hr => ?_
  --> r : ℕ;  hr : r ∈ A  ⊢ ((dot M) ((ann r) (basis A))) ((ann r) w) = ((dot M) (basis A)) w
  have : phase r (A.erase r) = phase r A := prod_erase _ (by simp)
  rw [ann_basis, if_pos hr, map_smul, LinearMap.smul_apply, dot_basis ((erase_subset _ _).trans hA), dot_basis hA, ann_apply, if_neg (by simp), insert_erase hr, this, phase_sg, smul_eq_mul, ← mul_assoc, ← sg_add, sg_eq]
  --> ⊢ (-1) ^ (#({x ∈ A | x < r}) + #({x ∈ A | x < r})) * w A = w A
  simp
def anti (G : ℕ → ℕ → ℕ → ℕ → ℝ) (p r q s : ℕ) : ℝ := G p r q s - G p r s q
lemma ci_eq {nd : ℕ} {oc : ℕ → ℕ → ℕ} (c : ℕ → ℝ) (H : ∀ d < nd, Det M (oc d)) (h : ℕ → ℕ → ℝ) (g G : ℕ → ℕ → ℕ → ℕ → ℝ) (gs : ∀ p q r s, g p q r s = g r s p q)
    (hG : ∀ p r q s, G p r q s = if p % 2 = q % 2 ∧ r % 2 = s % 2 then ((if r / 2 = s / 2 then h p q else 0) + if p / 2 = q / 2 then h r s else 0) / 9 + g p q r s else 0)
    (v : Vec) (hv : v = ∑ d ∈ range nd, c d • basis ((range 10).image (oc d))) :
    element M (· % 2) 0 h g v v = ∑ e ∈ range (nd * 45), ∑ f ∈ range (nd * 45),
      if ((range 8).image fun i => oc (e/45) (csk (e%45) i)) = (range 8).image fun i => oc (f/45) (csk (f%45) i) then
      (c (e/45) * sg (cpi (e%45) + cpj (e%45))) * ((c (f/45) * sg (cpi (f%45) + cpj (f%45))) * anti G (oc (e/45) (cpi (e%45))) (oc (e/45) (cpj (e%45))) (oc (f/45) (cpi (f%45))) (oc (f/45) (cpj (f%45)))) else 0 := by
  have n9 : ∀ p w, ∑ r ∈ range M, dot M (ann r (ann p v)) (ann r w) = 9 * dot M (ann p v) w := fun p w => by
    --> p : ℕ;  w : Vec
    --> ⊢ ∑ r ∈ range M, ((dot M) ((ann r) ((ann p) v))) ((ann r) w) = 9 * ((dot M) ((ann p) v)) w
    simp only [hv, map_sum, map_smul, LinearMap.sum_apply, LinearMap.smul_apply, smul_eq_mul]
    --> ⊢ ∑ x ∈ range M, ∑ x_1 ∈ range nd, c x_1 * ((dot M) ((ann x) ((ann p) (basis (image (oc x_1) (range 10)))))) ((ann x) w) = 9 * ∑ x ∈ range nd, c x * ((dot M) ((ann p) (basis (image (oc x) (range 10))))) w
    rw [sum_comm, mul_sum]; refine sum_congr rfl fun d hd => ?_
    --> d : ℕ;  hd : d ∈ range nd
    --> ⊢ ∑ x ∈ range M, c d * ((dot M) ((ann x) ((ann p) (basis (image (oc d) (range 10)))))) ((ann x) w) = 9 * (c d * ((dot M) ((ann p) (basis (image (oc d) (range 10))))) w)
    have D := H d (mem_range.1 hd)
    --> D : Det M (oc d)
    rw [ann_basis]; split_ifs with hp
    --> hp : p ∈ image (oc d) (range 10)
    --> ⊢ ∑ x ∈ range M, c d * ((dot M) ((ann x) (phase p (image (oc d) (range 10)) • basis ((image (oc d) (range 10)).erase p)))) ((ann x) w) = 9 * (c d * ((dot M) (phase p (image (oc d) (range 10)) • basis ((image (oc d) (range 10)).erase p))) w)
    · simp only [map_smul, LinearMap.smul_apply, smul_eq_mul, ← mul_sum]
      --> ⊢ c d * (phase p (image (oc d) (range 10)) * ∑ i ∈ range M, ((dot M) ((ann i) (basis ((image (oc d) (range 10)).erase p)))) ((ann i) w)) = 9 * (c d * (phase p (image (oc d) (range 10)) * ((dot M) (basis ((image (oc d) (range 10)).erase p))) w))
      rw [number_basis ((erase_subset _ _).trans (D.sub subset_rfl)), card_erase_of_mem hp, card_image_of_injOn (D.sm subset_rfl).injOn]; simp; /-> ⊢ c d * (phase p (image (oc d) (range 10)) * (9 * …)) = 9 * (c d * (phase p (image (oc d) (range 10)) * ((dot M) (basis ((image (oc d) (range 10)).erase p))) w)) -/ ring
    --> hp : p ∉ image (oc d) (range 10)
    --> ⊢ ∑ x ∈ range M, c d * ((dot M) ((ann x) 0)) ((ann x) w) = 9 * (c d * ((dot M) 0) w)
    · simp
  have two : ∀ B : ℕ → ℕ → ℝ, ∀ w : ℕ → ℕ → Vec, ∑ p ∈ range M, ∑ r ∈ range M, dot M (w p r) (ann r (ann p v)) = ∑ e ∈ range (nd * 45), (c (e/45) * sg (cpi (e%45) + cpj (e%45))) *
      dot M (w (oc (e/45) (cpi (e%45))) (oc (e/45) (cpj (e%45))) - w (oc (e/45) (cpj (e%45))) (oc (e/45) (cpi (e%45)))) (basis ((range 8).image fun i => oc (e/45) (csk (e%45) i))) := fun _ w => by
    --> w : ℕ → ℕ → Vec
    --> ⊢ ∑ p ∈ range M, ∑ r ∈ range M, ((dot M) (w p r)) ((ann r) ((ann p) v)) = ∑ e ∈ range (nd * 45), … * ((dot M) (w (oc (e / 45) (cpi (e % 45))) (oc (e / 45) (cpj (e % 45))) - w (oc (e / 45) (cpj (e % 45))) (oc (e / 45) (cpi (e % 45))))) (basis (image (fun i => oc (e / 45) (csk (e % 45) i)) (range 8)))
    rw [sum_range_div_mod nd 45 fun d x => (c d * sg (cpi x + cpj x)) * dot M (w (oc d (cpi x)) (oc d (cpj x)) - w (oc d (cpj x)) (oc d (cpi x))) (basis ((range 8).image fun i => oc d (csk x i)))]
    --> ⊢ … = ∑ i ∈ range nd, ∑ j ∈ range 45, c i * sg (cpi j + cpj j) * ((dot M) (w (oc i (cpi j)) (oc i (cpj j)) - w (oc i (cpj j)) (oc i (cpi j)))) (basis (image (fun i_1 => oc i (csk j i_1)) (range 8)))
    simp only [hv, map_sum, map_smul, smul_eq_mul]
    --> ⊢ ∑ x ∈ range M, ∑ x_1 ∈ range M, ∑ x_2 ∈ range nd, c x_2 * ((dot M) (w x x_1)) ((ann x_1) ((ann x) (basis (image (oc x_2) (range 10))))) = …
    simp only [sum_comm (t := range nd)]; refine sum_congr rfl fun d hd => ?_
    --> d : ℕ;  hd : d ∈ range nd
    --> ⊢ ∑ x ∈ range M, ∑ x_1 ∈ range M, c d * ((dot M) (w x x_1)) ((ann x_1) ((ann x) (basis (image (oc d) (range 10))))) = ∑ j ∈ range 45, c d * sg (cpi j + cpj j) * ((dot M) (w (oc d (cpi j)) (oc d (cpj j)) - w (oc d (cpj j)) (oc d (cpi j)))) (basis (image (fun i => oc d (csk j i)) (range 8)))
    simp only [mul_assoc, ← mul_sum, map_sub]; /-> ⊢ c d * ∑ i ∈ range M, ∑ i_1 ∈ range M, ((dot M) (w i i_1)) ((ann i_1) ((ann i) (basis (image (oc d) (range 10))))) = c d * ∑ i ∈ range 45, sg (cpi i + cpj i) * ((dot M) (w (oc d (cpi i)) (oc d (cpj i))) - (dot M) (w (oc d (cpj i)) (oc d (cpi i)))) (basis (image (fun i_1 => oc d (csk i i_1)) (range 8))) -/ rw [(H d (mem_range.1 hd)).two fun p r => dot M (w p r)]
  have Gs : ∀ p r q s, G p r q s = G r p s q := fun p r q s => by rw [hG, hG, gs, add_comm (ite _ _ _)]; /-> p r q s : ℕ  ⊢ (if p % 2 = q % 2 ∧ r % 2 = s % 2 then ((if p / 2 = q / 2 then h r s else 0) + if r / 2 = s / 2 then h p q else 0) / 9 + g r s p q else 0) = if r % 2 = s % 2 ∧ p % 2 = q % 2 then ((if p / 2 = q / 2 then h r s else 0) + if r / 2 = s / 2 then h p q else 0) / 9 + g r s p q else 0 -/ simp only [and_comm]
  set X := fun p r q s => dot M (ann r (ann p v)) (ann s (ann q v)) with hX
  have e1 : element M (· % 2) 0 h g v v = (∑ p ∈ range M, ∑ q ∈ range M, ∑ r ∈ range M, ∑ s ∈ range M, G p r q s * X p r q s) / 2 := by
    set h' := fun p q => if p % 2 = q % 2 then h p q else 0 with hh
    have : ∀ p r q s, G p r q s * X p r q s = (if r = s then h' p q / 9 * X p r q s else 0) + (if p = q then h' r s / 9 * X r p s q else 0) + (if p % 2 = q % 2 ∧ r % 2 = s % 2 then g p q r s else 0) * X p r q s := fun p r q s => by
      --> p r q s : ℕ
      --> ⊢ G p r q s * X p r q s = ((if r = s then h' p q / 9 * X p r q s else 0) + if p = q then h' r s / 9 * X r p s q else 0) + (if p % 2 = q % 2 ∧ r % 2 = s % 2 then g p q r s else 0) * X p r q s
      have : X r p s q = X p r q s := by simp only [hX]; rw [ann_ann p r, ann_ann q s]; /-> ⊢ ((dot M) (-(ann r) ((ann p) v))) (-(ann s) ((ann q) v)) = ((dot M) ((ann r) ((ann p) v))) ((ann s) ((ann q) v)) -/ simp
      rw [hG, this]; simp only [hh]; /-> ⊢ (if p % 2 = q % 2 ∧ r % 2 = s % 2 then ((if r / 2 = s / 2 then h p q else 0) + if p / 2 = q / 2 then h r s else 0) / 9 + g p q r s else 0) * X p r q s = ((if r = s then (if p % 2 = q % 2 then h p q else 0) / 9 * X p r q s else 0) + if p = q then (if r % 2 = s % 2 then h r s else 0) / 9 * X p r q s else 0) + … -/ split_ifs <;> first | omega | ring
    have k : ∑ p ∈ range M, ∑ q ∈ range M, ∑ r ∈ range M, ∑ s ∈ range M, (if r = s then h' p q / 9 * X p r q s else 0) = ∑ p ∈ range M, ∑ q ∈ range M, h' p q * dot M (ann p v) (ann q v) := by
      refine sum_congr rfl fun p _ => sum_congr rfl fun q _ => ?_
      --> p : ℕ;  x✝¹ : p ∈ range M;  q : ℕ;  x✝ : q ∈ range M  ⊢ (∑ r ∈ range M, …) = …
      rw [sum_congr rfl fun r hr => sum_ite_eq_of_mem _ r _ hr, ← mul_sum, n9]; /-> ⊢ h' p q / 9 * (9 * ((dot M) ((ann p) v)) ((ann q) v)) = h' p q * ((dot M) ((ann p) v)) ((ann q) v) -/ ring
    have sw : ∀ F : ℕ → ℕ → ℕ → ℕ → ℝ, ∑ p ∈ range M, ∑ q ∈ range M, ∑ r ∈ range M, ∑ s ∈ range M, F r s p q = ∑ p ∈ range M, ∑ q ∈ range M, ∑ r ∈ range M, ∑ s ∈ range M, F p q r s := fun F => by
      --> F : ℕ → ℕ → ℕ → ℕ → ℝ
      --> ⊢ ∑ p ∈ range M, ∑ q ∈ range M, ∑ r ∈ range M, ∑ s ∈ range M, F r s p q = ∑ p ∈ range M, ∑ q ∈ range M, ∑ r ∈ range M, ∑ s ∈ range M, F p q r s
      simpa only [sum_product] using sum_comm (s := range M ×ˢ range M) (t := range M ×ˢ range M) (f := fun a b => F b.1 b.2 a.1 a.2)
    simp only [this, sum_add_distrib]
    --> ⊢ … = (((∑ x ∈ range M, ∑ x_1 ∈ range M, ∑ x_2 ∈ range M, ∑ x_3 ∈ range M, if x_2 = x_3 then h' x x_1 / 9 * X x x_2 x_1 x_3 else 0) + ∑ x ∈ range M, ∑ x_1 ∈ range M, ∑ x_2 ∈ range M, ∑ x_3 ∈ range M, if x = x_1 then h' x_2 x_3 / 9 * X x_2 x x_3 x_1 else 0) + ∑ x ∈ range M, ∑ x_1 ∈ range M, ∑ x_2 ∈ range M, ∑ x_3 ∈ range M, (if x % 2 = x_1 % 2 ∧ x_2 % 2 = x_3 % 2 then g x x_1 x_2 x_3 else 0) * X x x_2 x_1 x_3) / 2
    rw [sw fun p q r s => if r = s then h' p q / 9 * X p r q s else 0, k]; simp only [element, hX, hh]; ring
  have e2 := two 0 fun p r => ∑ q ∈ range M, ∑ s ∈ range M, G p r q s • ann s (ann q v)
  have e3 : ∑ p ∈ range M, ∑ q ∈ range M, ∑ r ∈ range M, ∑ s ∈ range M, G p r q s * X p r q s = ∑ p ∈ range M, ∑ r ∈ range M, dot M (∑ q ∈ range M, ∑ s ∈ range M, G p r q s • ann s (ann q v)) (ann r (ann p v)) := by
    refine sum_congr rfl fun p _ => ?_
    --> p : ℕ;  x✝ : p ∈ range M
    --> ⊢ ∑ q ∈ range M, ∑ r ∈ range M, ∑ s ∈ range M, G p r q s * X p r q s = ∑ r ∈ range M, ((dot M) (∑ q ∈ range M, ∑ s ∈ range M, G p r q s • (ann s) ((ann q) v))) ((ann r) ((ann p) v))
    rw [sum_comm]; refine sum_congr rfl fun r _ => ?_
    --> r : ℕ;  x✝ : r ∈ range M  ⊢ ∑ x ∈ range M, ∑ s ∈ range M, G p r x s * X p r x s = …
    rw [dot_comm]; /-> ⊢ … = ((dot M) ((ann r) ((ann p) v))) … -/ simp only [map_sum, map_smul, smul_eq_mul, hX]
  rw [e1, e3, e2, sum_div]; refine sum_congr rfl fun e he => ?_
  --> e : ℕ;  he : e ∈ range (nd * 45)  ⊢ (long)
  have sub : ((range 8).image fun i => oc (e/45) (csk (e%45) i)) ⊆ range M := image_subset_iff.2 fun i hi =>
    mem_range.2 ((H _ (by have := mem_range.1 he; omega)).lt _ ((facts45' _ (by omega)).2.2 i (mem_range.1 hi)).1)
  generalize ((range 8).image fun i => oc (e/45) (csk (e%45) i)) = A at *
  --> A : Finset ℕ;  sub : A ⊆ range M
  --> ⊢ … * ((dot M) (∑ q ∈ range M, ∑ s ∈ range M, G (oc (e / 45) (cpi (e % 45))) (oc (e / 45) (cpj (e % 45))) q s • (ann s) ((ann q) v) - ∑ q ∈ range M, ∑ s ∈ range M, G (oc (e / 45) (cpj (e % 45))) (oc (e / 45) (cpi (e % 45))) q s • (ann s) ((ann q) v))) (basis A) / 2 = ∑ f ∈ range (nd * 45), if A = image (fun i => oc (f / 45) (csk (f % 45) i)) (range 8) then c (e / 45) * sg (cpi (e % 45) + cpj (e % 45)) * … else 0
  generalize oc (e/45) (cpi (e%45)) = p; generalize oc (e/45) (cpj (e%45)) = r
  --> p r : ℕ
  --> ⊢ … * ((dot M) (∑ q ∈ range M, ∑ s ∈ range M, G p r q s • (ann s) ((ann q) v) - ∑ q ∈ range M, ∑ s ∈ range M, G r p q s • (ann s) ((ann q) v))) (basis A) / 2 = ∑ f ∈ range (nd * 45), if … then … * (… * anti G p r (oc (f / 45) (cpi (f % 45))) (oc (f / 45) (cpj (f % 45)))) else 0
  have e4 := two 0 fun q s => (G p r q s - G r p q s) • basis A
  rw [dot_comm]
  --> ⊢ … * ((dot M) (basis A)) … / 2 = …
  simp only [← sum_sub_distrib, ← sub_smul, map_sum, map_smul, LinearMap.smul_apply, smul_eq_mul] at e4 ⊢
  --> ⊢ (… * ∑ x ∈ range M, ∑ x_1 ∈ range M, (G p r x x_1 - G r p x x_1) * ((dot M) (basis A)) ((ann x_1) ((ann x) v))) / 2 = …
  rw [e4, mul_sum, sum_div]; refine sum_congr rfl fun f _ => ?_
  --> f : ℕ;  x✝ : f ∈ range (nd * 45)  ⊢ (long)
  rw [dot_basis sub, CI.basis, Pi.single_apply, anti, Gs r p, Gs r p]; split_ifs <;> ring
lemma sorted_sum {α} [DecidableEq α] (n : ℕ) (A : ℕ → α) (F : ℕ → ℕ → ℝ) (key pm lo : ℕ → ℕ) (sy : ∀ e f, F e f = F f e) (hk : ∀ e < n, ∀ f < n, A e = A f → key e = key f)
    (h1 : ∀ k < n, pm k < n ∧ lo k ≤ k ∧ key (pm (lo k)) = key (pm k) ∧ (lo k = 0 ∨ key (pm (lo k - 1)) < key (pm k)))
    (h2 : ∀ k < n - 1, key (pm k) < key (pm (k+1)) ∨ key (pm k) = key (pm (k+1)) ∧ pm k < pm (k+1) ∧ A (pm k) = A (pm (k+1))) :
    ∑ e ∈ range n, ∑ f ∈ range n, (if A e = A f then F e f else 0) = ∑ k ∈ range n, (F (pm k) (pm k) + 2 * ∑ l ∈ range (k - lo k), F (pm k) (pm (lo k + l))) := by
  have mo : ∀ k < n, ∀ l < k, key (pm l) < key (pm k) ∨ key (pm l) = key (pm k) ∧ pm l < pm k ∧ A (pm l) = A (pm k) := by
    intro k; induction k with
    --> ⊢ 0 < n → ∀ l < 0, key (pm l) < key (pm 0) ∨ key (pm l) = key (pm 0) ∧ pm l < pm 0 ∧ A (pm l) = A (pm 0)
    | zero => simp
    | succ k ih =>
      --> k : ℕ
      --> ih : k < n → ∀ l < k, key (pm l) < key (pm k) ∨ key (pm l) = key (pm k) ∧ pm l < pm k ∧ A (pm l) = A (pm k)
      --> ⊢ k + 1 < n → ∀ l < k + 1, key (pm l) < key (pm (k + 1)) ∨ key (pm l) = key (pm (k + 1)) ∧ pm l < pm (k + 1) ∧ A (pm l) = A (pm (k + 1))
      intro a l b
      --> a : k + 1 < n;  l : ℕ;  b : l < k + 1
      have x := h2 k (by omega)
      --> x : key (pm k) < key (pm (k + 1)) ∨ key (pm k) = key (pm (k + 1)) ∧ pm k < pm (k + 1) ∧ A (pm k) = A (pm (k + 1))
      by_cases e : l = k
      --> e : l = k
      · exact e ▸ x
      --> e : ¬l = k
      have y := ih (by omega) l (by omega)
      --> y : key (pm l) < key (pm k) ∨ key (pm l) = key (pm k) ∧ pm l < pm k ∧ A (pm l) = A (pm k)
      clear ih h1 h2 hk sy; grind
  have inj : Set.InjOn pm (range n) := fun a ha b hb e => by
    --> a : ℕ;  ha : a ∈ ↑(range n);  b : ℕ;  hb : b ∈ ↑(range n);  e : pm a = pm b  ⊢ a = b
    simp only [coe_range, Set.mem_Iio] at ha hb
    --> ha : a < n;  hb : b < n
    rcases lt_trichotomy a b with l | l | l
    --> l : a < b
    · have := mo b hb a l; /-> this : key (pm a) < key (pm b) ∨ key (pm a) = key (pm b) ∧ pm a < pm b ∧ A (pm a) = A (pm b) -/ simp [e] at this
    --> l : a = b
    · exact l
    --> l : b < a
    · have := mo a ha b l; /-> this : key (pm b) < key (pm a) ∨ key (pm b) = key (pm a) ∧ pm b < pm a ∧ A (pm b) = A (pm a) -/ simp [e] at this
  have im : (range n).image pm = range n := eq_of_subset_of_card_le (image_subset_iff.2 fun k hk => mem_range.2 (h1 k (mem_range.1 hk)).1) (card_image_of_injOn inj).ge
  have re : ∀ f : ℕ → ℝ, ∑ e ∈ range n, f e = ∑ k ∈ range n, f (pm k) := fun f => by rw [← sum_image inj, im]
  have tri : ∀ (f : ℕ → ℕ → ℝ), (∀ a b, f a b = f b a) → ∀ n, ∑ k ∈ range n, ∑ l ∈ range n, f k l = ∑ k ∈ range n, (f k k + 2 * ∑ l ∈ range k, f k l) := fun f s n => by
    --> hk : ∀ e < n✝, ∀ f < n✝, A e = A f → key e = key f
    --> h1 : ∀ k < n✝, pm k < n✝ ∧ lo k ≤ k ∧ key (pm (lo k)) = key (pm k) ∧ (lo k = 0 ∨ key (pm (lo k - 1)) < key (pm k))
    --> h2 : ∀ k < n✝ - 1, …
    --> mo : ∀ k < n✝, ∀ l < k, key (pm l) < key (pm k) ∨ key (pm l) = key (pm k) ∧ pm l < pm k ∧ A (pm l) = A (pm k)
    --> inj : Set.InjOn pm ↑(range n✝);  im : image pm (range n✝) = range n✝
    --> re : ∀ (f : ℕ → ℝ), ∑ e ∈ range n✝, f e = ∑ k ∈ range n✝, f (pm k);  f : ℕ → ℕ → ℝ
    --> s : ∀ (a b : ℕ), f a b = f b a
    --> ⊢ ∑ k ∈ range n, ∑ l ∈ range n, f k l = ∑ k ∈ range n, (f k k + 2 * ∑ l ∈ range k, f k l)
    induction n with
    --> hk : ∀ e < n, ∀ f < n, A e = A f → key e = key f
    --> h1 : ∀ k < n, pm k < n ∧ lo k ≤ k ∧ key (pm (lo k)) = key (pm k) ∧ (lo k = 0 ∨ key (pm (lo k - 1)) < key (pm k))
    --> h2 : ∀ k < n - 1, …
    --> mo : ∀ k < n, ∀ l < k, key (pm l) < key (pm k) ∨ key (pm l) = key (pm k) ∧ pm l < pm k ∧ A (pm l) = A (pm k)
    --> inj : Set.InjOn pm ↑(range n);  im : image pm (range n) = range n
    --> re : ∀ (f : ℕ → ℝ), ∑ e ∈ range n, f e = ∑ k ∈ range n, f (pm k)
    --> ⊢ ∑ k ∈ range 0, ∑ l ∈ range 0, f k l = ∑ k ∈ range 0, (f k k + 2 * ∑ l ∈ range k, f k l)
    | zero => simp
    --> ih : ∑ k ∈ range n, ∑ l ∈ range n, f k l = ∑ k ∈ range n, (f k k + 2 * ∑ l ∈ range k, f k l)
    --> ⊢ ∑ k ∈ range (n + 1), ∑ l ∈ range (n + 1), f k l = ∑ k ∈ range (n + 1), (f k k + 2 * ∑ l ∈ range k, f k l)
    | succ n ih => rw [sum_range_succ (fun k => f k k + _), ← ih]; simp only [sum_range_succ, sum_add_distrib, s _ n]; /-> ⊢ ∑ x ∈ range n, ∑ l ∈ range n, f x l + ∑ l ∈ range n, f n l + (∑ l ∈ range n, f n l + f n n) = ∑ x ∈ range n, ∑ l ∈ range n, f x l + (f n n + 2 * ∑ l ∈ range n, f n l) -/ ring
  rw [re, sum_congr rfl fun k _ => re _, tri _ fun a b => by rw [sy]; /-> a b : ℕ  ⊢ (if A (pm a) = A (pm b) then F (pm b) (pm a) else 0) = if A (pm b) = A (pm a) then F (pm b) (pm a) else 0 -/ simp only [eq_comm]]
  --> ⊢ ∑ k ∈ range n, ((if A (pm k) = A (pm k) then F (pm k) (pm k) else 0) + 2 * ∑ l ∈ range k, if A (pm k) = A (pm l) then F (pm k) (pm l) else 0) = …
  refine sum_congr rfl fun k hn => ?_
  --> k : ℕ;  hn : k ∈ range n  ⊢ … = F (pm k) (pm k) + …
  rw [mem_range] at hn
  --> hn : k < n
  obtain ⟨a, b, c, d⟩ := h1 k hn
  --> a : pm k < n;  b : lo k ≤ k;  c : key (pm (lo k)) = key (pm k)
  --> d : lo k = 0 ∨ key (pm (lo k - 1)) < key (pm k)
  rw [if_pos rfl, ← sum_range_add_sum_Ico _ b, sum_Ico_eq_sum_range, sum_eq_zero, zero_add]
  --> ⊢ (F (pm k) (pm k) + 2 * ∑ k_1 ∈ range (k - lo k), if A (pm k) = A (pm (lo k + k_1)) then F (pm k) (pm (lo k + k_1)) else 0) = …
  · congr 2; refine sum_congr rfl fun l hl => if_pos ?_
    --> l : ℕ;  hl : l ∈ range (k - lo k)  ⊢ A (pm k) = A (pm (lo k + l))
    rw [mem_range] at hl
    --> hl : l < k - lo k
    have x := mo k hn (lo k + l) (by omega)
    --> x : key (pm (lo k + l)) < key (pm k) ∨ key (pm (lo k + l)) = key (pm k) ∧ pm (lo k + l) < pm k ∧ A (pm (lo k + l)) = A (pm k)
    have y := mo (lo k + l) (by omega) (lo k)
    --> y : lo k < lo k + l → key (pm (lo k)) < key (pm (lo k + l)) ∨ key (pm (lo k)) = key (pm (lo k + l)) ∧ pm (lo k) < pm (lo k + l) ∧ A (pm (lo k)) = A (pm (lo k + l))
    rcases x with x | x
    --> x : key (pm (lo k + l)) < key (pm k)
    · rcases Nat.eq_zero_or_pos l with rfl | z
      --> hl : 0 < k - lo k
      --> y : lo k < lo k + 0 → key (pm (lo k)) < key (pm (lo k + 0)) ∨ key (pm (lo k)) = key (pm (lo k + 0)) ∧ pm (lo k) < pm (lo k + 0) ∧ A (pm (lo k)) = A (pm (lo k + 0))
      --> x : key (pm (lo k + 0)) < key (pm k)  ⊢ A (pm k) = A (pm (lo k + 0))
      · simp at x; /-> x : key (pm (lo k)) < key (pm k) -/ omega
      --> z : l > 0
      · rcases y (by omega) with y | y <;> omega
    --> x : key (pm (lo k + l)) = key (pm k) ∧ pm (lo k + l) < pm k ∧ A (pm (lo k + l)) = A (pm k)
    · exact x.2.2.symm
  --> ⊢ ∀ x ∈ range (lo k), (if A (pm k) = A (pm x) then F (pm k) (pm x) else 0) = 0
  · intro l hl; rw [mem_range] at hl; refine if_neg fun e => ?_
    --> l : ℕ;  hl : l < lo k;  e : A (pm k) = A (pm l)  ⊢ False
    have x := hk _ a _ (h1 l (by omega)).1 e
    --> x : key (pm k) = key (pm l)
    by_cases z : l = lo k - 1
    --> z : l = lo k - 1
    · rw [← z] at d; /-> d : lo k = 0 ∨ key (pm l) < key (pm k) -/ omega
    --> z : ¬l = lo k - 1
    · rcases mo (lo k - 1) (by omega) l (by omega) with y | y <;> omega
end Up
end
end

-- Module Up
def Up.Facts : Prop :=
  (∀ «b» : ℕ, «b» < (8 : ℕ) → (∀ «i» : ℕ, «i» < (Numerics.«Uno» «b») → ((0 : ℝ) < (Numerics.«UW» «b» «i» «i»)))) ∧
  (∀ «p» : ℕ, «p» < (Numerics.«Un») → (((Numerics.«Uob» «p») < (8 : ℕ)) ∧ (((Numerics.«Uoa» «p») < (Numerics.«Uno» (Numerics.«Uob» «p»))) ∧ (((Numerics.«Uot» … (the rest restates the numerics in Lean)
section
open Finset Real QM Numerics MeasureTheory QM.CI
noncomputable section
def UB : Bas := ⟨Un, Unp, Uno, Uea, Uiz, Uzb, Uzc, UC, Uot, Uob, Uoa, UJ, Uco, Uga, UnQ, Ujb, Ujob, Uown, Uoff, Urd, Urk, Ura, Uzd, Uzi⟩

set_option maxHeartbeats 200000
lemma pair_le {f g : Fin 10 → Fin 10 → ℝ} (h : ∀ i j, i ≠ j → f i j ≤ g i j) : ∑ i, ∑ j ∈ Iio i, f i j ≤ ∑ i, ∑ j ∈ Iio i, g i j :=
  sum_le_sum fun i _ => sum_le_sum fun j hj => h i j (mem_Iio.1 hj).ne'
namespace Up
def vv := Vg (Ung + 1) Ugg UV
lemma gg (j) : 0 ≤ Ugg j := by unfold Ugg; /-> ⊢ 0 ≤ if j = 0 then 0 else |Ug (j - 1)| -/ split_ifs <;> simp
@[fun_prop] lemma tvv : Tempered vv := tempered_Vg gg _
def S' : Particles 10 := ⟨fun _ => 1, fun x => 0 + ∑ i, vv (x i) + ∑ i, ∑ j ∈ Iio i, UB.K (x i) (x j), fun _ => True⟩
def hp (b i j : ℕ) : ℝ :=
  ∑ x ∈ range 4, kinc x (b/2) 0 (pz (Uea b i)) (pz (Uzb (Uiz b i))) * (pv b (kink x 0) (pz (Uea b i)) (kind x) (pz (Uzb (Uiz b i))) (Uzc (Uiz b i)) 0 (pz (Uea b j)) 0 (pz (Uzb (Uiz b j))) (Uzc (Uiz b j)) 0 0 / 2) +
  ∑ l ∈ range (Ung + 1), ∑ A ∈ range 2, UV l A * pv b 0 (pz (Uea b i)) 0 (pz (Uzb (Uiz b i))) (Uzc (Uiz b i)) 0 (pz (Uea b j)) 0 (pz (Uzb (Uiz b j))) (Uzc (Uiz b j)) (Ugg l) (nucz A)
def hh (p q : ℕ) : ℝ := if Uot p = Uot q ∧ Uob p = Uob q then ∑ i ∈ range (Unp (Uob p)), ∑ j ∈ range (Unp (Uob p)), UC (Uob p) (Uoa p) i * hp (Uob p) i j * UC (Uob p) (Uoa q) j else 0
def G4 (p r q s : ℕ) : ℝ := ((if r = s then hh p q else 0) + if p = q then hh r s else 0) / 9 + UB.eri p q r s
def Gm (p r q s : ℕ) : ℝ :=
  have u := p * (p + 1) / 2 + r
  have x := Upos q s
  if Upp u = p ∧ Upr u = r ∧ Ulq (Ucl u) x = q ∧ Uls (Ucl u) x = s then G4 (Upp u) (Upr u) (Ulq (Ucl u) x) (Uls (Ucl u) x) else G4 p r q s
lemma Gm_eq (p r q s) : Gm p r q s = G4 p r q s := by
  simp only [Gm]; split_ifs with h
  --> h : Upp (p * (p + 1) / 2 + r) = p ∧ Upr (p * (p + 1) / 2 + r) = r ∧ Ulq (Ucl (p * (p + 1) / 2 + r)) (Upos q s) = q ∧ Uls (Ucl (p * (p + 1) / 2 + r)) (Upos q s) = s
  --> ⊢ G4 (Upp (p * (p + 1) / 2 + r)) (Upr (p * (p + 1) / 2 + r)) (Ulq (Ucl (p * (p + 1) / 2 + r)) (Upos q s)) (Uls (Ucl (p * (p + 1) / 2 + r)) (Upos q s)) = G4 p r q s
  · rw [h.1, h.2.1, h.2.2.1, h.2.2.2]
  --> h : ¬(Upp (p * (p + 1) / 2 + r) = p ∧ Upr (p * (p + 1) / 2 + r) = r ∧ Ulq (Ucl (p * (p + 1) / 2 + r)) (Upos q s) = q ∧ Uls (Ucl (p * (p + 1) / 2 + r)) (Upos q s) = s)
  --> ⊢ G4 p r q s = G4 p r q s
  · rfl
def GS (p r q s : ℕ) : ℝ := if p % 2 = q % 2 ∧ r % 2 = s % 2 then Gm (p/2) (r/2) (q/2) (s/2) else 0
def wc (e : ℕ) := Ucf (e / 45) * sg (cpi (e % 45) + cpj (e % 45))
def wp (e : ℕ) := Uoc (e / 45) (cpi (e % 45))
def wr (e : ℕ) := Uoc (e / 45) (cpj (e % 45))
def FF (G : ℕ → ℕ → ℕ → ℕ → ℝ) (e f : ℕ) := wc f * anti G (wp e) (wr e) (wp f) (wr f)
lemma en_eq : Uen = ∑ k ∈ range (Und * 45), wc (Upm k) * (FF GS (Upm k) (Upm k) + 2 * ∑ l ∈ range (k - Ulo k), FF GS (Upm k) (Upm (Ulo k + l))) := by
  unfold Uen
  extract_lets -merge -underBinder +onlyGivenNames zp zk zm Z R F4 T4 F3 T3 F2 T2 F1 T1 F0 T0 e0 e1 e2 er hp' h' G4' GT' Gm' Gs' wc' wp' wr' FF'
  --> zp : ℕ → ℕ → ℝ;  zk zm : ℕ → ℕ → ℕ → ℝ;  Z R : ℕ → ℕ → ℕ → ℕ → ℝ;  F4 : ℕ → ℕ → ℕ → ℕ → ℕ → ℝ
  --> T4 : ℕ → ℝ;  F3 : ℕ → ℕ → ℕ → ℕ → ℕ → ℝ;  T3 : ℕ → ℝ;  F2 : ℕ → ℕ → ℕ → ℕ → ℕ → ℝ;  T2 : ℕ → ℝ
  --> F1 : ℕ → ℕ → ℕ → ℕ → ℕ → ℝ;  T1 : ℕ → ℝ;  F0 : ℕ → ℕ → ℕ → ℕ → ℕ → ℝ;  T0 : ℕ → ℝ
  --> e0 e1 e2 er : ℕ → ℕ → ℕ → ℕ → ℝ;  hp' : ℕ → ℕ → ℕ → ℝ;  h' : ℕ → ℕ → ℝ;  G4' : ℕ → ℕ → ℕ → ℕ → ℝ
  --> GT' : ℕ → ℕ → ℝ;  Gm' Gs' : ℕ → ℕ → ℕ → ℕ → ℝ;  wc' : ℕ → ℝ;  wp' wr' : ℕ → ℕ;  FF' : ℕ → ℕ → ℝ
  --> ⊢ ∑ k ∈ range (Und * 45), wc' k * (FF' k k + 2 * ∑ l ∈ range (k - Ulo k), FF' k (Ulo k + l)) = …
  have a0 : F4 = UB.F4 := rfl
  have a4 : T4 = UB.memo 4 F4 := by clear_value F4; rfl
  have a3 : T3 = UB.step 3 T4 := by clear_value T4; rfl
  have a2 : T2 = UB.step 2 T3 := by clear_value T3; rfl
  have a1 : T1 = UB.step 1 T2 := by clear_value T2; rfl
  have b0 : T0 = UB.step 0 T1 := by clear_value T1; rfl
  have b1 : T0 = UB.T0 := by rw [b0, a1, a2, a3, a4, a0, Bas.T0]
  clear a0 a1 a2 a3 a4 b0; clear_value T0; subst b1
  have b2 : er = UB.eri := rfl
  clear_value er; subst b2
  have b3 : h' = hh := rfl
  clear_value h'; subst b3
  have b4 : G4' = G4 := rfl
  clear_value G4'; subst b4
  have b5 : Gs' = GS := rfl
  clear_value Gs'; subst b5
  rfl
lemma hh_eq (L : UB.Listed) {p q} (p1 : p < Un) (q1 : q < Un) : form₁ vv (UB.orb p) (UB.orb q) = hh p q := by
  have e := form₁_sum_sum (V := vv) (by fun_prop) (range (UB.np (UB.ob p))) (range (UB.np (UB.ob q))) (UB.C (UB.ob p) (UB.oa p)) (UB.C (UB.ob q) (UB.oa q)) (fun i _ => UB.trial_prim (UB.ot p) (UB.ob p) i) (fun i _ => UB.trial_prim (UB.ot q) (UB.ob q) i)
  --> e : (form₁ vv (fun x => ∑ i ∈ range (UB.np (UB.ob p)), UB.C (UB.ob p) (UB.oa p) i * UB.prim (UB.ot p) (UB.ob p) i x) fun x => ∑ j ∈ range (UB.np (UB.ob q)), UB.C (UB.ob q) (UB.oa q) j * UB.prim (UB.ot q) (UB.ob q) j x) = ∑ i ∈ range (UB.np (UB.ob p)), ∑ j ∈ range (UB.np (UB.ob q)), UB.C (UB.ob p) (UB.oa p) i * form₁ vv (UB.prim (UB.ot p) (UB.ob p) i) (UB.prim (UB.ot q) (UB.ob q) j) * UB.C (UB.ob q) (UB.oa q) j
  unfold Bas.orb Bas.rad lc; rw [e]; clear e
  --> ⊢ ∑ i ∈ range (UB.np (UB.ob p)), ∑ j ∈ range (UB.np (UB.ob q)), UB.C (UB.ob p) (UB.oa p) i * form₁ vv (UB.prim (UB.ot p) (UB.ob p) i) (UB.prim (UB.ot q) (UB.ob q) j) * UB.C (UB.ob q) (UB.oa q) j = hh p q
  simp only [vv, Bas.prim, Pr_H gg UV (pz_pos _) (pz_pos _) (pz_pos _) (pz_pos _) (L p p1).2.2.1 (L q q1).2.2.1 (L p p1).2.2.2.1]
  by_cases h : UB.ot p = UB.ot q ∧ UB.ob p = UB.ob q
  --> h : UB.ot p = UB.ot q ∧ UB.ob p = UB.ob q  ⊢ (long)
  · simp only [if_pos h]; rw [hh, if_pos (by exact h), ← h.2]; rfl
  --> h : ¬(UB.ot p = UB.ot q ∧ UB.ob p = UB.ob q)  ⊢ (long)
  · simp only [if_neg h]; rw [hh, if_neg (by exact h)]; /-> ⊢ ∑ x ∈ range (UB.np (UB.ob p)), ∑ x_1 ∈ range (UB.np (UB.ob q)), UB.C (UB.ob p) (UB.oa p) x * 0 * UB.C (UB.ob q) (UB.oa q) x_1 = 0 -/ simp
lemma tK (ok : UB.OK) (n) (i j : Fin n) : Weight fun x : Config n => UB.K (x i) (x j) := by
  obtain ⟨C, hC⟩ := ok.bk.bdd
  --> C : ℝ;  hC : ∀ (y z : Space), |UB.K y z| ≤ C
  have : Slow fun x : Config n => UB.K (x i) (x j) := Slow.of_bounded (by simp only [Bas.K, Kg]; fun_prop) C fun x => hC _ _
  fun_prop
lemma neg (H : Up.Facts) : ∃ ψ, Trial ψ ∧ Pauli 6 ψ ∧ S'.energy ψ < 0 := by
  obtain ⟨pos, o1, o2, o3, o4, o5, -, -, -, hd, h1, h2, he, -⟩ := H
  --> pos : ∀ b < 8, ∀ i < Uno b, 0 < UW b i i
  --> o1 : ∀ p < Un, Uob p < 8 ∧ Uoa p < Uno (Uob p) ∧ Uot p < 2 ∧ (Uot p = 0 ∨ 2 ≤ Uob p) ∧ ∀ q < p, ¬(Uot p = Uot q ∧ Uob p = Uob q ∧ Uoa p = Uoa q)
  --> o2 : ∀ j < UJ, 0 ≤ Uga j
  --> o3 : ∀ s < 5, ∀ q < UnQ, ∀ c < Usz s q / 4096 + 1, Uown s (Uoff s q + c) = q
  --> o5 : ∀ b1 < 8, ∀ b2 < 8, ∀ b3 < 8, ∀ b4 < 8, ∀ e < 2, ∀ f < 2, ¬(b2 ≤ b1 ∧ b4 ≤ b3 ∧ 8 * b3 + b4 ≤ 8 * b1 + b2 ∧ (b1 + b2) % 2 = (b3 + b4) % 2 ∧ mm e (b1 / 2) (b2 / 2) = mm f (b3 / 2) (b4 / 2)) ∨ Ujob b1 b2 b3 b4 e < UnQ ∧ Ujb (Ujob b1 b2 b3 b4 e) 0 = b1 ∧ Ujb (Ujob b1 b2 b3 b4 e) 1 = b2 ∧ Ujb (Ujob b1 b2 b3 b4 e) 2 = b3 ∧ Ujb (Ujob b1 b2 b3 b4 e) 3 = b4 ∧ Ujb (Ujob b1 b2 b3 b4 e) 4 = mm e (b1 / 2) (b2 / 2)
  --> hd : ∀ d < Und, (∀ i < 10, Uoc d i < 2 * Un) ∧ (∀ i < 10, ∀ j < i, Uoc d j < Uoc d i) ∧ (∑ i ∈ range 10, if Uoc d i % 2 = 0 then 1 else 0) = 6 ∧ (∑ i ∈ range 10, if Uoc d i % 2 = 1 then 1 else 0) = 4
  --> h1 : ∀ k < Und * 45, Upm k < Und * 45 ∧ Ulo k ≤ k ∧ Ukey (Upm (Ulo k)) = Ukey (Upm k) ∧ (Ulo k = 0 ∨ Ukey (Upm (Ulo k - 1)) < Ukey (Upm k))
  --> h2 : ∀ k < Und * 45 - 1, Ukey (Upm k) < Ukey (Upm (k + 1)) ∨ Ukey (Upm k) = Ukey (Upm (k + 1)) ∧ Upm k < Upm (k + 1) ∧ ∀ i < 8, Uoc (Upm k / 45) (csk (Upm k % 45) i) = Uoc (Upm (k + 1) / 45) (csk (Upm (k + 1) % 45) i)
  --> he : Uen < 0
  have ok : UB.OK := ⟨o1, o2, o3, o4, o5⟩
  have ob : Orbitals Un UB.orb := UB.orbitals o1 UC0 UW (fun b i j h => by rw [UW, if_pos (by exact h)]; rfl) (fun b i p => by show UC b i p = _; rw [UC]; rfl) pos
  have hb := CI.SpinOrbitals.interleave (φ := fun _ => UB.orb) fun _ _ => ob
  --> hb : CI.SpinOrbitals (2 * Un) (fun x => x % 2) fun p => UB.orb (p / 2)
  have D : ∀ d < Und, Det (2 * Un) (Uoc d) := fun d h => ⟨(hd d h).1, (hd d h).2.1⟩
  obtain ⟨v, hv⟩ : ∃ v, v = ∑ d ∈ range Und, Ucf d • basis ((range 10).image (Uoc d)) := ⟨_, rfl⟩
  have mem : v ∈ sector (2 * Un) (· % 2) 6 4 := by
    rw [hv]; refine Submodule.sum_mem _ fun d h => Submodule.smul_mem _ _ (basis_mem ?_)
    --> d : ℕ;  h : d ∈ range Und
    --> ⊢ image (Uoc d) (range 10) ⊆ range (2 * Un) ∧ #(image (Uoc d) (range 10)) = 6 + 4 ∧ #({p ∈ image (Uoc d) (range 10) | p % 2 = 0}) = 6 ∧ #({p ∈ image (Uoc d) (range 10) | p % 2 = 1}) = 4
    rw [mem_range] at h
    --> h : d < Und
    have inj := ((D d h).sm subset_rfl).injOn
    --> inj : Set.InjOn (Uoc d) ↑(range 10)
    refine ⟨(D d h).sub subset_rfl, by rw [card_image_of_injOn inj]; rfl, ?_, ?_⟩ <;> rw [card_filter, sum_image inj]
    --> ⊢ (∑ x ∈ range 10, if Uoc d x % 2 = 0 then 1 else 0) = 6
    exacts [(hd d h).2.2.1, (hd d h).2.2.2]
  have E := elements_form (S := S') (c := 0) (v := vv) (w := UB.K) (fun _ => rfl) ⟨fun _ => rfl, ok.bk.symm, by fun_prop, tK ok⟩
  --> E : Elements (form S') 0 (form₁ vv) fun ρ σ => ∫ (y : Space) (z : Space), ρ y * σ z * UB.K y z
  refine ⟨wave 10 6 (2 * Un) (· % 2) (fun p => UB.orb (p / 2)) v, trial_wave hb .., pauli_wave, ?_⟩
  --> ⊢ S'.energy (wave 10 6 (2 * Un) (fun x => x % 2) (fun p => UB.orb (p / 2)) v) < 0
  rw [← form_self, element_wave E hb rfl mem mem]
  --> ⊢ element (2 * Un) (fun x => x % 2) 0 (fun p q => form₁ vv (UB.orb (p / 2)) (UB.orb (q / 2))) (fun p q r s => ∫ (y : Space) (z : Space), (UB.orb (p / 2) * UB.orb (q / 2)) y * (UB.orb (r / 2) * UB.orb (s / 2)) z * UB.K y z) v v < 0
  let h := fun p q => form₁ vv (UB.orb (p / 2)) (UB.orb (q / 2))
  let g := fun p q r s => Q4 UB.K (UB.orb (p / 2)) (UB.orb (q / 2)) (UB.orb (r / 2)) (UB.orb (s / 2))
  have gs : ∀ p q r s, g p q r s = g r s p q := fun _ _ _ _ => Q4_comm ok.bk (UB.trial_orb _) (UB.trial_orb _) (UB.trial_orb _) (UB.trial_orb _)
  have g2 : ∀ p q r s, g p q r s = g q p s r := fun _ _ _ _ => (Q4_12 ..).trans (Q4_34 ..)
  have hs : ∀ p q, h p q = h q p := fun _ _ => form₁_comm ..
  obtain ⟨G, hG⟩ : ∃ G : ℕ → ℕ → ℕ → ℕ → ℝ, ∀ p r q s, G p r q s = if p % 2 = q % 2 ∧ r % 2 = s % 2 then ((if r / 2 = s / 2 then h p q else 0) + if p / 2 = q / 2 then h r s else 0) / 9 + g p q r s else 0 := ⟨_, fun _ _ _ _ => rfl⟩
  have G1 : ∀ p r q s, G p r q s = G q s p r := fun p r q s => by
    --> p r q s : ℕ  ⊢ G p r q s = G q s p r
    simp only [hG, hs q p, hs s r, g2 q p s r, eq_comm (a := q % 2), eq_comm (a := s % 2), eq_comm (a := q / 2), eq_comm (a := s / 2)]
  have G2 : ∀ p r q s, G p r q s = G r p s q := fun p r q s => by
    --> p r q s : ℕ  ⊢ G p r q s = G r p s q
    rw [hG, hG, gs]; /-> ⊢ (if p % 2 = q % 2 ∧ r % 2 = s % 2 then ((if r / 2 = s / 2 then h p q else 0) + if p / 2 = q / 2 then h r s else 0) / 9 + g r s p q else 0) = if r % 2 = s % 2 ∧ p % 2 = q % 2 then ((if p / 2 = q / 2 then h r s else 0) + if r / 2 = s / 2 then h p q else 0) / 9 + g r s p q else 0 -/ exact if_congr and_comm (by ring) rfl
  have GG : ∀ {p r q s}, p < 2 * Un → r < 2 * Un → q < 2 * Un → s < 2 * Un → GS p r q s = G p r q s := fun {p r q s} _ _ _ _ => by
    --> p r q s : ℕ;  x✝³ : p < 2 * Un;  x✝² : r < 2 * Un;  x✝¹ : q < 2 * Un;  x✝ : s < 2 * Un
    --> ⊢ GS p r q s = G p r q s
    have a : p / 2 < Un := by omega
    have b : q / 2 < Un := by omega
    have c : r / 2 < Un := by omega
    have d : s / 2 < Un := by omega
    rw [hG, GS, Gm_eq, G4, ← hh_eq o1 a b, ← hh_eq o1 c d, Bas.eri_eq ok a b c d]
  have f45 := fun e : ℕ => facts45' (e % 45) (by omega)
  --> f45 : ∀ (e : ℕ), cpi (e % 45) < 10 ∧ cpj (e % 45) < 10 ∧ ∀ i < 8, csk (e % 45) i < 10 ∧ ∀ j < i, csk (e % 45) j < csk (e % 45) i
  have FG : ∀ {e f}, e < Und * 45 → f < Und * 45 → FF GS e f = FF G e f := fun {e f} _ _ => by
    --> e f : ℕ;  x✝¹ : e < Und * 45;  x✝ : f < Und * 45  ⊢ FF GS e f = FF G e f
    have a : wp e < _ := (D (e / 45) (by omega)).lt _ (f45 e).1
    --> a : wp e < 2 * Un
    have b : wr e < _ := (D (e / 45) (by omega)).lt _ (f45 e).2.1
    --> b : wr e < 2 * Un
    have c : wp f < _ := (D (f / 45) (by omega)).lt _ (f45 f).1
    --> c : wp f < 2 * Un
    have d : wr f < _ := (D (f / 45) (by omega)).lt _ (f45 f).2.1
    --> d : wr f < 2 * Un
    simp only [FF, anti, GG a b c d, GG a b d c]
  let A := fun e => (range 8).image fun i => Uoc (e / 45) (csk (e % 45) i)
  have key : ∀ e < Und * 45, Ukey e = ∑ p ∈ A e, Uhash p := fun e _ => by
    --> e : ℕ;  x✝ : e < Und * 45  ⊢ Ukey e = ∑ p ∈ A e, Uhash p
    refine (sum_image (StrictMonoOn.injOn fun i _ j hj l => ?_)).symm
    --> i : ℕ;  x✝ : i ∈ ↑(range 8);  j : ℕ;  hj : j ∈ ↑(range 8);  l : i < j
    --> ⊢ Uoc (e / 45) (csk (e % 45) i) < Uoc (e / 45) (csk (e % 45) j)
    have := (f45 e).2.2 j (by simpa using hj)
    --> this : csk (e % 45) j < 10 ∧ ∀ j_1 < j, csk (e % 45) j_1 < csk (e % 45) j
    exact (D (e / 45) (by omega)).mono _ this.1 _ (this.2 i l)
  refine lt_of_eq_of_lt ((ci_eq Ucf D h g G gs hG v hv).trans ((sorted_sum (Und * 45) A (fun e f => wc e * FF G e f) Ukey Upm Ulo ?_ ?_ h1 ?_).trans ?_)) he
  --> ⊢ ∀ (e f : ℕ), wc e * FF G e f = wc f * FF G f e
  · intro e f; simp only [FF, anti]; rw [G1 (wp f) _ (wp e), G1 (wp f) _ (wr e), G2 (wr e)]; /-> e f : ℕ  ⊢ wc e * (wc f * (G (wp e) (wr e) (wp f) (wr f) - G (wp e) (wr e) (wr f) (wp f))) = wc f * (wc e * (G (wp e) (wr e) (wp f) (wr f) - G (wp e) (wr e) (wr f) (wp f))) -/ ring
  --> ⊢ ∀ e < Und * 45, ∀ f < Und * 45, A e = A f → Ukey e = Ukey f
  · intro e he f hf h; /-> hs : ∀ (p q : ℕ), h✝ p q = h✝ q p;  hG : ∀ (p r q s : ℕ), G p r q s = if p % 2 = q % 2 ∧ r % 2 = s % 2 then ((if r / 2 = s / 2 then h✝ p q else 0) + if p / 2 = q / 2 then h✝ r s else 0) / 9 + g p q r s else 0;  e : ℕ;  he : e < Und * 45;  f : ℕ;  hf : f < Und * 45;  h : A e = A f -/ rw [key e he, key f hf, h]
  --> ⊢ ∀ k < Und * 45 - 1, Ukey (Upm k) < Ukey (Upm (k + 1)) ∨ Ukey (Upm k) = Ukey (Upm (k + 1)) ∧ Upm k < Upm (k + 1) ∧ A (Upm k) = A (Upm (k + 1))
  · exact fun k hk => (h2 k hk).imp id fun h => ⟨h.1, h.2.1, image_congr fun i hi => h.2.2 i (by simpa using hi)⟩
  --> ⊢ ∑ k ∈ range (Und * 45), (wc (Upm k) * FF G (Upm k) (Upm k) + 2 * ∑ l ∈ range (k - Ulo k), wc (Upm k) * FF G (Upm k) (Upm (Ulo k + l))) = Uen
  rw [en_eq]; refine sum_congr rfl fun k hk => ?_
  --> k : ℕ;  hk : k ∈ range (Und * 45)
  --> ⊢ wc (Upm k) * FF G (Upm k) (Upm k) + … = wc (Upm k) * (FF GS (Upm k) (Upm k) + 2 * ∑ l ∈ range (k - Ulo k), FF GS (Upm k) (Upm (Ulo k + l)))
  rw [mem_range] at hk
  --> hk : k < Und * 45
  rw [FG (h1 k hk).1 (h1 k hk).1, sum_congr rfl fun l hl => FG (h1 k hk).1 (h1 (Ulo k + l) (by have := mem_range.1 hl; omega)).1, ← mul_sum]; /-> ⊢ wc (Upm k) * FF G (Upm k) (Upm k) + 2 * (wc (Upm k) * ∑ i ∈ range (k - Ulo k), FF G (Upm k) (Upm (Ulo k + i))) = wc (Upm k) * (FF G (Upm k) (Upm k) + 2 * ∑ l ∈ range (k - Ulo k), FF G (Upm k) (Upm (Ulo k + l))) -/ ring
theorem upper (H : Up.Facts) : quantity < UE := by
  obtain ⟨ψ, hψ, hP, hn⟩ := neg H
  --> ψ : (Fin 10 → Space) → ℝ;  hψ : Trial ψ;  hP : Pauli 6 ψ;  hn : S'.energy ψ < 0
  obtain ⟨-, o1, o2, o3, o4, o5, e0, pa, pb, -⟩ := H
  --> o1 : ∀ p < Un, Uob p < 8 ∧ Uoa p < Uno (Uob p) ∧ Uot p < 2 ∧ (Uot p = 0 ∨ 2 ≤ Uob p) ∧ ∀ q < p, ¬(Uot p = Uot q ∧ Uob p = Uob q ∧ Uoa p = Uoa q)
  --> o2 : ∀ j < UJ, 0 ≤ Uga j
  --> o3 : ∀ s < 5, ∀ q < UnQ, ∀ c < Usz s q / 4096 + 1, Uown s (Uoff s q + c) = q
  --> o5 : ∀ b1 < 8, ∀ b2 < 8, ∀ b3 < 8, ∀ b4 < 8, ∀ e < 2, ∀ f < 2, ¬(b2 ≤ b1 ∧ b4 ≤ b3 ∧ 8 * b3 + b4 ≤ 8 * b1 + b2 ∧ (b1 + b2) % 2 = (b3 + b4) % 2 ∧ mm e (b1 / 2) (b2 / 2) = mm f (b3 / 2) (b4 / 2)) ∨ Ujob b1 b2 b3 b4 e < UnQ ∧ Ujb (Ujob b1 b2 b3 b4 e) 0 = b1 ∧ Ujb (Ujob b1 b2 b3 b4 e) 1 = b2 ∧ Ujb (Ujob b1 b2 b3 b4 e) 2 = b3 ∧ Ujb (Ujob b1 b2 b3 b4 e) 3 = b4 ∧ Ujb (Ujob b1 b2 b3 b4 e) 4 = mm e (b1 / 2) (b2 / 2)
  --> e0 : 0 < Ueps
  have ok : UB.OK := ⟨o1, o2, o3, o4, o5⟩
  have t0 : 0 < Utau := by unfold Utau; /-> ⊢ 0 < 1 + 72 * Ueps -/ positivity
  have nu : ∀ (x : Space) z, x ≠ zpt z → Utau * ∑ j ∈ range Ung, UG j * Gs |Ug j| z x ≤ 1 / ‖x - zpt z‖ := fun x z h => by
    --> x : Space;  z : ℝ;  h : x ≠ zpt z  ⊢ Utau * ∑ j ∈ range Ung, UG j * Gs |Ug j| z x ≤ 1 / ‖x - zpt z‖
    have r0 := norm_pos_iff.2 (sub_ne_zero.2 h)
    --> r0 : 0 < ‖x - zpt z‖
    have := pw_nonneg (Upac 0) (Upak 0) (Upaa 0) _ Upax (pa 0 one_pos) (by simp [Upax]) r0.le
    --> this : 0 ≤ 1 + 0 * ‖x - zpt z‖ + 0 * ‖x - zpt z‖ ^ 2 + ∑ i ∈ range 1, ∑ j ∈ range Ung, Upac 0 i j * trm (Upak 0 i j) (Upaa 0 i j) ‖x - zpt z‖
    simp only [sum_range_one, Upac, Upak, Upaa, trm, neg_mul, sum_neg_distrib] at this
    --> this : 0 ≤ … + -∑ x_1 ∈ range Ung, Utau * UG x_1 * (‖x - zpt z‖ ^ 1 * rexp (-(|Ug x_1| * ‖x - zpt z‖ ^ 2)))
    rw [le_div_iff₀ r0, mul_sum, sum_mul]
    --> ⊢ ∑ i ∈ range Ung, Utau * (UG i * Gs |Ug i| z x) * ‖x - zpt z‖ ≤ 1
    refine le_trans (le_of_eq (sum_congr rfl fun j _ => ?_)) (by simpa using this)
    --> j : ℕ;  x✝ : j ∈ range Ung
    --> ⊢ Utau * (UG j * Gs |Ug j| z x) * ‖x - zpt z‖ = Utau * UG j * (‖x - zpt z‖ * rexp (-(|Ug j| * ‖x - zpt z‖ ^ 2)))
    simp only [Gs, neg_mul]; /-> ⊢ Utau * (UG j * rexp (-(|Ug j| * ‖x - zpt z‖ ^ 2))) * ‖x - zpt z‖ = … -/ ring
  have ee : ∀ x y : Space, x ≠ y → 1 / ‖x - y‖ ≤ Utau * UB.K x y + Ucc + Ueps * (1 / ‖x - y‖ ^ 2) := fun x y h => by
    --> x y : Space;  h : x ≠ y  ⊢ 1 / ‖x - y‖ ≤ Utau * UB.K x y + Ucc + Ueps * (1 / ‖x - y‖ ^ 2)
    have r0 := norm_pos_iff.2 (sub_ne_zero.2 h)
    --> r0 : 0 < ‖x - y‖
    have := pw_nonneg (Upbc 0) (Upbk 0) (Upba 0) _ Upbx (pb 0 one_pos) (by simp [Upbx]) r0.le
    --> this : 0 ≤ Ueps + -1 * ‖x - y‖ + Ucc * ‖x - y‖ ^ 2 + ∑ i ∈ range 1, ∑ j ∈ range UJ, Upbc 0 i j * trm (Upbk 0 i j) (Upba 0 i j) ‖x - y‖
    simp only [sum_range_one, Upbc, Upbk, Upba, trm] at this
    --> this : 0 ≤ … + ∑ j ∈ range UJ, Utau * Uco j * (‖x - y‖ ^ 2 * rexp (-Uga j * ‖x - y‖ ^ 2))
    have e : ∑ j ∈ range UJ, Utau * Uco j * (‖x - y‖ ^ 2 * exp (-Uga j * ‖x - y‖ ^ 2)) = Utau * ‖x - y‖ ^ 2 * UB.K x y := by
      simp only [Bas.K, Kg, mul_sum, UB]; /-> ⊢ … = ∑ i ∈ range UJ, Utau * ‖x - y‖ ^ 2 * (Uco i * rexp (-Uga i * ‖x - y‖ ^ 2)) -/ exact sum_congr rfl fun _ _ => by ring
    rw [e] at this; field_simp; /-> this : 0 ≤ Ueps + -1 * ‖x - y‖ + Ucc * ‖x - y‖ ^ 2 + Utau * ‖x - y‖ ^ 2 * UB.K x y  ⊢ ‖x - y‖ ≤ ‖x - y‖ ^ 2 * (Utau * UB.K x y + Ucc) + Ueps -/ linarith
  have one : ∀ x : Space, (∀ A, x ≠ zpt (nucz A) ∧ x ≠ zpt (-nucz A)) → (enuc + 45 * Ucc - UE) / 10 - Vn x ≤ Utau * vv x := fun x h => by
    --> x : Space;  h : ∀ (A : ℕ), x ≠ zpt (nucz A) ∧ x ≠ zpt (-nucz A)
    --> ⊢ (enuc + 45 * Ucc - UE) / 10 - Vn x ≤ Utau * vv x
    have e : vv x = (enuc + 45 * Ucc - UE) / 10 / Utau - ∑ A ∈ range 2, nucq A * (∑ j ∈ range Ung, UG j * Gs |Ug j| (nucz A) x + ∑ j ∈ range Ung, UG j * Gs |Ug j| (-nucz A) x) := by
      rw [vv, Vg, sum_range_succ', add_comm, sub_eq_add_neg (_ / _), sum_comm]; congr 1
      --> ⊢ ∑ A ∈ range 2, UV 0 A * Gss (Ugg 0) (nucz A) x = (enuc + 45 * Ucc - UE) / 10 / Utau
      · simp [UV, Ugg, Gss, Gs]; /-> ⊢ 2 * ((enuc + 45 * Ucc - UE) / (40 * Utau) * (1 + 1)) = (enuc + 45 * Ucc - UE) / 10 / Utau -/ ring
      --> ⊢ ∑ y ∈ range 2, ∑ x_1 ∈ range Ung, UV (x_1 + 1) y * Gss (Ugg (x_1 + 1)) (nucz y) x = -…
      simp only [← sum_add_distrib, mul_sum, ← sum_neg_distrib]
      --> ⊢ … = ∑ x_1 ∈ range 2, ∑ x_2 ∈ range Ung, -(nucq x_1 * (UG x_2 * Gs |Ug x_2| (nucz x_1) x + UG x_2 * Gs |Ug x_2| (-nucz x_1) x))
      refine sum_congr rfl fun A _ => sum_congr rfl fun j _ => ?_
      --> A : ℕ;  x✝¹ : A ∈ range 2;  j : ℕ;  x✝ : j ∈ range Ung
      --> ⊢ UV (j + 1) A * Gss (Ugg (j + 1)) (nucz A) x = -(nucq A * (UG j * Gs |Ug j| (nucz A) x + UG j * Gs |Ug j| (-nucz A) x))
      simp [UV, Ugg, Gss]; /-> ⊢ UG j * nucq A * (Gs |Ug j| (nucz A) x + Gs |Ug j| (-nucz A) x) = nucq A * … -/ ring
    rw [e, mul_sub, mul_div_cancel₀ _ t0.ne', Vn, mul_sum]
    --> ⊢ (enuc + 45 * Ucc - UE) / 10 - ∑ A ∈ range 2, nucq A * (1 / ‖x - zpt (nucz A)‖ + 1 / ‖x - zpt (-nucz A)‖) ≤ (enuc + 45 * Ucc - UE) / 10 - ∑ i ∈ range 2, Utau * (nucq i * (∑ j ∈ range Ung, UG j * Gs |Ug j| (nucz i) x + ∑ j ∈ range Ung, UG j * Gs |Ug j| (-nucz i) x))
    refine sub_le_sub_left (sum_le_sum fun A _ => ?_) _
    --> A : ℕ;  x✝ : A ∈ range 2
    --> ⊢ Utau * (nucq A * (∑ j ∈ range Ung, UG j * Gs |Ug j| (nucz A) x + ∑ j ∈ range Ung, UG j * Gs |Ug j| (-nucz A) x)) ≤ …
    nlinarith [nu x _ (h A).1, nu x _ (h A).2, nucq_pos A]
  have wS : Weight S'.potential := by have := tK ok 10; simp only [S']; /-> this : ∀ (i j : Fin 10), Weight fun x => UB.K (x i) (x j)  ⊢ Weight fun x => 0 + ∑ i, vv (x i) + ∑ i, ∑ j < i, UB.K (x i) (x j) -/ fun_prop
  have wM : Weight (molecule 10 6 nuclei).potential := by fun_prop
  have wH : Weight fun x : Config 10 => ∑ i, ∑ j ∈ Iio i, 1 / ‖x i - x j‖ ^ 2 := by fun_prop
  have I : ∫ x, ((molecule 10 6 nuclei).potential x * ψ x ^ 2 - UE * ψ x ^ 2) ≤ ∫ x, (Utau * (S'.potential x * ψ x ^ 2) + Ueps * ((∑ i, ∑ j ∈ Iio i, 1 / ‖x i - x j‖ ^ 2) * ψ x ^ 2)) := by
    refine integral_mono_ae (by fun_prop) (by fun_prop) ?_
    --> ⊢ (fun x => …) ≤ᵐ[volume] fun x => …
    have a1 : ∀ᵐ y : Space, ∀ A, y ≠ zpt (nucz A) ∧ y ≠ zpt (-nucz A) := ae_all_iff.2 fun A => (Measure.ae_ne _ _).and (Measure.ae_ne _ _)
    filter_upwards [ae_all_iff.2 fun i : Fin 10 => ae_particle (p := fun y => ∀ A, y ≠ zpt (nucz A) ∧ y ≠ zpt (-nucz A)) a1 i, ae_distinct (N := 10)] with x h1 h2
    --> x : Fin 10 → Space;  h1 : ∀ (i : Fin 10) (A : ℕ), x i ≠ zpt (nucz A) ∧ x i ≠ zpt (-nucz A)
    --> h2 : ∀ (i j : Fin 10), i ≠ j → x i ≠ x j
    --> ⊢ (molecule 10 6 nuclei).potential x * ψ x ^ 2 - UE * ψ x ^ 2 ≤ Utau * (S'.potential x * ψ x ^ 2) + Ueps * ((∑ i, ∑ j < i, 1 / ‖x i - x j‖ ^ 2) * ψ x ^ 2)
    have a := sum_le_sum fun i (_ : i ∈ univ) => one (x i) (h1 i)
    --> a : ∑ i, ((enuc + 45 * Ucc - UE) / 10 - Vn (x i)) ≤ ∑ i, Utau * vv (x i)
    have b := pair_le fun i j h => ee (x i) (x j) (h2 i j h)
    --> b : ∑ i, ∑ j < i, 1 / ‖x i - x j‖ ≤ ∑ i, ∑ j < i, (Utau * UB.K (x i) (x j) + Ucc + Ueps * (1 / ‖x i - x j‖ ^ 2))
    simp only [sum_add_distrib, sum45, ← mul_sum] at b
    --> b : ∑ i, ∑ j < i, 1 / ‖x i - x j‖ ≤ Utau * ∑ i, ∑ i_1 < i, UB.K (x i) (x i_1) + 45 * Ucc + Ueps * ∑ i, ∑ i_1 < i, 1 / ‖x i - x i_1‖ ^ 2
    simp only [sum_sub_distrib, ← mul_sum, sum_const, card_univ, Fintype.card_fin, nsmul_eq_mul] at a
    --> a : ↑10 * ((enuc + 45 * Ucc - UE) / 10) - ∑ x_1, Vn (x x_1) ≤ Utau * ∑ i, vv (x i)
    rw [← sub_mul, ← mul_assoc, ← mul_assoc, ← add_mul]
    --> ⊢ ((molecule 10 6 nuclei).potential x - UE) * ψ x ^ 2 ≤ (Utau * S'.potential x + Ueps * ∑ i, ∑ j < i, 1 / ‖x i - x j‖ ^ 2) * ψ x ^ 2
    refine mul_le_mul_of_nonneg_right ?_ (sq_nonneg _)
    --> ⊢ (molecule 10 6 nuclei).potential x - UE ≤ Utau * S'.potential x + Ueps * ∑ i, ∑ j < i, 1 / ‖x i - x j‖ ^ 2
    rw [pot_eq]; simp only [S']; push_cast at a; /-> a : 10 * ((enuc + 45 * Ucc - UE) / 10) - ∑ x_1, Vn (x x_1) ≤ Utau * ∑ i, vv (x i)  ⊢ enuc - ∑ i, Vn (x i) + ∑ i, ∑ j < i, 1 / ‖x i - x j‖ - UE ≤ Utau * (0 + ∑ i, vv (x i) + ∑ i, ∑ j < i, UB.K (x i) (x j)) + … -/ linarith
  rw [integral_sub (by fun_prop) (by fun_prop), integral_add (by fun_prop) (by fun_prop)] at I
  --> I : (∫ (a : Fin 10 → Space), (molecule 10 6 nuclei).potential a * ψ a ^ 2) - ∫ (a : Fin 10 → Space), UE * ψ a ^ 2 ≤ (∫ (a : Fin 10 → Space), Utau * (S'.potential a * ψ a ^ 2)) + ∫ (a : Fin 10 → Space), Ueps * ((∑ i, ∑ j < i, 1 / ‖a i - a j‖ ^ 2) * ψ a ^ 2)
  simp only [integral_const_mul] at I
  --> I : … - UE * ∫ (a : Fin 10 → Space), ψ a ^ 2 ≤ (Utau * ∫ (a : Fin 10 → Space), S'.potential a * ψ a ^ 2) + Ueps * ∫ (a : Fin 10 → Space), (∑ i, ∑ j < i, 1 / ‖a i - a j‖ ^ 2) * ψ a ^ 2
  refine (regular_molecule 10 6 nuclei).groundEnergy_lt ((smoothable_pauli 6).admits hψ hP) ?_
  --> ⊢ (molecule 10 6 nuclei).energy ψ < UE * ∫ (x : Config 10), ψ x ^ 2
  have n2 := mul_neg_of_pos_of_neg t0 hn
  --> n2 : Utau * S'.energy ψ < 0
  have h3 := mul_le_mul_of_nonneg_left (hardy_all hψ) e0.le
  --> h3 : Ueps * ∫ (x : Config 10), (∑ i, ∑ j < i, 1 / ‖x i - x j‖ ^ 2) * ψ x ^ 2 ≤ Ueps * (36 * ∑ i, ∫ (x : Config 10), gradSqOf i ψ x)
  rw [energy_eq wS hψ] at n2; rw [energy_eq wM hψ]
  --> n2 : Utau * (∑ i, (∫ (x : Config 10), gradSqOf i ψ x) / (2 * S'.mass i) + ∫ (x : Fin 10 → Space), S'.potential x * ψ x ^ 2) < 0
  --> ⊢ ∑ i, (∫ (x : Config 10), gradSqOf i ψ x) / (2 * (molecule 10 6 nuclei).mass i) + ∫ (x : Fin 10 → Space), (molecule 10 6 nuclei).potential x * ψ x ^ 2 < UE * ∫ (x : Config 10), ψ x ^ 2
  simp only [show ∀ i, S'.mass i = 1 from fun _ => rfl, show ∀ i, (molecule 10 6 nuclei).mass i = 1 from fun _ => rfl, ← sum_div] at n2 ⊢
  --> n2 : Utau * ((∑ i, ∫ (x : Config 10), gradSqOf i ψ x) / (2 * 1) + …) < 0
  --> ⊢ (∑ i, ∫ (x : Config 10), gradSqOf i ψ x) / (2 * 1) + … < UE * ∫ (x : Config 10), ψ x ^ 2
  simp only [Utau] at n2 I
  --> I : … ≤ ((1 + 72 * Ueps) * …) + …;  n2 : (1 + 72 * Ueps) * … < 0
  linarith
end Up
end
end

-- Module Crude
def Crude.Facts : Prop :=
  (∀ «q» : ℕ, «q» < (14 : ℕ) → ((∀ «u» : ℕ, «u» < (13900 : ℕ) → (((Numerics.«Cpax» «u») < (Numerics.«Cpax» («u» + (1 : ℕ)))) ∧ ((((((2 : ℝ) * ((Numerics.«CV» (0 : ℕ) («q» / (7 : ℕ))) - ((Numerics.«Cde») / (4 : ℝ)))) + (∑ «i» ∈ Finset.range ((((3 : ℕ) * (4 : ℕ)) + (10 : ℕ)) … (the rest restates the numerics in Lean)
section
open Finset Real QM Numerics MeasureTheory
noncomputable section
lemma sum_le_sum_of_injOn {α β} [DecidableEq β] {s : Finset α} {t : Finset β} {f : α → ℝ} {g : β → ℝ} (e : α → β) (he : Set.InjOn e s) (ht : image e s ⊆ t) (h : ∀ i ∈ s, f i ≤ g (e i)) (hg : ∀ a ∈ t, a ∉ image e s → 0 ≤ g a) : ∑ i ∈ s, f i ≤ ∑ j ∈ t, g j :=
  (sum_le_sum h).trans ((sum_image he).ge.trans (sum_le_sum_of_subset_of_nonneg ht hg))
@[fun_prop] theorem trial_trm {a : ℝ} (ha : 0 < a) (k : ℕ) : Trial (trm k a) := by
  have : trm k a = Zg k a 0 := by funext r; /-> r : ℝ  ⊢ trm k a r = Zg k a 0 r -/ simp [trm, Zg, Ga]
  rw [this]; apply trial_Zg; /-> ⊢ 0 < a -/ exact ha
theorem int_trm {a : ℝ} (ha : 0 < a) (k : ℕ) {f : ℝ → ℝ} (hf : Tempered f) :
    Integrable (fun r => trm k a r * f r) (volume.restrict (Set.Ioi 0)) :=
  ((trial_trm ha k).mul_tempered hf).integrable.restrict
theorem ioi_deriv {F F' : ℝ → ℝ} (h : ∀ r, HasDerivAt F (F' r) r) (h1 : IntegrableOn F (Set.Ioi 0))
    (h2 : IntegrableOn F' (Set.Ioi 0)) : ∫ r in Set.Ioi 0, F' r = -F 0 := by
  rw [integral_Ioi_of_hasDerivAt_of_tendsto' (fun x _ => h x) h2
    (tendsto_zero_of_hasDerivAt_of_integrableOn_Ioi (fun x _ => h x) h2 h1), zero_sub]
theorem hmom_eq {a : ℝ} (ha : 0 < a) (k : ℕ) : ∫ r in Set.Ioi 0, trm k a r = hmom k a := by
  have I : ∀ k, Integrable (trm k a) (volume.restrict (Set.Ioi 0)) := fun k => (trial_trm ha k).integrable.restrict
  have R : ∀ k : ℕ, k * (∫ r in Set.Ioi 0, trm (k-1) a r) - 2*a*∫ r in Set.Ioi 0, trm (k+1) a r = -trm k a 0 := fun k => by
    --> ⊢ (↑k * ∫ (r : ℝ) in Set.Ioi 0, trm (k - 1) a r) - 2 * a * ∫ (r : ℝ) in Set.Ioi 0, trm (k + 1) a r = -trm k a 0
    rw [← ioi_deriv (trm_deriv k a) (I k) (((I _).const_mul _).sub ((I _).const_mul _)),
      integral_sub ((I _).const_mul _) ((I _).const_mul _), integral_const_mul, integral_const_mul]
  induction k using Nat.twoStepInduction with
  --> ⊢ ∫ (r : ℝ) in Set.Ioi 0, trm 0 a r = hmom 0 a
  | zero => simpa [trm, hmom] using integral_gaussian_Ioi a
  | one =>
    --> ⊢ ∫ (r : ℝ) in Set.Ioi 0, trm 1 a r = hmom 1 a
    have h := R 0
    --> h : (↑0 * ∫ (r : ℝ) in Set.Ioi 0, trm (0 - 1) a r) - 2 * a * ∫ (r : ℝ) in Set.Ioi 0, trm (0 + 1) a r = -trm 0 a 0
    have e : trm 0 a 0 = 1 := by simp [trm]
    have e2 : hmom 1 a = 1/(2*a) := by simp [hmom]
    rw [e] at h; rw [e2, eq_div_iff (by positivity)]; simp at h; /-> h : 2 * a * ∫ (r : ℝ) in Set.Ioi 0, trm 1 a r = 1  ⊢ (∫ (r : ℝ) in Set.Ioi 0, trm 1 a r) * (2 * a) = 1 -/ linarith
  | more k ih _ =>
    --> ih : ∫ (r : ℝ) in Set.Ioi 0, trm k a r = hmom k a
    --> a✝ : ∫ (r : ℝ) in Set.Ioi 0, trm (k + 1) a r = hmom (k + 1) a
    --> ⊢ ∫ (r : ℝ) in Set.Ioi 0, trm (k + 2) a r = hmom (k + 2) a
    have h := R (k+1)
    --> h : (↑(k + 1) * ∫ (r : ℝ) in Set.Ioi 0, trm (k + 1 - 1) a r) - 2 * a * ∫ (r : ℝ) in Set.Ioi 0, trm (k + 1 + 1) a r = -trm (k + 1) a 0
    have e : trm (k+1) a 0 = 0 := by simp [trm]
    have e2 : hmom (k+2) a = hmom k a * ((k+1 : ℕ)/(2*a)) := by
      simp only [hmom]
      --> ⊢ (if (k + 2) % 2 = 0 then √(π / a) / 2 else 1 / (2 * a)) * ∏ i ∈ range ((k + 2) / 2), ↑((k + 2) % 2 + 2 * i + 1) / (2 * a) = ((if k % 2 = 0 then √(π / a) / 2 else 1 / (2 * a)) * ∏ i ∈ range (k / 2), ↑(k % 2 + 2 * i + 1) / (2 * a)) * (↑(k + 1) / (2 * a))
      rw [show (k+2)/2 = k/2+1 by omega, Nat.add_mod_right, prod_range_succ, Nat.mod_add_div, mul_assoc]
    rw [e, Nat.add_sub_cancel, ih] at h; rw [e2]; field_simp; /-> h : ↑(k + 1) * hmom k a - 2 * a * ∫ (r : ℝ) in Set.Ioi 0, trm (k + 1 + 1) a r = -0  ⊢ (∫ (r : ℝ) in Set.Ioi 0, trm (k + 2) a r) * 2 * a = hmom k a * ↑(k + 1) -/ linarith
theorem hmom_pos {a : ℝ} (ha : 0 < a) (k : ℕ) : 0 < hmom k a := by
  simp only [hmom]; /-> ⊢ 0 < (if k % 2 = 0 then √(π / a) / 2 else 1 / (2 * a)) * ∏ i ∈ range (k / 2), ↑(k % 2 + 2 * i + 1) / (2 * a) -/ refine mul_pos (by split_ifs <;> positivity) (prod_pos fun i _ => by positivity)
theorem test_deriv {R : ℝ → ℝ} (h : Test R) : Test (deriv R) :=
  ⟨(contDiff_infty_iff_deriv.1 h.1).2, h.2.deriv⟩
theorem poincare {a : ℝ} (ha : 0 < a) (k : ℕ) {R : ℝ → ℝ} (hR : Test R) :
    -(4*a/hmom k a) * (∫ r in Set.Ioi 0, trm k a r * R r)^2 ≤
      ∫ r in Set.Ioi 0, trm k a r * (deriv R r^2 - 4*a*R r^2) := by
  have hD := test_deriv hR
  --> hD : Test (deriv R)
  have t1 : Tempered R := by fun_prop
  have t2 : Tempered (deriv R) := by generalize deriv R = D at hD; /-> D : ℝ → ℝ;  hD : Test D  ⊢ Tempered D -/ fun_prop
  have dR : Differentiable ℝ R := (contDiff_infty_iff_deriv.1 hR.1).1
  have dR' : ∀ r, HasDerivAt R (deriv R r) r := fun r => (dR r).hasDerivAt
  generalize deriv R = D at *
  --> D : ℝ → ℝ;  hD : Test D;  t2 : Tempered D;  dR' : ∀ (r : ℝ), HasDerivAt R (D r) r
  --> ⊢ … ≤ ∫ (r : ℝ) in Set.Ioi 0, trm k a r * (D r ^ 2 - 4 * a * R r ^ 2)
  obtain ⟨c, c0, hc⟩ : ∃ c : ℝ, 0 < c ∧ (k+1 : ℝ) = 2*a*c^2 :=
    ⟨√((k+1)/(2*a)), by positivity, by rw [sq_sqrt (by positivity)]; /-> ⊢ ↑k + 1 = 2 * a * ((↑k + 1) / (2 * a)) -/ field_simp⟩
  let φ : ℝ → ℝ := fun r => trm k a r * (D r^2 - 4*a*(R r - R c)^2)
  have iφ : Integrable φ := ((trial_trm ha k).mul_tempered (by fun_prop)).integrable
  let B : ℝ → ℝ := fun r => 2 * trm (k+1) a r * (R r - R c)^2 / (r^2 - c^2)
  have cq : Continuous (dslope R c) := by
    rw [← continuousOn_univ, continuousOn_dslope Filter.univ_mem]; /-> ⊢ ContinuousOn R Set.univ ∧ DifferentiableAt ℝ R c -/ exact ⟨dR.continuous.continuousOn, dR c⟩
  have cR := dR.continuous
  --> cR : Continuous R
  have cB : ContinuousOn B (Set.Ici 0) := by
    refine ContinuousOn.congr (f := fun r => 2 * trm (k+1) a r * (R r - R c) * dslope R c r / (r + c)) ?_ fun r hr => ?_
    --> ⊢ ContinuousOn (fun r => 2 * trm (k + 1) a r * (R r - R c) * dslope R c r / (r + c)) (Set.Ici 0)
    · refine ContinuousOn.div (by simp only [trm]; fun_prop) (by fun_prop) fun r hr => ?_
      --> r : ℝ;  hr : r ∈ Set.Ici 0  ⊢ r + c ≠ 0
      have : 0 ≤ r := hr
      positivity
    --> r : ℝ;  hr : r ∈ Set.Ici 0
    --> ⊢ B r = (fun r => 2 * trm (k + 1) a r * (R r - R c) * dslope R c r / (r + c)) r
    · have : 0 ≤ r := hr
      by_cases h : r = c
      --> h : r = c
      · simp [B, h]
      --> h : ¬r = c
      · simp only [B]; rw [dslope_of_ne _ h, slope_def_field, show r^2-c^2 = (r-c)*(r+c) by ring]
        --> ⊢ 2 * trm (k + 1) a r * (R r - R c) ^ 2 / ((r - c) * (r + c)) = 2 * trm (k + 1) a r * (R r - R c) * ((R r - R c) / (r - c)) / (r + c)
        have := sub_ne_zero.2 h
        --> this : r - c ≠ 0
        field_simp
  have key : ∀ x y, 0 ≤ x → x ≤ y → (∀ r ∈ Set.Ioo x y, r^2 - c^2 ≠ 0) → B y - B x ≤ ∫ r in x..y, φ r := by
    intro x y hx hxy hn
    --> x y : ℝ;  hx : 0 ≤ x;  hxy : x ≤ y;  hn : ∀ r ∈ Set.Ioo x y, r ^ 2 - c ^ 2 ≠ 0
    refine intervalIntegral.sub_le_integral_of_hasDeriv_right_of_le hxy (cB.mono fun r hr => hx.trans hr.1)
      (g' := fun r => φ r - trm k a r * (D r - 2*r*(R r - R c)/(r^2-c^2))^2) (fun r hr => ?_) iφ.integrableOn fun r hr => ?_
    --> r : ℝ;  hr : r ∈ Set.Ioo x y
    --> ⊢ HasDerivWithinAt B (φ r - trm k a r * (D r - 2 * r * (R r - R c) / (r ^ 2 - c ^ 2)) ^ 2) (Set.Ioi r) r
    · have := hn r hr
      --> this : r ^ 2 - c ^ 2 ≠ 0
      refine (((((trm_deriv (k+1) a r).const_mul 2).fun_mul (((dR' r).sub_const (R c)).fun_pow 2)).fun_div
        (((hasDerivAt_id' r).fun_pow 2).sub_const (c^2)) this).congr_deriv ?_).hasDerivWithinAt
      --> ⊢ ((2 * (↑(k + 1) * trm (k + 1 - 1) a r - 2 * a * trm (k + 1 + 1) a r) * (R r - R c) ^ 2 + 2 * trm (k + 1) a r * (↑2 * (R r - R c) ^ (2 - 1) * D r)) * (r ^ 2 - c ^ 2) - 2 * trm (k + 1) a r * (R r - R c) ^ 2 * (↑2 * r ^ (2 - 1) * 1)) / (r ^ 2 - c ^ 2) ^ 2 = φ r - …
      simp only [φ, trm, Nat.add_sub_cancel]; push_cast; rw [hc]; field_simp; /-> ⊢ 2 ^ 2 * (R r - R c) * ((a * (c ^ 2 * r ^ k - r ^ (k + 1 + 1)) * (R r - R c) + r ^ (k + 1) * D r) * (r ^ 2 - c ^ 2) - r * (R r - R c) * r ^ (k + 1)) = r ^ k * ((r ^ 2 - c ^ 2) ^ 2 * (D r ^ 2 - a * (R r - R c) ^ 2 * 4) - (D r * (r ^ 2 - c ^ 2) - 2 * r * (R r - R c)) ^ 2) -/ ring
    --> r : ℝ;  hr : r ∈ Set.Ioo x y
    --> ⊢ φ r - trm k a r * (D r - 2 * r * (R r - R c) / (r ^ 2 - c ^ 2)) ^ 2 ≤ φ r
    · exact sub_le_self _ (mul_nonneg (trm_nonneg _ _ (hx.trans hr.1.le)) (sq_nonneg _))
  have pos : 0 ≤ ∫ r in Set.Ioi 0, φ r := by
    refine ge_of_tendsto (intervalIntegral_tendsto_integral_Ioi 0 iφ.integrableOn Filter.tendsto_id) ?_
    --> ⊢ ∀ᶠ (c : ℝ) in Filter.atTop, 0 ≤ ∫ (x : ℝ) in 0..id c, φ x
    filter_upwards [Filter.eventually_ge_atTop c] with X hX
    --> X : ℝ;  hX : c ≤ X  ⊢ 0 ≤ ∫ (x : ℝ) in 0..id X, φ x
    have h1 := key 0 c le_rfl c0.le fun r hr => by nlinarith [hr.1, hr.2]
    --> h1 : B c - B 0 ≤ ∫ (r : ℝ) in 0..c, φ r
    have h2 := key c X c0.le hX fun r hr => by nlinarith [hr.1, hr.2]
    --> h2 : B X - B c ≤ ∫ (r : ℝ) in c..X, φ r
    have h3 : B 0 = 0 := by simp [B, trm]
    have h4 : 0 ≤ B X := div_nonneg (by have := trm_nonneg (k+1) a (c0.le.trans hX); positivity) (by nlinarith)
    rw [id, ← intervalIntegral.integral_add_adjacent_intervals (b := c) iφ.intervalIntegrable iφ.intervalIntegrable]
    --> ⊢ 0 ≤ (∫ (x : ℝ) in 0..c, φ x) + ∫ (x : ℝ) in c..X, φ x
    linarith
  have e : φ = fun r => trm k a r * (D r^2 - 4*a*R r^2) + (8*a*R c * (trm k a r * R r) - 4*a*R c^2 * trm k a r) := by
    funext r; simp only [φ]; /-> r : ℝ  ⊢ trm k a r * (D r ^ 2 - 4 * a * (R r - R c) ^ 2) = … -/ ring
  have i1 := (int_trm ha k t1).const_mul (8*a*R c)
  --> i1 : Integrable (fun x => 8 * a * R c * (trm k a x * R x)) (volume.restrict (Set.Ioi 0))
  have i2 := ((trial_trm ha k).integrable.restrict (s := Set.Ioi 0) (μ := volume)).const_mul (4*a*R c^2)
  --> i2 : Integrable (fun x => 4 * a * R c ^ 2 * trm k a x) (volume.restrict (Set.Ioi 0))
  rw [e, integral_add (int_trm ha k (by fun_prop)) (by exact i1.sub i2), integral_sub i1 i2, integral_const_mul, integral_const_mul, hmom_eq ha] at pos
  --> pos : 0 ≤ (∫ (a_1 : ℝ) in Set.Ioi 0, trm k a a_1 * (D a_1 ^ 2 - 4 * a * R a_1 ^ 2)) + ((8 * a * R c * ∫ (a_1 : ℝ) in Set.Ioi 0, trm k a a_1 * R a_1) - 4 * a * R c ^ 2 * hmom k a)
  have hp := hmom_pos ha k
  --> hp : 0 < hmom k a
  generalize (∫ r in Set.Ioi 0, trm k a r * R r) = I at *
  --> I : ℝ;  pos : 0 ≤ … + (8 * a * R c * I - 4 * a * R c ^ 2 * hmom k a)
  --> ⊢ -(4 * a / hmom k a) * I ^ 2 ≤ ∫ (r : ℝ) in Set.Ioi 0, trm k a r * (D r ^ 2 - 4 * a * R r ^ 2)
  have : 0 ≤ 4*a/hmom k a * (I - R c * hmom k a)^2 := by positivity
  have e : 4*a/hmom k a * (I - R c * hmom k a)^2 = 4*a/hmom k a * I^2 - (8*a*R c*I - 4*a*R c^2*hmom k a) := by field_simp; /-> ⊢ 4 * (I - hmom k a * R c) ^ 2 = 4 * I ^ 2 - hmom k a * R c * (I * 8 - 4 * hmom k a * R c) -/ ring
  linarith
def jacF (b u v : ℝ) (R : ℝ → ℝ) (r : ℝ) : ℝ := trm 2 b r * deriv R r^2 - (∑ x ∈ range 4, jac x b u v * trm x b r) * R r^2
theorem jacobi {b : ℝ} (hb : 0 < b) (u v : ℝ) {R : ℝ → ℝ} (hR : Test R) :
    Integrable (jacF b u v R) (volume.restrict (Set.Ioi 0)) ∧ 0 ≤ ∫ r in Set.Ioi 0, jacF b u v R r := by
  have hD := test_deriv hR
  --> hD : Test (deriv R)
  have t1 : Tempered R := by fun_prop
  have dR' : ∀ r, HasDerivAt R (deriv R r) r := fun r => ((contDiff_infty_iff_deriv.1 hR.1).1 r).hasDerivAt
  have e : jacF b u v R = fun r => trm 0 b r * (r^2*deriv R r^2 - (u+2*v*r-2*b*r^2*(u+v*r)-(u+v*r)^2) * R r^2) := by
    funext r; simp [jacF, sum_range_succ, jac, trm]; /-> r : ℝ  ⊢ r ^ 2 * rexp (-(b * r ^ 2)) * deriv R r ^ 2 - ((u - u * u) * rexp (-(b * r ^ 2)) + (2 * v - 2 * u * v) * (r * rexp (-(b * r ^ 2))) + (-(2 * b * u) - v * v) * (r ^ 2 * rexp (-(b * r ^ 2))) + -(2 * b * v * (r ^ 3 * rexp (-(b * r ^ 2))))) * R r ^ 2 = rexp (-(b * r ^ 2)) * … -/ ring
  rw [e]; generalize deriv R = D at *
  --> D : ℝ → ℝ;  hD : Test D;  dR' : ∀ (r : ℝ), HasDerivAt R (D r) r
  --> e : jacF b u v R = fun r => trm 0 b r * (r ^ 2 * D r ^ 2 - …)
  --> ⊢ Integrable (fun r => trm 0 b r * (r ^ 2 * D r ^ 2 - (u + 2 * v * r - 2 * b * r ^ 2 * (u + v * r) - (u + v * r) ^ 2) * R r ^ 2)) (volume.restrict (Set.Ioi 0)) ∧ 0 ≤ ∫ (r : ℝ) in Set.Ioi 0, (fun r => trm 0 b r * (r ^ 2 * D r ^ 2 - (u + 2 * v * r - 2 * b * r ^ 2 * (u + v * r) - (u + v * r) ^ 2) * R r ^ 2)) r
  have t2 : Tempered D := by fun_prop
  have i1 := int_trm hb 0 (f := fun r => r^2*D r^2 - (u+2*v*r-2*b*r^2*(u+v*r)-(u+v*r)^2) * R r^2) (by fun_prop)
  --> i1 : Integrable (fun r => trm 0 b r * (r ^ 2 * D r ^ 2 - (u + 2 * v * r - 2 * b * r ^ 2 * (u + v * r) - (u + v * r) ^ 2) * R r ^ 2)) (volume.restrict (Set.Ioi 0))
  have i2 := int_trm hb 0 (f := fun r => (r*D r + (u+v*r) * R r)^2) (by fun_prop)
  --> i2 : Integrable (fun r => trm 0 b r * (r * D r + (u + v * r) * R r) ^ 2) (volume.restrict (Set.Ioi 0))
  refine ⟨i1, ?_⟩
  --> ⊢ 0 ≤ ∫ (r : ℝ) in Set.Ioi 0, (fun r => trm 0 b r * (r ^ 2 * D r ^ 2 - (u + 2 * v * r - 2 * b * r ^ 2 * (u + v * r) - (u + v * r) ^ 2) * R r ^ 2)) r
  have := ioi_deriv (F := fun r => trm 0 b r * (r*(u+v*r)*R r^2)) (fun r =>
    ((trm_deriv 0 b r).fun_mul (((hasDerivAt_id' r).fun_mul (((hasDerivAt_id' r).const_mul v).const_add u)).fun_mul ((dR' r).fun_pow 2))).congr_deriv
      (by simp [trm]; ring)) (int_trm hb 0 (by fun_prop)) (i2.sub i1)
  --> this : ∫ (r : ℝ) in Set.Ioi 0, ((fun r => trm 0 b r * (r * D r + (u + v * r) * R r) ^ 2) - fun r => trm 0 b r * (r ^ 2 * D r ^ 2 - (u + 2 * v * r - 2 * b * r ^ 2 * (u + v * r) - (u + v * r) ^ 2) * R r ^ 2)) r = -(trm 0 b 0 * (0 * (u + v * 0) * R 0 ^ 2))
  simp only [Pi.sub_apply] at this
  --> this : ∫ (r : ℝ) in Set.Ioi 0, … - … = …
  rw [integral_sub i2 i1] at this
  --> this : (∫ (a : ℝ) in Set.Ioi 0, trm 0 b a * (a * D a + (u + v * a) * R a) ^ 2) - ∫ (a : ℝ) in Set.Ioi 0, trm 0 b a * (a ^ 2 * D a ^ 2 - (u + 2 * v * a - 2 * b * a ^ 2 * (u + v * a) - (u + v * a) ^ 2) * R a ^ 2) = …
  have p : 0 ≤ ∫ r in Set.Ioi 0, trm 0 b r * (r*D r + (u+v*r) * R r)^2 := integral_nonneg fun r => by simp only [trm, pow_zero, Pi.zero_apply]; /-> r : ℝ  ⊢ 0 ≤ 1 * rexp (-b * r ^ 2) * (r * D r + (u + v * r) * R r) ^ 2 -/ positivity
  simp only [zero_mul, mul_zero] at this; /-> this : (∫ (a : ℝ) in Set.Ioi 0, trm 0 b a * (a * D a + (u + v * a) * R a) ^ 2) - ∫ (a : ℝ) in Set.Ioi 0, trm 0 b a * (a ^ 2 * D a ^ 2 - (u + 2 * v * a - 2 * b * a ^ 2 * (u + v * a) - (u + v * a) ^ 2) * R a ^ 2) = -0 -/ linarith
theorem Cg_nn (j : ℕ) : 0 ≤ Cg j := by simp only [Cg]; /-> ⊢ 0 ≤ if j = 0 then 0.0 else |Cg0 j| -/ split_ifs <;> norm_num
def vA (A : ℕ) (r : ℝ) : ℝ := ∑ j ∈ range (Cng+1), CV j A * exp (-Cg j * r^2) - Cde/4
theorem sum_Cbe {q : ℕ} (h : Cnb q ≤ 10) (f : ℕ → ℝ) : ∑ i ∈ range 10, Cbe q i * f i = ∑ i ∈ range (Cnb q), |Cbb (Cbo q + i)| * f i := by
  rw [← sum_subset (range_mono h) fun i _ hi => by simp [Cbe, mem_range.not.1 hi]]
  --> ⊢ ∑ x ∈ range (Cnb q), Cbe q x * f x = ∑ i ∈ range (Cnb q), |Cbb (Cbo q + i)| * f i
  exact sum_congr rfl fun i hi => by simp [Cbe, mem_range.1 hi]
theorem crude_rad (H : Crude.Facts) {q : ℕ} (hq : q < 14) {R : ℝ → ℝ} (hR : Test R) :
    -∑ i ∈ range (Cnb q), Clam (Cbo q + i) * (∫ r in Set.Ioi 0, trm (Cbk (Cbo q + i) + 2) (pz (Cba (Cbo q + i))) r * R r)^2 ≤
      radialEnergy (fun _ => |Cw (q/7)|) (vA (q/7)) (q%7) R := by
  obtain ⟨h1, h2, -, h4, -⟩ := H
  --> h4 : ∀ q < 14, Cnb q ≤ 10 ∧ ∀ i < Cnb q, Cbq (Cbo q + i) = q ∧ ∀ m < q % 7 + 1, Cbo q + i < CnC m
  have hD := test_deriv hR
  --> hD : Test (deriv R)
  have J := fun i => jacobi (pz_pos (Cj q i 0)) (Cj q i 1) (Cj q i 2) hR
  --> J : ∀ (i : ℕ), Integrable (jacF (pz (Cj q i 0)) (Cj q i 1) (Cj q i 2) R) (volume.restrict (Set.Ioi 0)) ∧ 0 ≤ ∫ (r : ℝ) in Set.Ioi 0, jacF (pz (Cj q i 0)) (Cj q i 1) (Cj q i 2) R r
  let P : ℕ → ℝ → ℝ := fun i r => trm (Cbk (Cbo q + i) + 2) (pz (Cba (Cbo q + i))) r * (deriv R r^2 - 4*pz (Cba (Cbo q + i))*R r^2)
  have iP : ∀ i, Integrable (P i) (volume.restrict (Set.Ioi 0)) := fun i => int_trm (pz_pos _) _ (by generalize deriv R = D at hD; /-> i : ℕ;  D : ℝ → ℝ;  hD : Test D  ⊢ Tempered fun r => D r ^ 2 - 4 * pz (Cba (Cbo q + i)) * R r ^ 2 -/ fun_prop)
  have i1 := integrable_finsetSum (range 3) fun i _ => (J i).1.const_mul |Cj q i 3|
  --> i1 : Integrable (fun a => ∑ i ∈ range 3, |Cj q i 3| * jacF (pz (Cj q i 0)) (Cj q i 1) (Cj q i 2) R a) (volume.restrict (Set.Ioi 0))
  have i2 := integrable_finsetSum (range 10) fun i _ => (iP i).const_mul (Cbe q i)
  --> i2 : Integrable (fun a => ∑ i ∈ range 10, Cbe q i * P i a) (volume.restrict (Set.Ioi 0))
  refine le_trans ?_ (setIntegral_mono_on (i1.add i2) (Integrable.restrict ?_) measurableSet_Ioi fun r hr => ?_)
  --> ⊢ … ≤ ∫ (x : ℝ) in Set.Ioi 0, ((fun a => ∑ i ∈ range 3, |Cj q i 3| * jacF (pz (Cj q i 0)) (Cj q i 1) (Cj q i 2) R a) + fun a => ∑ i ∈ range 10, Cbe q i * P i a) x
  · simp only [Pi.add_apply]
    --> ⊢ … ≤ ∫ (x : ℝ) in Set.Ioi 0, ∑ i ∈ range 3, |Cj q i 3| * jacF (pz (Cj q i 0)) (Cj q i 1) (Cj q i 2) R x + ∑ i ∈ range 10, Cbe q i * P i x
    rw [integral_add i1 i2, integral_finsetSum _ fun i _ => (J i).1.const_mul _, integral_finsetSum _ fun i _ => (iP i).const_mul _]
    --> ⊢ … ≤ (∑ i ∈ range 3, ∫ (a : ℝ) in Set.Ioi 0, |Cj q i 3| * jacF (pz (Cj q i 0)) (Cj q i 1) (Cj q i 2) R a) + ∑ i ∈ range 10, ∫ (a : ℝ) in Set.Ioi 0, Cbe q i * P i a
    simp only [integral_const_mul]
    --> ⊢ … ≤ (∑ x ∈ range 3, |Cj q x 3| * ∫ (a : ℝ) in Set.Ioi 0, jacF (pz (Cj q x 0)) (Cj q x 1) (Cj q x 2) R a) + ∑ x ∈ range 10, Cbe q x * ∫ (a : ℝ) in Set.Ioi 0, P x a
    rw [sum_Cbe (h4 q hq).1, ← sum_neg_distrib]
    --> ⊢ ∑ x ∈ range (Cnb q), -(Clam (Cbo q + x) * (∫ (r : ℝ) in Set.Ioi 0, trm (Cbk (Cbo q + x) + 2) (pz (Cba (Cbo q + x))) r * R r) ^ 2) ≤ … + ∑ i ∈ range (Cnb q), |Cbb (Cbo q + i)| * ∫ (a : ℝ) in Set.Ioi 0, P i a
    refine le_add_of_nonneg_of_le (sum_nonneg fun i _ => mul_nonneg (abs_nonneg _) (J i).2) (sum_le_sum fun i _ => ?_)
    --> i : ℕ;  x✝ : i ∈ range (Cnb q)
    --> ⊢ -(Clam (Cbo q + i) * (∫ (r : ℝ) in Set.Ioi 0, trm (Cbk (Cbo q + i) + 2) (pz (Cba (Cbo q + i))) r * R r) ^ 2) ≤ …
    refine le_trans (le_of_eq ?_) (mul_le_mul_of_nonneg_left (poincare (pz_pos _) _ hR) (abs_nonneg _))
    --> ⊢ … = |Cbb (Cbo q + i)| * (-(4 * pz (Cba (Cbo q + i)) / hmom (Cbk (Cbo q + i) + 2) (pz (Cba (Cbo q + i)))) * (∫ (r : ℝ) in Set.Ioi 0, trm (Cbk (Cbo q + i) + 2) (pz (Cba (Cbo q + i))) r * R r) ^ 2)
    simp only [Clam]; /-> ⊢ -(|Cbb (Cbo q + i)| * … * …) = |Cbb (Cbo q + i)| * (-(4 * pz (Cba (Cbo q + i)) / hmom (Cbk (Cbo q + i) + 2) (pz (Cba (Cbo q + i)))) * (∫ (r : ℝ) in Set.Ioi 0, trm (Cbk (Cbo q + i) + 2) (pz (Cba (Cbo q + i))) r * R r) ^ 2) -/ ring
  --> ⊢ Integrable (fun r => (fun x => |Cw (q / 7)|) r * ((r ^ 2 * deriv R r ^ 2 + ↑(q % 7) * (↑(q % 7) + 1) * R r ^ 2) / 2) + r ^ 2 * vA (q / 7) r * R r ^ 2) volume
  · have c1 := hR.1.continuous; have c2 := hD.1.continuous
    --> c1 : Continuous R;  c2 : Continuous (deriv R)
    refine Continuous.integrable_of_hasCompactSupport (by generalize deriv R = D at c2; unfold vA; fun_prop) ?_
    --> ⊢ HasCompactSupport fun r => …
    refine HasCompactSupport.intro (hR.2.union hD.2) fun r hr => ?_
    --> r : ℝ;  hr : r ∉ tsupport R ∪ tsupport (deriv R)
    --> ⊢ (fun x => |Cw (q / 7)|) r * ((r ^ 2 * deriv R r ^ 2 + ↑(q % 7) * (↑(q % 7) + 1) * R r ^ 2) / 2) + r ^ 2 * vA (q / 7) r * R r ^ 2 = 0
    rw [Set.mem_union, not_or] at hr
    --> hr : r ∉ tsupport R ∧ r ∉ tsupport (deriv R)
    simp [image_eq_zero_of_notMem_tsupport hr.1, image_eq_zero_of_notMem_tsupport hr.2]
  --> r : ℝ;  hr : r ∈ Set.Ioi 0
  --> ⊢ ((fun a => ∑ i ∈ range 3, |Cj q i 3| * jacF (pz (Cj q i 0)) (Cj q i 1) (Cj q i 2) R a) + fun a => ∑ i ∈ range 10, Cbe q i * P i a) r ≤ (fun x => |Cw (q / 7)|) r * ((r ^ 2 * deriv R r ^ 2 + ↑(q % 7) * (↑(q % 7) + 1) * R r ^ 2) / 2) + r ^ 2 * vA (q / 7) r * R r ^ 2
  have r0 : 0 ≤ r := le_of_lt hr
  have a := pw_nonneg (Cpac q) (Cpak q) (Cpaa q) _ Cpax (h1 q hq) (by simp [Cpax]) r0
  --> a : 0 ≤ |Cw (q / 7)| * (↑(q % 7) * (↑(q % 7) + 1)) / 2 + 0 * r + (CV 0 (q / 7) - Cde / 4) * r ^ 2 + ∑ i ∈ range (3 * 4 + 10 + Cng), ∑ j ∈ range 1, Cpac q i j * trm (Cpak q i j) (Cpaa q i j) r
  have b := pw_nonneg (Cpbc q) (Cpbk q) (Cpba q) _ Cpbx (h2 q hq) (by simp [Cpbx]) r0
  --> b : 0 ≤ |Cw (q / 7)| / 2 + 0 * r + 0 * r ^ 2 + ∑ i ∈ range (3 + 10), ∑ j ∈ range 1, Cpbc q i j * trm (Cpbk q i j) (Cpba q i j) r
  rw [sum_range_add, sum_range_add] at a; rw [sum_range_add] at b
  --> a : 0 ≤ … + (∑ x ∈ range (3 * 4), ∑ j ∈ range 1, Cpac q x j * trm (Cpak q x j) (Cpaa q x j) r + ∑ x ∈ range 10, ∑ j ∈ range 1, Cpac q (3 * 4 + x) j * trm (Cpak q (3 * 4 + x) j) (Cpaa q (3 * 4 + x) j) r + ∑ x ∈ range Cng, ∑ j ∈ range 1, Cpac q (3 * 4 + 10 + x) j * trm (Cpak q (3 * 4 + 10 + x) j) (Cpaa q (3 * 4 + 10 + x) j) r)
  --> b : 0 ≤ … + (∑ x ∈ range 3, ∑ j ∈ range 1, Cpbc q x j * trm (Cpbk q x j) (Cpba q x j) r + ∑ x ∈ range 10, ∑ j ∈ range 1, Cpbc q (3 + x) j * trm (Cpbk q (3 + x) j) (Cpba q (3 + x) j) r)
  simp only [sum_range_one, Nat.cast_zero] at a b
  --> a : 0 ≤ … + (∑ x ∈ range (3 * 4), Cpac q x 0 * trm (Cpak q x 0) (Cpaa q x 0) r + ∑ x ∈ range 10, Cpac q (3 * 4 + x) 0 * trm (Cpak q (3 * 4 + x) 0) (Cpaa q (3 * 4 + x) 0) r + ∑ x ∈ range Cng, Cpac q (3 * 4 + 10 + x) 0 * trm (Cpak q (3 * 4 + 10 + x) 0) (Cpaa q (3 * 4 + 10 + x) 0) r)
  --> b : 0 ≤ … + (∑ x ∈ range 3, Cpbc q x 0 * trm (Cpbk q x 0) (Cpba q x 0) r + ∑ x ∈ range 10, Cpbc q (3 + x) 0 * trm (Cpbk q (3 + x) 0) (Cpba q (3 + x) 0) r)
  have e1 : ∑ x ∈ range (3*4), Cpac q x 0 * trm (Cpak q x 0) (Cpaa q x 0) r = ∑ i ∈ range 3, |Cj q i 3| * ∑ x ∈ range 4, jac x (pz (Cj q i 0)) (Cj q i 1) (Cj q i 2) * trm x (pz (Cj q i 0)) r := by
    simp only [mul_sum]; rw [← sum_range_div_mod]
    --> ⊢ … = ∑ p ∈ range (3 * 4), |Cj q (p / 4) 3| * (jac (p % 4) (pz (Cj q (p / 4) 0)) (Cj q (p / 4) 1) (Cj q (p / 4) 2) * trm (p % 4) (pz (Cj q (p / 4) 0)) r)
    refine sum_congr rfl fun x hx => ?_
    --> x : ℕ;  hx : x ∈ range (3 * 4)
    --> ⊢ … = |Cj q (x / 4) 3| * (jac (x % 4) (pz (Cj q (x / 4) 0)) (Cj q (x / 4) 1) (Cj q (x / 4) 2) * trm (x % 4) (pz (Cj q (x / 4) 0)) r)
    have : x < 12 := mem_range.1 hx
    simp only [Cpac, Cpak, Cpaa, this, if_true]; /-> ⊢ |Cj q (x / 4) 3| * … * trm (x % 4) (pz (Cj q (x / 4) 0)) r = |Cj q (x / 4) 3| * (jac (x % 4) (pz (Cj q (x / 4) 0)) (Cj q (x / 4) 1) (Cj q (x / 4) 2) * trm (x % 4) (pz (Cj q (x / 4) 0)) r) -/ ring
  have e2 : ∑ x ∈ range 10, Cpac q (3*4+x) 0 * trm (Cpak q (3*4+x) 0) (Cpaa q (3*4+x) 0) r = ∑ i ∈ range 10, 4*pz (Cba (Cbo q + i)) * Cbe q i * trm (Cbk (Cbo q + i) + 2) (pz (Cba (Cbo q + i))) r := by
    refine sum_congr rfl fun x hx => ?_
    --> x : ℕ;  hx : x ∈ range 10
    --> ⊢ … = 4 * pz (Cba (Cbo q + x)) * Cbe q x * trm (Cbk (Cbo q + x) + 2) (pz (Cba (Cbo q + x))) r
    have : 12+x < 22 := by have := mem_range.1 hx; /-> this : x < 10 -/ omega
    simp [Cpac, Cpak, Cpaa, this]
  have e3 : ∑ x ∈ range Cng, Cpac q (3*4+10+x) 0 * trm (Cpak q (3*4+10+x) 0) (Cpaa q (3*4+10+x) 0) r = r^2*vA (q/7) r - (CV 0 (q/7) - Cde/4)*r^2 := by
    have z : Cg 0 = 0 := by norm_num [Cg]
    have : ∀ x, Cpac q (3*4+10+x) 0 * trm (Cpak q (3*4+10+x) 0) (Cpaa q (3*4+10+x) 0) r = r^2 * (CV (x+1) (q/7) * exp (-Cg (x+1) * r^2)) := fun x => by
      --> x : ℕ  ⊢ … = r ^ 2 * (CV (x + 1) (q / 7) * rexp (-Cg (x + 1) * r ^ 2))
      have : ¬ 22+x < 12 := by omega
      simp [Cpac, Cpak, Cpaa, this, trm]; /-> ⊢ CV (x + 1) (q / 7) * (r ^ 2 * rexp (-(Cg (x + 1) * r ^ 2))) = r ^ 2 * (CV (x + 1) (q / 7) * rexp (-(Cg (x + 1) * r ^ 2))) -/ ring
    simp only [this, ← mul_sum, vA]; rw [sum_range_succ' _ Cng, z]; simp; /-> ⊢ r ^ 2 * ∑ x ∈ range Cng, CV (x + 1) (q / 7) * rexp (-(Cg (x + 1) * r ^ 2)) = r ^ 2 * (∑ x ∈ range Cng, CV (x + 1) (q / 7) * rexp (-(Cg (x + 1) * r ^ 2)) + CV 0 (q / 7) - Cde / 4) - (CV 0 (q / 7) - Cde / 4) * r ^ 2 -/ ring
  have e4 : ∑ x ∈ range 3, Cpbc q x 0 * trm (Cpbk q x 0) (Cpba q x 0) r = ∑ i ∈ range 3, -|Cj q i 3| * trm 0 (pz (Cj q i 0)) r :=
    sum_congr rfl fun x hx => by simp only [Cpbc, Cpbk, Cpba, mem_range.1 hx, if_true]
  have e5 : ∑ x ∈ range 10, Cpbc q (3+x) 0 * trm (Cpbk q (3+x) 0) (Cpba q (3+x) 0) r = ∑ i ∈ range 10, -Cbe q i * trm (Cbk (Cbo q + i)) (pz (Cba (Cbo q + i))) r :=
    sum_congr rfl fun x hx => by simp [Cpbc, Cpbk, Cpba]
  rw [e1, e2, e3] at a; rw [e4, e5] at b
  --> a : 0 ≤ … + (∑ i ∈ range 3, |Cj q i 3| * ∑ x ∈ range 4, jac x (pz (Cj q i 0)) (Cj q i 1) (Cj q i 2) * trm x (pz (Cj q i 0)) r + ∑ i ∈ range 10, 4 * pz (Cba (Cbo q + i)) * Cbe q i * trm (Cbk (Cbo q + i) + 2) (pz (Cba (Cbo q + i))) r + (r ^ 2 * vA (q / 7) r - (CV 0 (q / 7) - Cde / 4) * r ^ 2))
  --> b : 0 ≤ … + (∑ i ∈ range 3, -|Cj q i 3| * trm 0 (pz (Cj q i 0)) r + ∑ i ∈ range 10, -Cbe q i * trm (Cbk (Cbo q + i)) (pz (Cba (Cbo q + i))) r)
  have f1 : ∑ i ∈ range 3, |Cj q i 3| * jacF (pz (Cj q i 0)) (Cj q i 1) (Cj q i 2) R r = -(r^2*deriv R r^2) * (∑ i ∈ range 3, -|Cj q i 3| * trm 0 (pz (Cj q i 0)) r) - R r^2 * ∑ i ∈ range 3, |Cj q i 3| * ∑ x ∈ range 4, jac x (pz (Cj q i 0)) (Cj q i 1) (Cj q i 2) * trm x (pz (Cj q i 0)) r := by
    rw [mul_sum, mul_sum, ← sum_sub_distrib]; /-> ⊢ … = ∑ x ∈ range 3, (-(r ^ 2 * deriv R r ^ 2) * (-|Cj q x 3| * trm 0 (pz (Cj q x 0)) r) - R r ^ 2 * (|Cj q x 3| * ∑ x_1 ∈ range 4, jac x_1 (pz (Cj q x 0)) (Cj q x 1) (Cj q x 2) * trm x_1 (pz (Cj q x 0)) r)) -/ exact sum_congr rfl fun i _ => by simp only [jacF, trm]; ring
  have f2 : ∑ i ∈ range 10, Cbe q i * P i r = -(r^2*deriv R r^2) * (∑ i ∈ range 10, -Cbe q i * trm (Cbk (Cbo q + i)) (pz (Cba (Cbo q + i))) r) - R r^2 * ∑ i ∈ range 10, 4*pz (Cba (Cbo q + i)) * Cbe q i * trm (Cbk (Cbo q + i) + 2) (pz (Cba (Cbo q + i))) r := by
    rw [mul_sum, mul_sum, ← sum_sub_distrib]; /-> ⊢ ∑ i ∈ range 10, Cbe q i * P i r = ∑ x ∈ range 10, (-(r ^ 2 * deriv R r ^ 2) * (-Cbe q x * trm (Cbk (Cbo q + x)) (pz (Cba (Cbo q + x))) r) - R r ^ 2 * (4 * pz (Cba (Cbo q + x)) * Cbe q x * trm (Cbk (Cbo q + x) + 2) (pz (Cba (Cbo q + x))) r)) -/ exact sum_congr rfl fun i _ => by simp only [P, trm]; /-> i : ℕ;  x✝ : i ∈ range 10  ⊢ Cbe q i * (r ^ (Cbk (Cbo q + i) + 2) * rexp (-pz (Cba (Cbo q + i)) * r ^ 2) * (deriv R r ^ 2 - 4 * pz (Cba (Cbo q + i)) * R r ^ 2)) = -(r ^ 2 * deriv R r ^ 2) * (-Cbe q i * (r ^ Cbk (Cbo q + i) * rexp (-pz (Cba (Cbo q + i)) * r ^ 2))) - R r ^ 2 * (4 * pz (Cba (Cbo q + i)) * Cbe q i * (r ^ (Cbk (Cbo q + i) + 2) * rexp (-pz (Cba (Cbo q + i)) * r ^ 2))) -/ ring
  simp only [Pi.add_apply]; rw [f1, f2]
  linarith [mul_nonneg a (sq_nonneg (R r)), mul_nonneg b (sq_nonneg (r*deriv R r))]
def cF (p : ℕ) (m : ℤ) (z : ℝ) (x : Space) : ℝ := trm (2*Cbn p) (pz (Cba p)) ‖x - zpt z‖ * solidHarmonic (Cbq p % 7) m (x - zpt z)
def HP (P z : ℝ) (D : ℕ) (c : ℕ → ℝ) (f : ℝ) : Prop := (∀ k, D < 2*k → c k = 0) ∧ ∀ N, D < 2*N → ∑ k ∈ range N, c k * (P^k * z^(D-2*k)) = f
theorem HP.z {P z D c f} (h : HP P z D c f) : HP P z (D+1) c (z*f) := by
  refine ⟨fun k hk => h.1 k (by omega), fun N hN => ?_⟩
  --> N : ℕ;  hN : D + 1 < 2 * N  ⊢ ∑ k ∈ range N, c k * (P ^ k * z ^ (D + 1 - 2 * k)) = z * f
  rw [← h.2 N (by omega), mul_sum]; refine sum_congr rfl fun k _ => ?_
  --> k : ℕ;  x✝ : k ∈ range N
  --> ⊢ c k * (P ^ k * z ^ (D + 1 - 2 * k)) = z * (c k * (P ^ k * z ^ (D - 2 * k)))
  by_cases hk : D < 2*k
  --> hk : D < 2 * k
  · simp [h.1 k hk]
  --> hk : ¬D < 2 * k
  · rw [show D+1-2*k = D-2*k+1 by omega]; /-> ⊢ c k * (P ^ k * z ^ (D - 2 * k + 1)) = z * (c k * (P ^ k * z ^ (D - 2 * k))) -/ ring
theorem HP.lin {P z D c f d g e h} (h1 : HP P z D c f) (h2 : HP P z D d g) (a b : ℝ) (he : ∀ k, e k = a * c k + b * d k) (hh : h = a*f+b*g) : HP P z D e h := by
  refine ⟨fun k hk => by simp [he, h1.1 k hk, h2.1 k hk], fun N hN => ?_⟩
  --> N : ℕ;  hN : D < 2 * N  ⊢ ∑ k ∈ range N, e k * (P ^ k * z ^ (D - 2 * k)) = h
  rw [hh, ← h1.2 N hN, ← h2.2 N hN, mul_sum, mul_sum, ← sum_add_distrib]; /-> ⊢ … = ∑ x ∈ range N, (a * (c x * (P ^ x * z ^ (D - 2 * x))) + b * (d x * (P ^ x * z ^ (D - 2 * x)))) -/ exact sum_congr rfl fun k _ => by rw [he]; /-> k : ℕ;  x✝ : k ∈ range N  ⊢ (a * c k + b * d k) * (P ^ k * z ^ (D - 2 * k)) = a * (c k * (P ^ k * z ^ (D - 2 * k))) + b * (d k * (P ^ k * z ^ (D - 2 * k))) -/ ring
theorem HP.s {P z D c f} (h : HP P z D c f) : HP P z (D+2) (fun k => c k + if k = 0 then 0 else c (k-1)) ((P+z^2)*f) := by
  have : HP P z (D+2) (fun k => if k = 0 then 0 else c (k-1)) (P*f) := by
    refine ⟨fun k hk => by simp [h.1 (k-1) (by omega)], fun N hN => ?_⟩
    --> N : ℕ;  hN : D + 2 < 2 * N
    --> ⊢ ∑ k ∈ range N, (fun k => if k = 0 then 0 else c (k - 1)) k * (P ^ k * z ^ (D + 2 - 2 * k)) = P * f
    obtain ⟨N, rfl⟩ : ∃ M, N = M+1 := ⟨N-1, by omega⟩
    --> ⊢ ∑ k ∈ range (N + 1), (fun k => if k = 0 then 0 else c (k - 1)) k * (P ^ k * z ^ (D + 2 - 2 * k)) = P * f
    rw [sum_range_succ', ← h.2 N (by omega), mul_sum]; simp only [if_true, zero_mul, add_zero]
    --> ⊢ ∑ x ∈ range N, (if x + 1 = 0 then 0 else c (x + 1 - 1)) * (P ^ (x + 1) * z ^ (D + 2 - 2 * (x + 1))) = ∑ i ∈ range N, P * (c i * (P ^ i * z ^ (D - 2 * i)))
    refine sum_congr rfl fun k _ => ?_
    --> k : ℕ;  x✝ : k ∈ range N
    --> ⊢ (if k + 1 = 0 then 0 else c (k + 1 - 1)) * (P ^ (k + 1) * z ^ (D + 2 - 2 * (k + 1))) = P * (c k * (P ^ k * z ^ (D - 2 * k)))
    rw [show D+2-2*(k+1) = D-2*k by omega]; simp; /-> ⊢ c k * (P ^ (k + 1) * z ^ (D - 2 * k)) = P * (c k * (P ^ k * z ^ (D - 2 * k))) -/ ring
  exact h.z.z.lin this 1 1 (by simp) (by ring)
theorem hp_lfc (P z : ℝ) (m j : ℕ) : HP P z j (lfc m j) (legendreFactor m z (P+z^2) j) := by
  have h0 : HP P z 0 (lfc m 0) (legendreFactor m z (P+z^2) 0) := by
    have : ∀ k, lfc m 0 k = if k = 0 then legendreFactor m z (P+z^2) 0 else 0 := fun k => by rw [lfc]; /-> k : ℕ  ⊢ (if 0 = 0 then if k = 0 then ∏ i ∈ range m, (2 * ↑i + 1) else 0 else if 0 = 1 then (2 * ↑m + 1) * lfc m (0 - 1) k else ((2 * ↑0 + 2 * ↑m - 1) * lfc m (0 - 1) k - (↑0 + 2 * ↑m - 1) * (lfc m (0 - 2) k + if k = 0 then 0 else lfc m (0 - 2) (k - 1))) / ↑0) = if k = 0 then legendreFactor m z (P + z ^ 2) 0 else 0 -/ simp [legendreFactor]
    exact ⟨fun k hk => by rw [this, if_neg (by omega)], fun N hN => by simp [this, show 0 < N by omega]⟩
  induction j using Nat.twoStepInduction with
  --> ⊢ HP P z 0 (lfc m 0) (legendreFactor m z (P + z ^ 2) 0)
  | zero => exact h0
  --> ⊢ HP P z 1 (lfc m 1) (legendreFactor m z (P + z ^ 2) 1)
  | one => exact h0.z.lin h0.z (2*m+1) 0 (fun k => by rw [lfc]; simp) (by simp only [legendreFactor]; /-> ⊢ (2 * ↑m + 1) * z * ∏ i ∈ range m, (2 * ↑i + 1) = (2 * ↑m + 1) * (z * ∏ i ∈ range m, (2 * ↑i + 1)) + 0 * (z * ∏ i ∈ range m, (2 * ↑i + 1)) -/ ring)
  | more j a b =>
    --> a : HP P z j (lfc m j) (legendreFactor m z (P + z ^ 2) j)
    --> b : HP P z (j + 1) (lfc m (j + 1)) (legendreFactor m z (P + z ^ 2) (j + 1))
    --> ⊢ HP P z (j + 2) (lfc m (j + 2)) (legendreFactor m z (P + z ^ 2) (j + 2))
    refine b.z.lin a.s ((2*j+2*m+3)/(j+2)) (-(j+2*m+1)/(j+2)) (fun k => ?_) (by rw [legendreFactor]; /-> ⊢ ((2 * ↑j + 2 * ↑m + 3) * z * legendreFactor m z (P + z ^ 2) (j + 1) - (↑j + 2 * ↑m + 1) * (P + z ^ 2) * legendreFactor m z (P + z ^ 2) j) / (↑j + 2) = (2 * ↑j + 2 * ↑m + 3) / (↑j + 2) * (z * legendreFactor m z (P + z ^ 2) (j + 1)) + -(↑j + 2 * ↑m + 1) / (↑j + 2) * ((P + z ^ 2) * legendreFactor m z (P + z ^ 2) j) -/ ring)
    --> k : ℕ
    --> ⊢ lfc m (j + 2) k = (2 * ↑j + 2 * ↑m + 3) / (↑j + 2) * lfc m (j + 1) k + -(↑j + 2 * ↑m + 1) / (↑j + 2) * (lfc m j k + if k = 0 then 0 else lfc m j (k - 1))
    rw [lfc.eq_1 m (j+2)]; simp; /-> ⊢ ((2 * (↑j + 2) + 2 * ↑m - 1) * lfc m (j + 1) k - (↑j + 2 + 2 * ↑m - 1) * …) / (↑j + 2) = (2 * ↑j + 2 * ↑m + 3) / (↑j + 2) * lfc m (j + 1) k + (-1 + (-(2 * ↑m) + -↑j)) / (↑j + 2) * (lfc m j k + if k = 0 then 0 else lfc m j (k - 1)) -/ ring
theorem hp_pfc (P z : ℝ) (m j n : ℕ) : HP P z (j+2*n) (pfc m j n) ((P+z^2)^n * legendreFactor m z (P+z^2) j) := by
  induction n with
  --> ⊢ HP P z (j + 2 * 0) (pfc m j 0) ((P + z ^ 2) ^ 0 * legendreFactor m z (P + z ^ 2) j)
  | zero => exact (hp_lfc P z m j).lin (hp_lfc P z m j) 1 0 (fun k => by rw [pfc]; simp) (by simp)
  --> h : HP P z (j + 2 * n) (pfc m j n) ((P + z ^ 2) ^ n * legendreFactor m z (P + z ^ 2) j)
  --> ⊢ HP P z (j + 2 * (n + 1)) (pfc m j (n + 1)) ((P + z ^ 2) ^ (n + 1) * legendreFactor m z (P + z ^ 2) j)
  | succ n h => exact h.s.lin h.s 1 0 (fun k => by rw [pfc]; simp) (by ring)
def cM (t m p : ℕ) (z : ℝ) : Space → ℝ := lc (CD m p/2+1) (Ctc m p) fun k => Mo t m k (pz (Cba p)) (CD m p - 2*k) (pz (Cba p)) z
def cT (t s p : ℕ) : Space → ℝ := lc (CD (s/2) p/2+1) (Ctc (s/2) p) fun k => Pr t (s/2) k (pz (Cba p)) (CD (s/2) p - 2*k) (pz (Cba p)) (nucz (Cbq p/7)) s
theorem trial_cM (t m p z) : Trial (cM t m p z) := trial_lc _ _ fun _ => trial_Mo (pz_pos _) (pz_pos _) ..
theorem trial_cT (t s p) : Trial (cT t s p) := trial_lc _ _ fun _ => trial_Pr (pz_pos _) (pz_pos _) ..
theorem cM_eq (p : ℕ) (m : ℤ) (z : ℝ) (x : Space) :
    cM (if 0 ≤ m then 0 else 1) m.natAbs p z x = (if 0 ≤ m then 1 else -1) * √(Clam p/2) * cF p m z x := by
  have h := (hp_pfc (‖wOf x‖^2) (x 2 - z) m.natAbs (Cbq p % 7 - m.natAbs) (Cbn p)).2 (CD m.natAbs p/2+1) (by simp only [CD]; /-> ⊢ Cbq p % 7 - m.natAbs + 2 * Cbn p < 2 * ((Cbq p % 7 - m.natAbs + 2 * Cbn p) / 2 + 1) -/ omega)
  --> h : ∑ k ∈ range (CD m.natAbs p / 2 + 1), pfc m.natAbs (Cbq p % 7 - m.natAbs) (Cbn p) k * ((‖wOf x‖ ^ 2) ^ k * (x.ofLp 2 - z) ^ (Cbq p % 7 - m.natAbs + 2 * Cbn p - 2 * k)) = (‖wOf x‖ ^ 2 + (x.ofLp 2 - z) ^ 2) ^ Cbn p * legendreFactor m.natAbs (x.ofLp 2 - z) (‖wOf x‖ ^ 2 + (x.ofLp 2 - z) ^ 2) (Cbq p % 7 - m.natAbs)
  have e : solidHarmonic (Cbq p % 7) m (x - zpt z) = √(hnrm (Cbq p % 7) m.natAbs) * (legendreFactor m.natAbs (x 2 - z) (‖wOf x‖^2+(x 2-z)^2) (Cbq p % 7 - m.natAbs) * ((if 0 ≤ m then 1 else -1) * Hh (if 0 ≤ m then 0 else 1) m.natAbs (wOf x))) := by
    have w : (((x - zpt z) 0 : ℝ) + ((x - zpt z) 1 : ℝ) * Complex.I : ℂ) = wOf x := by apply Complex.ext <;> simp [zpt, wOf]
    rw [solidHarmonic, w, norm_zpt]; congr 2
    --> ⊢ (2 * ↑(Cbq p % 7) + 1) * ↑(Cbq p % 7 - m.natAbs).factorial / ((if m = 0 then 4 else 2) * π * ↑(Cbq p % 7 + m.natAbs).factorial) = hnrm (Cbq p % 7) m.natAbs
    · simp [hnrm]
    --> ⊢ ((if 0 ≤ m then 1 else -Complex.I) * wOf x ^ m.natAbs).re = (if 0 ≤ m then 1 else -1) * …
    · split_ifs <;> simp [Hh]
  have s : ((if 0 ≤ m then 1 else -1) : ℝ)^2 = 1 := by split_ifs <;> norm_num
  generalize (if 0 ≤ m then 0 else 1 : ℕ) = t at *; generalize ((if 0 ≤ m then 1 else -1) : ℝ) = σ at *
  --> t : ℕ;  σ : ℝ;  s : σ ^ 2 = 1
  --> e : … = √(hnrm (Cbq p % 7) m.natAbs) * (… * (σ * Hh t m.natAbs (wOf x)))
  --> ⊢ cM t m.natAbs p z x = σ * √(Clam p / 2) * cF p m z x
  have : cM t m.natAbs p z x = σ^2 * √(Clam p/2) * √(hnrm (Cbq p % 7) m.natAbs) * Hh t m.natAbs (wOf x) * exp (-pz (Cba p) * (‖wOf x‖^2+(x 2-z)^2)) * ((‖wOf x‖^2+(x 2-z)^2)^Cbn p * legendreFactor m.natAbs (x 2 - z) (‖wOf x‖^2+(x 2-z)^2) (Cbq p % 7 - m.natAbs)) := by
    rw [← h, mul_sum, s, mul_add (-pz (Cba p)), exp_add, cM, lc]; refine sum_congr rfl fun k _ => ?_
    --> k : ℕ;  x✝ : k ∈ range (CD m.natAbs p / 2 + 1)
    --> ⊢ Ctc m.natAbs p k * Mo t m.natAbs k (pz (Cba p)) (CD m.natAbs p - 2 * k) (pz (Cba p)) z x = 1 * √(Clam p / 2) * √(hnrm (Cbq p % 7) m.natAbs) * Hh t m.natAbs (wOf x) * (rexp (-pz (Cba p) * ‖wOf x‖ ^ 2) * rexp (-pz (Cba p) * (x.ofLp 2 - z) ^ 2)) * (pfc m.natAbs (Cbq p % 7 - m.natAbs) (Cbn p) k * ((‖wOf x‖ ^ 2) ^ k * (x.ofLp 2 - z) ^ (Cbq p % 7 - m.natAbs + 2 * Cbn p - 2 * k)))
    simp only [Ctc, Mo, Pl, Zg, Ga, CD]; ring
  rw [this, cF, e, trm, pow_mul, norm_zpt]; ring
theorem cT_eq (t s p x) : cT t s p x = cM t (s/2) p (nucz (Cbq p/7)) x + sg (s + CD (s/2) p) * cM t (s/2) p (-nucz (Cbq p/7)) x := by
  simp only [cT, cM, lc, Pr]; rw [mul_sum, ← sum_add_distrib]; refine sum_congr rfl fun k hk => ?_
  --> k : ℕ;  hk : k ∈ range (CD (s / 2) p / 2 + 1)  ⊢ (long)
  have := mem_range.1 hk
  --> this : k < CD (s / 2) p / 2 + 1  ⊢ (long)
  rw [show sg (s + (CD (s/2) p - 2*k)) = sg (s + CD (s/2) p) from sg_congr (by omega)]; ring
theorem sum_pm (l : ℕ) (G : ℕ → ℕ → ℝ) : ∑ m ∈ Icc (-l : ℤ) l, G (if 0 ≤ m then 0 else 1) m.natAbs = ∑ m ∈ range (l+1), ∑ t ∈ range (nt (2*m)), G t m := by
  rw [sum_sigma']
  --> ⊢ … = ∑ x ∈ (range (l + 1)).sigma fun m => range (nt (2 * m)), G x.snd x.fst
  refine sum_nbij' (fun m => ⟨m.natAbs, if 0 ≤ m then 0 else 1⟩) (fun x => if x.2 = 0 then (x.1 : ℤ) else -x.1) ?_ ?_ ?_ ?_ fun _ _ => rfl
  --> ⊢ ∀ a ∈ Icc (-↑l) ↑l, ⟨a.natAbs, if 0 ≤ a then 0 else 1⟩ ∈ (range (l + 1)).sigma fun m => range (nt (2 * m))
  · intro m hm; simp only [mem_sigma, mem_range, mem_Icc, nt] at *; /-> m : ℤ;  hm : -↑l ≤ m ∧ m ≤ ↑l  ⊢ m.natAbs < l + 1 ∧ (if 0 ≤ m then 0 else 1) < if 2 * m.natAbs < 2 then 1 else 2 -/ split_ifs <;> omega
  --> ⊢ ∀ a ∈ …, (if a.snd = 0 then ↑a.fst else -↑a.fst) ∈ Icc (-↑l) ↑l
  · rintro ⟨m, t⟩; simp only [mem_sigma, mem_range, mem_Icc, nt]; /-> m t : ℕ  ⊢ (m < l + 1 ∧ t < if 2 * m < 2 then 1 else 2) → (-↑l ≤ if t = 0 then ↑m else -↑m) ∧ (if t = 0 then ↑m else -↑m) ≤ ↑l -/ split_ifs <;> omega
  --> ⊢ ∀ a ∈ Icc (-↑l) ↑l, (if ⟨a.natAbs, if 0 ≤ a then 0 else 1⟩.snd = 0 then ↑⟨a.natAbs, if 0 ≤ a then 0 else 1⟩.fst else -↑⟨a.natAbs, if 0 ≤ a then 0 else 1⟩.fst) = a
  · intro m _; dsimp only; /-> m : ℤ;  a✝ : m ∈ Icc (-↑l) ↑l  ⊢ (if (if 0 ≤ m then 0 else 1) = 0 then ↑m.natAbs else -↑m.natAbs) = m -/ split_ifs <;> first | omega | contradiction
  --> ⊢ ∀ a ∈ …, ⟨(if a.snd = 0 then ↑a.fst else -↑a.fst).natAbs, if 0 ≤ if a.snd = 0 then ↑a.fst else -↑a.fst then 0 else 1⟩ = a
  · rintro ⟨m, t⟩; simp only [mem_sigma, mem_range, nt, Sigma.mk.injEq, heq_eq_eq]; /-> m t : ℕ  ⊢ (m < l + 1 ∧ t < if 2 * m < 2 then 1 else 2) → (if t = 0 then ↑m else -↑m).natAbs = m ∧ (if 0 ≤ if t = 0 then ↑m else -↑m then 0 else 1) = t -/ split_ifs <;> omega
def vC : Space → ℝ := Vg (Cng+1) Cg CV
@[fun_prop] theorem tempered_vC : Tempered vC := tempered_Vg Cg_nn CV
theorem crude_ctr (H : Crude.Facts) {A : ℕ} (hA : A < 2) (z : ℝ) {u : Space → ℝ} (hu : Test u) :
    -∑ l ∈ range 6, ∑ i ∈ range (Cnb (7*A+l)), ∑ m ∈ range (l+1), ∑ t ∈ range (nt (2*m)), 2 * (∫ x, cM t m (Cbo (7*A+l) + i) z x * u x)^2 ≤
      |Cw A| * ((∫ x, gradSq u x)/2) + ∑ j ∈ range (Cng+1), CV j A * (∫ x, Gs (Cg j) z x * (u x * u x)) - Cde/4 * ∫ x, u x^2 := by
  have cv : Continuous (vA A) := by unfold vA; /-> ⊢ Continuous fun r => ∑ j ∈ range (Cng + 1), CV j A * rexp (-Cg j * r ^ 2) - Cde / 4 -/ fun_prop
  have rad := fun l (hl : l < 7) R hR => crude_rad H (q := 7*A+l) (by omega) (R := R) hR
  --> rad : ∀ l < 7, ∀ (R : ℝ → ℝ), Test R → -∑ i ∈ range (Cnb (7 * A + l)), Clam (Cbo (7 * A + l) + i) * (∫ (r : ℝ) in Set.Ioi 0, trm (Cbk (Cbo (7 * A + l) + i) + 2) (pz (Cba (Cbo (7 * A + l) + i))) r * R r) ^ 2 ≤ radialEnergy (fun x => |Cw ((7 * A + l) / 7)|) (vA ((7 * A + l) / 7)) ((7 * A + l) % 7) R
  have d1 : ∀ l < 7, (7*A+l)/7 = A := fun l hl => by omega
  have d2 : ∀ l < 7, (7*A+l)%7 = l := fun l hl => by omega
  refine le_trans ?_ ((sum_radialEnergy_le (w := fun _ => |Cw A|) (v := vA A) (zpt z) 6 hu (fun _ _ => abs_nonneg _) continuous_const.locallyIntegrable
    (Continuous.locallyIntegrable (by fun_prop)) measurable_const cv.measurable fun R hR => ?_).trans (le_of_eq ?_))
  --> ⊢ … ≤ ∑ l ∈ range 6, ∑ m ∈ Icc (-↑l) ↑l, radialEnergy (fun x => |Cw A|) (vA A) l (partialWave (zpt z) l m u)
  · rw [← sum_neg_distrib]; refine sum_le_sum fun l hl => ?_
    --> l : ℕ;  hl : l ∈ range 6
    --> ⊢ -∑ i ∈ range (Cnb (7 * A + l)), ∑ m ∈ range (l + 1), ∑ t ∈ range (nt (2 * m)), 2 * (∫ (x : Space), cM t m (Cbo (7 * A + l) + i) z x * u x) ^ 2 ≤ ∑ m ∈ Icc (-↑l) ↑l, radialEnergy (fun x => |Cw A|) (vA A) l (partialWave (zpt z) l m u)
    have l7 : l < 7 := by have := mem_range.1 hl; /-> this : l < 6 -/ omega
    have r := rad l l7; rw [d1 l l7, d2 l l7] at r
    --> r : ∀ (R : ℝ → ℝ), Test R → -∑ i ∈ range (Cnb (7 * A + l)), Clam (Cbo (7 * A + l) + i) * (∫ (r : ℝ) in Set.Ioi 0, trm (Cbk (Cbo (7 * A + l) + i) + 2) (pz (Cba (Cbo (7 * A + l) + i))) r * R r) ^ 2 ≤ radialEnergy (fun x => |Cw A|) (vA A) l R
    refine le_trans (le_of_eq ?_) (sum_le_sum fun m _ => r _ (test_partialWave hu _ l m))
    --> ⊢ … = ∑ i ∈ Icc (-↑l) ↑l, -∑ i_1 ∈ range (Cnb (7 * A + l)), Clam (Cbo (7 * A + l) + i_1) * (∫ (r : ℝ) in Set.Ioi 0, trm (Cbk (Cbo (7 * A + l) + i_1) + 2) (pz (Cba (Cbo (7 * A + l) + i_1))) r * partialWave (zpt z) l i u r) ^ 2
    rw [sum_neg_distrib, sum_comm (s := Icc _ _)]; congr 1; refine sum_congr rfl fun i hi => ?_
    --> i : ℕ;  hi : i ∈ range (Cnb (7 * A + l))
    --> ⊢ … = ∑ x ∈ Icc (-↑l) ↑l, Clam (Cbo (7 * A + l) + i) * (∫ (r : ℝ) in Set.Ioi 0, trm (Cbk (Cbo (7 * A + l) + i) + 2) (pz (Cba (Cbo (7 * A + l) + i))) r * partialWave (zpt z) l x u r) ^ 2
    have hq := ((H.2.2.2.1 (7*A+l) (by omega)).2 i (mem_range.1 hi)).1
    --> hq : Cbq (Cbo (7 * A + l) + i) = 7 * A + l
    generalize Cbo (7*A+l) + i = p at *
    --> p : ℕ;  hq : Cbq p = 7 * A + l
    --> ⊢ ∑ m ∈ range (l + 1), ∑ t ∈ range (nt (2 * m)), 2 * (∫ (x : Space), cM t m p z x * u x) ^ 2 = ∑ x ∈ Icc (-↑l) ↑l, Clam p * (∫ (r : ℝ) in Set.Ioi 0, trm (Cbk p + 2) (pz (Cba p)) r * partialWave (zpt z) l x u r) ^ 2
    have hl : Cbq p % 7 = l := by omega
    rw [← sum_pm l fun t m => 2 * (∫ x, cM t m p z x * u x)^2]; refine sum_congr rfl fun m hm => ?_
    --> m : ℤ;  hm : m ∈ Icc (-↑l) ↑l
    --> ⊢ 2 * (∫ (x : Space), cM (if 0 ≤ m then 0 else 1) m.natAbs p z x * u x) ^ 2 = Clam p * (∫ (r : ℝ) in Set.Ioi 0, trm (Cbk p + 2) (pz (Cba p)) r * partialWave (zpt z) l m u r) ^ 2
    have lp : 0 ≤ Clam p := by have := pz_pos (Cba p); have := hmom_pos this (Cbk p+2); simp only [Clam]; /-> this✝ : 0 < pz (Cba p);  this : 0 < hmom (Cbk p + 2) (pz (Cba p))  ⊢ 0 ≤ |Cbb p| * (4 * pz (Cba p) / hmom (Cbk p + 2) (pz (Cba p))) -/ positivity
    have e : ∀ x, cM (if 0 ≤ m then 0 else 1) m.natAbs p z x = timesHarmonic (fun r => r^l * ((if 0 ≤ m then 1 else -1) * √(Clam p/2) * trm (2*Cbn p) (pz (Cba p)) r)) l m (x - zpt z) := fun x => by
      --> x : Space
      --> ⊢ … = timesHarmonic (fun r => r ^ l * ((if 0 ≤ m then 1 else -1) * √(Clam p / 2) * trm (2 * Cbn p) (pz (Cba p)) r)) l m (x - zpt z)
      rw [timesHarmonic_pow_mul hm, cM_eq, cF, hl]; /-> ⊢ … * (trm (2 * Cbn p) (pz (Cba p)) ‖x - zpt z‖ * solidHarmonic l m (x - zpt z)) = (if 0 ≤ m then 1 else -1) * √(Clam p / 2) * trm (2 * Cbn p) (pz (Cba p)) ‖x - zpt z‖ * solidHarmonic l m (x - zpt z) -/ ring
    have I : Integrable fun x => cM (if 0 ≤ m then 0 else 1) m.natAbs p z x * u x := by
      have := trial_cM (if 0 ≤ m then 0 else 1) m.natAbs p z; generalize cM _ _ _ _ = f at this; /-> f : Space → ℝ;  this : Trial f  ⊢ Integrable (fun x => f x * u x) volume -/ fun_prop
    simp only [e] at I ⊢
    --> I : Integrable (fun x => timesHarmonic (fun r => r ^ l * ((if 0 ≤ m then 1 else -1) * √(Clam p / 2) * trm (2 * Cbn p) (pz (Cba p)) r)) l m (x - zpt z) * u x) volume
    --> ⊢ 2 * (∫ (x : Space), timesHarmonic (fun r => r ^ l * ((if 0 ≤ m then 1 else -1) * √(Clam p / 2) * trm (2 * Cbn p) (pz (Cba p)) r)) l m (x - zpt z) * u x) ^ 2 = …
    have s : ((if 0 ≤ m then 1 else -1) * √(Clam p/2) : ℝ)^2 = Clam p/2 := by rw [mul_pow, sq_sqrt (by positivity)]; /-> ⊢ (if 0 ≤ m then 1 else -1) ^ 2 * (Clam p / 2) = Clam p / 2 -/ split_ifs <;> norm_num
    generalize ((if 0 ≤ m then 1 else -1) * √(Clam p/2) : ℝ) = σ at *
    --> σ : ℝ
    --> e : ∀ (x : Space), … = timesHarmonic (fun r => r ^ l * (σ * trm (2 * Cbn p) (pz (Cba p)) r)) l m (x - zpt z)
    --> I : Integrable (fun x => timesHarmonic (fun r => r ^ l * (σ * trm (2 * Cbn p) (pz (Cba p)) r)) l m (x - zpt z) * u x) volume
    --> s : σ ^ 2 = Clam p / 2
    --> ⊢ 2 * (∫ (x : Space), timesHarmonic (fun r => r ^ l * (σ * trm (2 * Cbn p) (pz (Cba p)) r)) l m (x - zpt z) * u x) ^ 2 = …
    rw [integral_timesHarmonic_mul _ I, integral_congr_ae (g := fun r => σ * (trm (Cbk p+2) (pz (Cba p)) r * partialWave (zpt z) l m u r))
      (.of_forall fun r => by simp only [trm, Cbk, hl]; ring), integral_const_mul, mul_pow, s]; /-> ⊢ 2 * (Clam p / 2 * (∫ (a : ℝ) in Set.Ioi 0, trm (Cbk p + 2) (pz (Cba p)) a * partialWave (zpt z) l m u a) ^ 2) = … -/ ring
  --> R : ℝ → ℝ;  hR : Test R  ⊢ 0 ≤ radialEnergy (fun x => |Cw A|) (vA A) 6 R
  · have r := rad 6 (by omega) R hR
    --> r : -∑ i ∈ range (Cnb (7 * A + 6)), Clam (Cbo (7 * A + 6) + i) * (∫ (r : ℝ) in Set.Ioi 0, trm (Cbk (Cbo (7 * A + 6) + i) + 2) (pz (Cba (Cbo (7 * A + 6) + i))) r * R r) ^ 2 ≤ radialEnergy (fun x => |Cw ((7 * A + 6) / 7)|) (vA ((7 * A + 6) / 7)) ((7 * A + 6) % 7) R
    have : Cnb (7*A+6) = 0 := by interval_cases A; exacts [H.2.2.1.1, H.2.2.1.2.1]
    rw [d1 6 (by omega), d2 6 (by omega), this] at r; /-> r : -∑ i ∈ range 0, … ≤ radialEnergy (fun x => |Cw A|) (vA A) 6 R -/ simpa using r
  --> ⊢ ∫ (x : Space), |Cw A| * (gradSq u x / 2) + vA A ‖x - zpt z‖ * u x ^ 2 = …
  · have I := fun j => (int3 (tempered_Gs (Cg_nn j) z) hu.trial hu.trial).const_mul (CV j A)
    --> I : ∀ (j : ℕ), Integrable (fun x => CV j A * (Gs (Cg j) z x * (u x * u x))) volume
    have I1 : Integrable fun x => |Cw A| * (gradSq u x/2) := by fun_prop
    have I2 := integrable_finsetSum (range (Cng+1)) fun j _ => I j
    --> I2 : Integrable (fun a => ∑ i ∈ range (Cng + 1), CV i A * (Gs (Cg i) z a * (u a * u a))) volume
    simp only [← integral_div, ← integral_const_mul]
    --> ⊢ … = ((∫ (a : Space), |Cw A| * (gradSq u a / 2)) + ∑ x ∈ range (Cng + 1), ∫ (a : Space), CV x A * (Gs (Cg x) z a * (u a * u a))) - ∫ (a : Space), Cde / 4 * u a ^ 2
    rw [← integral_finsetSum _ fun j _ => I j, ← integral_add I1 I2, ← integral_sub (by exact I1.add I2) (by fun_prop)]
    --> ⊢ … = ∫ (a : Space), |Cw A| * (gradSq u a / 2) + ∑ i ∈ range (Cng + 1), CV i A * (Gs (Cg i) z a * (u a * u a)) - Cde / 4 * u a ^ 2
    congr 1; funext x; simp only [vA, Gs, ← mul_assoc, ← sum_mul]; /-> x : Space  ⊢ |Cw A| * (gradSq u x / 2) + (∑ j ∈ range (Cng + 1), CV j A * rexp (-Cg j * ‖x - zpt z‖ ^ 2) - Cde / 4) * u x ^ 2 = |Cw A| * (gradSq u x / 2) + (∑ i ∈ range (Cng + 1), CV i A * rexp (-Cg i * ‖x - zpt z‖ ^ 2)) * u x * u x - Cde / 4 * u x ^ 2 -/ ring
theorem crude (H : Crude.Facts) {u : Space → ℝ} (hu : Trial u) :
    Cde * (∫ x, u x^2) - ∑ s ∈ range 16, ∑ t ∈ range (nt s), ∑ p ∈ range (CnC (s/2)), (∫ x, cT t s p x * u x)^2 ≤ form₁ vC u u := by
  have := hu.le_form₁ (v := vC) (s := (range 16).sigma fun s => range (nt s) ×ˢ range (CnC (s/2))) (u := fun a => cT a.2.1 a.1 a.2.2) (c := fun _ => 1) (e := Cde)
    (by have := tempered_vC; fun_prop) (fun a _ => by have := trial_cT a.2.1 a.1 a.2.2; generalize cT _ _ _ = f at this; /-> a : (_ : ℕ) × ℕ × ℕ;  x✝ : a ∈ (range 16).sigma fun s => range (nt s) ×ˢ range (CnC (s / 2));  f : Space → ℝ;  this : Trial f  ⊢ Weight f -/ fun_prop)
  --> this : (∀ (g : Space → ℝ), Test g → (Cde * ∫ (x : Space), g x ^ 2) - ∑ a ∈ (range 16).sigma fun s => range (nt s) ×ˢ range (CnC (s / 2)), 1 * (∫ (x : Space), cT a.snd.1 a.fst a.snd.2 x * g x) ^ 2 ≤ form₁ vC g g) → (Cde * ∫ (x : Space), u x ^ 2) - ∑ a ∈ (range 16).sigma fun s => range (nt s) ×ˢ range (CnC (s / 2)), 1 * (∫ (x : Space), cT a.snd.1 a.fst a.snd.2 x * u x) ^ 2 ≤ form₁ vC u u
  simp only [sum_sigma, sum_product, one_mul] at this
  --> this : (∀ (g : Space → ℝ), Test g → (Cde * ∫ (x : Space), g x ^ 2) - ∑ x ∈ range 16, ∑ x_1 ∈ range (nt x), ∑ x_2 ∈ range (CnC (x / 2)), (∫ (x_3 : Space), cT x_1 x x_2 x_3 * g x_3) ^ 2 ≤ form₁ vC g g) → (Cde * ∫ (x : Space), u x ^ 2) - ∑ x ∈ range 16, ∑ x_1 ∈ range (nt x), ∑ x_2 ∈ range (CnC (x / 2)), (∫ (x_3 : Space), cT x_1 x x_2 x_3 * u x_3) ^ 2 ≤ form₁ vC u u
  refine this fun u hu => ?_
  --> hu✝ : Trial u✝
  --> this : … → (Cde * ∫ (x : Space), u✝ x ^ 2) - ∑ x ∈ range 16, ∑ x_1 ∈ range (nt x), ∑ x_2 ∈ range (CnC (x / 2)), (∫ (x_3 : Space), cT x_1 x x_2 x_3 * u✝ x_3) ^ 2 ≤ form₁ vC u✝ u✝
  --> hu : Test u
  --> ⊢ (Cde * ∫ (x : Space), u x ^ 2) - ∑ x ∈ range 16, ∑ x_1 ∈ range (nt x), ∑ x_2 ∈ range (CnC (x / 2)), (∫ (x_3 : Space), cT x_1 x x_2 x_3 * u x_3) ^ 2 ≤ form₁ vC u u
  let G : ℕ → ℕ → ℝ := fun m p => ∑ t ∈ range (nt (2*m)), (2 * (∫ x, cM t m p (nucz (Cbq p/7)) x * u x)^2 + 2 * (∫ x, cM t m p (-nucz (Cbq p/7)) x * u x)^2)
  have I : ∀ t m p z, Integrable fun x => cM t m p z x * u x := fun t m p z => by
    --> t m p : ℕ;  z : ℝ  ⊢ Integrable (fun x => cM t m p z x * u x) volume
    have := trial_cM t m p z; generalize cM _ _ _ _ = f at this; fun_prop
  have e1 : ∑ s ∈ range 16, ∑ t ∈ range (nt s), ∑ p ∈ range (CnC (s/2)), (∫ x, cT t s p x * u x)^2 = ∑ m ∈ range 8, ∑ p ∈ range (CnC m), G m p := by
    have : ∀ f : ℕ → ℝ, ∑ s ∈ range 16, f s = ∑ m ∈ range 8, (f (2*m) + f (2*m+1)) := fun f => by simp [sum_range_succ]; /-> f : ℕ → ℝ  ⊢ f 0 + f 1 + f 2 + f 3 + f 4 + f 5 + f 6 + f 7 + f 8 + f 9 + f 10 + f 11 + f 12 + f 13 + f 14 + f 15 = f 0 + f 1 + (f 2 + f 3) + (f 4 + f 5) + (f 6 + f 7) + (f 8 + f 9) + (f 10 + f 11) + (f 12 + f 13) + (f 14 + f 15) -/ ring
    rw [this]; refine sum_congr rfl fun m _ => ?_
    --> m : ℕ;  x✝ : m ∈ range 8
    --> ⊢ ∑ t ∈ range (nt (2 * m)), ∑ p ∈ range (CnC (2 * m / 2)), (∫ (x : Space), cT t (2 * m) p x * u x) ^ 2 + ∑ t ∈ range (nt (2 * m + 1)), ∑ p ∈ range (CnC ((2 * m + 1) / 2)), (∫ (x : Space), cT t (2 * m + 1) p x * u x) ^ 2 = ∑ p ∈ range (CnC m), G m p
    have a : 2*m/2 = m := by omega
    have b : (2*m+1)/2 = m := by omega
    have c : nt (2*m+1) = nt (2*m) := by simp only [nt]; /-> ⊢ (if 2 * m + 1 < 2 then 1 else 2) = if 2 * m < 2 then 1 else 2 -/ split_ifs <;> omega
    simp only [cT_eq, a, b, c, ← sum_add_distrib]; rw [sum_comm]
    --> ⊢ ∑ y ∈ range (CnC m), ∑ x ∈ range (nt (2 * m)), ((∫ (x_1 : Space), (cM x m y (nucz (Cbq y / 7)) x_1 + sg (2 * m + CD m y) * cM x m y (-nucz (Cbq y / 7)) x_1) * u x_1) ^ 2 + (∫ (x_1 : Space), (cM x m y (nucz (Cbq y / 7)) x_1 + sg (2 * m + 1 + CD m y) * cM x m y (-nucz (Cbq y / 7)) x_1) * u x_1) ^ 2) = ∑ p ∈ range (CnC m), G m p
    refine sum_congr rfl fun p _ => sum_congr rfl fun t _ => ?_
    --> p : ℕ;  x✝¹ : p ∈ range (CnC m);  t : ℕ;  x✝ : t ∈ range (nt (2 * m))
    --> ⊢ (∫ (x : Space), (cM t m p (nucz (Cbq p / 7)) x + sg (2 * m + CD m p) * cM t m p (-nucz (Cbq p / 7)) x) * u x) ^ 2 + (∫ (x : Space), (cM t m p (nucz (Cbq p / 7)) x + sg (2 * m + 1 + CD m p) * cM t m p (-nucz (Cbq p / 7)) x) * u x) ^ 2 = 2 * (∫ (x : Space), cM t m p (nucz (Cbq p / 7)) x * u x) ^ 2 + 2 * (∫ (x : Space), cM t m p (-nucz (Cbq p / 7)) x * u x) ^ 2
    simp only [add_mul, mul_assoc]
    --> ⊢ (∫ (x : Space), cM t m p (nucz (Cbq p / 7)) x * u x + sg (2 * m + CD m p) * (cM t m p (-nucz (Cbq p / 7)) x * u x)) ^ 2 + (∫ (x : Space), cM t m p (nucz (Cbq p / 7)) x * u x + sg (2 * m + 1 + CD m p) * (cM t m p (-nucz (Cbq p / 7)) x * u x)) ^ 2 = …
    rw [integral_add (I ..) ((I ..).const_mul _), integral_add (I ..) ((I ..).const_mul _), integral_const_mul, integral_const_mul, add_right_comm (2*m), sg_add _ 1, sg_one]
    --> ⊢ (∫ (a : Space), cM t m p (nucz (Cbq p / 7)) a * u a ∂volume + sg (2 * m + CD m p) * ∫ (a : Space), cM t m p (-nucz (Cbq p / 7)) a * u a ∂volume) ^ 2 + (∫ (a : Space), cM t m p (nucz (Cbq p / 7)) a * u a ∂volume + sg (2 * m + CD m p) * -1 * ∫ (a : Space), cM t m p (-nucz (Cbq p / 7)) a * u a ∂volume) ^ 2 = …
    have : sg (2*m + CD m p)^2 = 1 := by rw [sg_eq, ← pow_mul, mul_comm, pow_mul]; /-> ⊢ ((-1) ^ 2) ^ (2 * m + CD m p) = 1 -/ simp
    linear_combination 2 * (∫ x, cM t m p (-nucz (Cbq p/7)) x * u x)^2 * this
  have h4 := H.2.2.2.1
  --> h4 : ∀ q < 14, Cnb q ≤ 10 ∧ ∀ i < Cnb q, Cbq (Cbo q + i) = q ∧ ∀ m < q % 7 + 1, Cbo q + i < CnC m
  have e2 : ∑ A ∈ range 2, ∑ l ∈ range 6, ∑ i ∈ range (Cnb (7*A+l)), ∑ m ∈ range (l+1), G m (Cbo (7*A+l) + i) ≤ ∑ m ∈ range 8, ∑ p ∈ range (CnC m), G m p := by
    have G0 : ∀ m p, 0 ≤ G m p := fun m p => sum_nonneg fun _ _ => by positivity
    clear_value G
    simp only [sum_sigma']
    --> ⊢ ∑ x ∈ (range 2).sigma fun a => (range 6).sigma fun a_1 => (range (Cnb (7 * a + a_1))).sigma fun a => range (a_1 + 1), G x.snd.snd.snd (Cbo (7 * x.fst + x.snd.fst) + x.snd.snd.fst) ≤ ∑ x ∈ (range 8).sigma fun a => range (CnC a), G x.fst x.snd
    refine sum_le_sum_of_injOn (fun x => ⟨x.2.2.2, Cbo (7*x.1+x.2.1) + x.2.2.1⟩) ?_ ?_ (fun _ _ => le_rfl) fun _ _ _ => G0 _ _
    --> ⊢ Set.InjOn (fun x => ⟨x.snd.snd.snd, Cbo (7 * x.fst + x.snd.fst) + x.snd.snd.fst⟩) ↑((range 2).sigma …)
    · rintro ⟨A, l, i, m⟩ h ⟨A', l', i', m'⟩ h' e
      --> A l i m : ℕ
      --> h : ⟨A, ⟨l, ⟨i, m⟩⟩⟩ ∈ ↑((range 2).sigma fun a => (range 6).sigma fun a_1 => (range (Cnb (7 * a + a_1))).sigma fun a => range (a_1 + 1))
      --> A' l' i' m' : ℕ
      --> h' : ⟨A', ⟨l', ⟨i', m'⟩⟩⟩ ∈ ↑((range 2).sigma fun a => (range 6).sigma fun a_1 => (range (Cnb (7 * a + a_1))).sigma fun a => range (a_1 + 1))
      --> e : (fun x => ⟨x.snd.snd.snd, Cbo (7 * x.fst + x.snd.fst) + x.snd.snd.fst⟩) ⟨A, ⟨l, ⟨i, m⟩⟩⟩ = (fun x => ⟨x.snd.snd.snd, Cbo (7 * x.fst + x.snd.fst) + x.snd.snd.fst⟩) ⟨A', ⟨l', ⟨i', m'⟩⟩⟩
      --> ⊢ ⟨A, ⟨l, ⟨i, m⟩⟩⟩ = ⟨A', ⟨l', ⟨i', m'⟩⟩⟩
      simp only [mem_coe, mem_sigma, mem_range, Sigma.mk.injEq, heq_eq_eq] at h h' e ⊢
      --> h : A < 2 ∧ l < 6 ∧ i < Cnb (7 * A + l) ∧ m < l + 1
      --> h' : A' < 2 ∧ l' < 6 ∧ i' < Cnb (7 * A' + l') ∧ m' < l' + 1
      --> e : m = m' ∧ Cbo (7 * A + l) + i = Cbo (7 * A' + l') + i'  ⊢ A = A' ∧ l = l' ∧ i = i' ∧ m = m'
      have a := ((h4 (7*A+l) (by omega)).2 i h.2.2.1).1
      --> a : Cbq (Cbo (7 * A + l) + i) = 7 * A + l
      have b := ((h4 (7*A'+l') (by omega)).2 i' h'.2.2.1).1
      --> b : Cbq (Cbo (7 * A' + l') + i') = 7 * A' + l'
      rw [e.2, b] at a; rw [a] at e; /-> e : m = m' ∧ Cbo (7 * A + l) + i = Cbo (7 * A + l) + i';  a : 7 * A' + l' = 7 * A + l -/ omega
    --> ⊢ image (fun x => ⟨x.snd.snd.snd, Cbo (7 * x.fst + x.snd.fst) + x.snd.snd.fst⟩) ((range 2).sigma …) ⊆ …
    · rw [image_subset_iff]; rintro ⟨A, l, i, m⟩ h
      --> A l i m : ℕ
      --> h : ⟨A, ⟨l, ⟨i, m⟩⟩⟩ ∈ (range 2).sigma fun a => (range 6).sigma fun a_1 => (range (Cnb (7 * a + a_1))).sigma fun a => range (a_1 + 1)
      --> ⊢ ⟨⟨A, ⟨l, ⟨i, m⟩⟩⟩.snd.snd.snd, Cbo (7 * ⟨A, ⟨l, ⟨i, m⟩⟩⟩.fst + ⟨A, ⟨l, ⟨i, m⟩⟩⟩.snd.fst) + ⟨A, ⟨l, ⟨i, m⟩⟩⟩.snd.snd.fst⟩ ∈ …
      simp only [mem_sigma, mem_range] at h ⊢
      --> h : A < 2 ∧ l < 6 ∧ i < Cnb (7 * A + l) ∧ m < l + 1  ⊢ m < 8 ∧ Cbo (7 * A + l) + i < CnC m
      exact ⟨by omega, ((h4 (7*A+l) (by omega)).2 i h.2.2.1).2 m (by omega)⟩
  have e3 : ∀ A < 2, -∑ l ∈ range 6, ∑ i ∈ range (Cnb (7*A+l)), ∑ m ∈ range (l+1), G m (Cbo (7*A+l) + i) ≤
      |Cw A| * (∫ x, gradSq u x) + ∑ j ∈ range (Cng+1), CV j A * (∫ x, Gss (Cg j) (nucz A) x * (u x * u x)) - Cde/2 * ∫ x, u x^2 := fun A hA => by
    --> A : ℕ;  hA : A < 2
    --> ⊢ -∑ l ∈ range 6, ∑ i ∈ range (Cnb (7 * A + l)), ∑ m ∈ range (l + 1), G m (Cbo (7 * A + l) + i) ≤ ((|Cw A| * ∫ (x : Space), gradSq u x) + ∑ j ∈ range (Cng + 1), CV j A * ∫ (x : Space), Gss (Cg j) (nucz A) x * (u x * u x)) - Cde / 2 * ∫ (x : Space), u x ^ 2
    refine le_trans (le_of_eq ?_) ((add_le_add (crude_ctr H hA (nucz A) hu) (crude_ctr H hA (-nucz A) hu)).trans (le_of_eq ?_))
    --> ⊢ … = -∑ l ∈ range 6, ∑ i ∈ range (Cnb (7 * A + l)), ∑ m ∈ range (l + 1), ∑ t ∈ range (nt (2 * m)), 2 * (∫ (x : Space), cM t m (Cbo (7 * A + l) + i) (nucz A) x * u x) ^ 2 + -∑ l ∈ range 6, ∑ i ∈ range (Cnb (7 * A + l)), ∑ m ∈ range (l + 1), ∑ t ∈ range (nt (2 * m)), 2 * (∫ (x : Space), cM t m (Cbo (7 * A + l) + i) (-nucz A) x * u x) ^ 2
    · simp only [← neg_add, ← sum_add_distrib]; congr 1
      --> ⊢ … = ∑ x ∈ range 6, ∑ x_1 ∈ range (Cnb (7 * A + x)), ∑ x_2 ∈ range (x + 1), ∑ x_3 ∈ range (nt (2 * x_2)), (2 * (∫ (x_4 : Space), cM x_3 x_2 (Cbo (7 * A + x) + x_1) (nucz A) x_4 * u x_4) ^ 2 + 2 * (∫ (x_4 : Space), cM x_3 x_2 (Cbo (7 * A + x) + x_1) (-nucz A) x_4 * u x_4) ^ 2)
      refine sum_congr rfl fun l hl => sum_congr rfl fun i hi => ?_
      --> l : ℕ;  hl : l ∈ range 6;  i : ℕ;  hi : i ∈ range (Cnb (7 * A + l))
      --> ⊢ … = ∑ x ∈ range (l + 1), ∑ x_1 ∈ range (nt (2 * x)), (2 * (∫ (x_2 : Space), cM x_1 x (Cbo (7 * A + l) + i) (nucz A) x_2 * u x_2) ^ 2 + 2 * (∫ (x_2 : Space), cM x_1 x (Cbo (7 * A + l) + i) (-nucz A) x_2 * u x_2) ^ 2)
      have := mem_range.1 hl
      --> this : l < 6
      have a := ((h4 (7*A+l) (by omega)).2 i (mem_range.1 hi)).1
      --> a : Cbq (Cbo (7 * A + l) + i) = 7 * A + l
      simp only [G, show Cbq (Cbo (7*A+l) + i)/7 = A by omega]
    --> ⊢ ((|Cw A| * ((∫ (x : Space), gradSq u x) / 2) + ∑ j ∈ range (Cng + 1), CV j A * ∫ (x : Space), Gs (Cg j) (nucz A) x * (u x * u x)) - Cde / 4 * ∫ (x : Space), u x ^ 2) + ((|Cw A| * ((∫ (x : Space), gradSq u x) / 2) + ∑ j ∈ range (Cng + 1), CV j A * ∫ (x : Space), Gs (Cg j) (-nucz A) x * (u x * u x)) - Cde / 4 * ∫ (x : Space), u x ^ 2) = …
    · have : ∀ j, ∫ x, Gss (Cg j) (nucz A) x * (u x * u x) = (∫ x, Gs (Cg j) (nucz A) x * (u x * u x)) + ∫ x, Gs (Cg j) (-nucz A) x * (u x * u x) := fun j => by
        --> j : ℕ
        --> ⊢ … = (∫ (x : Space), Gs (Cg j) (nucz A) x * (u x * u x)) + ∫ (x : Space), Gs (Cg j) (-nucz A) x * (u x * u x)
        simp only [Gss, add_mul]; /-> ⊢ ∫ (x : Space), Gs (Cg j) (nucz A) x * (u x * u x) + Gs (Cg j) (-nucz A) x * (u x * u x) = … -/ exact integral_add (int3 (tempered_Gs (Cg_nn j) _) hu.trial hu.trial) (int3 (tempered_Gs (Cg_nn j) _) hu.trial hu.trial)
      simp only [this, mul_add, sum_add_distrib]; /-> ⊢ … = … + ((∑ j ∈ range (Cng + 1), CV j A * ∫ (x : Space), Gs (Cg j) (nucz A) x * (u x * u x)) + ∑ j ∈ range (Cng + 1), CV j A * ∫ (x : Space), Gs (Cg j) (-nucz A) x * (u x * u x)) - Cde / 2 * ∫ (x : Space), u x ^ 2 -/ ring
  have g0 : 0 ≤ ∫ x, gradSq u x := integral_nonneg fun x => by unfold gradSq; /-> x : Space  ⊢ 0 x ≤ ∑ k, pd (unit k) u x ^ 2 -/ positivity
  have e4 := (show ∫ x, vC x * u x^2 = ∫ x, Vg (Cng+1) Cg CV x * (u x * u x) by simp only [sq, vC]).trans (int_Vg Cg_nn CV hu.trial hu.trial)
  --> e4 : ∫ (x : Space), vC x * u x ^ 2 = ∑ j ∈ range (Cng + 1), ∑ A ∈ range 2, CV j A * ∫ (x : Space), Gss (Cg j) (nucz A) x * (u x * u x)
  rw [e1, form₁_self (by have := tempered_vC; fun_prop) hu.trial, e4]
  --> ⊢ (Cde * ∫ (x : Space), u x ^ 2) - ∑ m ∈ range 8, ∑ p ∈ range (CnC m), G m p ≤ (∫ (x : Space), gradSq u x) / 2 + ∑ j ∈ range (Cng + 1), ∑ A ∈ range 2, CV j A * ∫ (x : Space), Gss (Cg j) (nucz A) x * (u x * u x)
  rw [sum2] at e2; simp only [sum2 fun A => CV _ A * _, sum_add_distrib]
  --> e2 : ∑ l ∈ range 6, ∑ i ∈ range (Cnb (7 * 0 + l)), ∑ m ∈ range (l + 1), G m (Cbo (7 * 0 + l) + i) + ∑ l ∈ range 6, ∑ i ∈ range (Cnb (7 * 1 + l)), ∑ m ∈ range (l + 1), G m (Cbo (7 * 1 + l) + i) ≤ …
  --> ⊢ … ≤ (∫ (x : Space), gradSq u x) / 2 + ((∑ x ∈ range (Cng + 1), CV x 0 * ∫ (x_1 : Space), Gss (Cg x) (nucz 0) x_1 * (u x_1 * u x_1)) + ∑ x ∈ range (Cng + 1), CV x 1 * ∫ (x_1 : Space), Gss (Cg x) (nucz 1) x_1 * (u x_1 * u x_1))
  linarith [e3 0 (by omega), e3 1 (by omega), mul_le_mul_of_nonneg_right H.2.2.1.2.2.1 g0]
end
end

-- Module One
def One.Facts : Prop :=
  (∀ «b» : ℕ, «b» < (8 : ℕ) → (∀ «i» : ℕ, «i» < (Numerics.«Bno» «b») → ((0 : ℝ) < (Numerics.«BW» «b» «i» «i»)))) ∧
  (∀ «p» : ℕ, «p» < (Numerics.«Bn») → (((Numerics.«Bob» «p») < (8 : ℕ)) ∧ (((Numerics.«Boa» «p») < (Numerics.«Bno» (Numerics.«Bob» «p»))) ∧ (((Numerics.«Bot» … (the rest restates the numerics in Lean)
section
open Finset Real QM Numerics MeasureTheory
noncomputable section
set_option maxHeartbeats 400000
def BB : Bas := ⟨Bn, Bnp, Bno, Bea, Biz, Bzb, Bzc, BC, Numerics.Bot, Bob, Boa, BJ, Bco, Bga, BnQ, Bjb, Bjob, Bown, Boff, Brd, Brk, Bra, Bzd, Bzi⟩
def Lpr (t s i : ℕ) : Space → ℝ := Pr t (s/2) 0 (pz (Lea (s/2) i)) 0 (pz (Lzb (Liz (s/2) i))) (Lzc (Liz (s/2) i)) s
lemma trial_Lpr (t s i) : Trial (Lpr t s i) := trial_Pr (pz_pos _) (pz_pos _) ..
def xf (t s k a : ℕ) (x : Space) : ℝ := lc (Ln (s/2)) (Gz k (s/2) a) (Lpr t s) x - lc (nP s) (Gpc s k a) (BB.rad t s) x
lemma trial_xf (t s k a) : Trial (xf t s k a) := (trial_lc _ _ (trial_Lpr t s)).sub (trial_lc _ _ (BB.trial_rad t s))
lemma int2 {f g : Space → ℝ} (hf : Trial f) (hg : Trial g) : Integrable fun x => f x * g x := by fun_prop
lemma int_lc {f : ℕ → Space → ℝ} {g : Space → ℝ} (hf : ∀ i, Trial (f i)) (hg : Trial g) (n c) :
    ∫ x, lc n c f x * g x = ∑ i ∈ range n, c i * ∫ x, f i x * g x := by
  simp only [lc, sum_mul, mul_assoc]
  --> ⊢ ∫ (x : Space), ∑ x_1 ∈ range n, c x_1 * (f x_1 x * g x) = ∑ i ∈ range n, c i * ∫ (x : Space), f i x * g x
  rw [integral_finsetSum _ fun i _ => (int2 (hf i) hg).const_mul _]; /-> ⊢ ∑ i ∈ range n, ∫ (a : Space), c i * (f i a * g a) = ∑ i ∈ range n, c i * ∫ (x : Space), f i x * g x -/ simp only [integral_const_mul]
lemma nt_lt {t s} (h : t < nt s) : t < 2 ∧ (t = 0 ∨ 2 ≤ s) := by unfold nt at h; /-> h : t < if s < 2 then 1 else 2 -/ split_ifs at h <;> omega
namespace Ob
abbrev Fam := ℕ → ℕ → Space → ℝ
structure BO (f g : Fam) (M : ℕ → ℝ) : Prop where
  l : ∀ t s, Trial (f t s)
  r : ∀ t s, Trial (g t s)
  eq : ∀ t s u s2, t < nt s → u < nt s2 → ∫ x, f t s x * g u s2 x = if t = u ∧ s = s2 then M s else 0
def flc (n : ℕ → ℕ) (c : ℕ → ℕ → ℝ) (f : ℕ → Fam) : Fam := fun t s => lc (n s) (c s) fun i => f i t s
def fadd (f g : Fam) : Fam := fun t s x => f t s x + g t s x
def fV (f : Fam) : Fam := fun t s x => vC x * f t s x
lemma BO.symm {f g M} (h : BO f g M) : BO g f M := ⟨h.r, h.l, fun t s u s2 a b => by
  --> ⊢ ∫ (x : Space), g t s x * f u s2 x = if t = u ∧ s = s2 then M s else 0
  simp only [mul_comm (g t s _)]; rw [h.eq _ _ _ _ b a]
  --> ⊢ (if u = t ∧ s2 = s then M s2 else 0) = if t = u ∧ s = s2 then M s else 0
  by_cases e : t = u ∧ s = s2
  --> e : t = u ∧ s = s2
  · simp [e.1, e.2]
  --> e : ¬(t = u ∧ s = s2)
  · rw [if_neg e, if_neg (by tauto)]⟩
lemma nt_pos (s) : 0 < nt s := by unfold nt; /-> ⊢ 0 < if s < 2 then 1 else 2 -/ split_ifs <;> omega
lemma BO.val {f g M} (h : BO f g M) (s) : M s = ∫ x, f 0 s x * g 0 s x := by rw [h.eq _ _ _ _ (nt_pos s) (nt_pos s)]; /-> ⊢ M s = if 0 = 0 ∧ s = s then M s else 0 -/ simp
lemma BO.uniq {f g M N} (h : BO f g M) (k : BO f g N) (s) : M s = N s := by rw [h.val, k.val]
lemma BO.cg {f g M N} (h : BO f g M) (e : ∀ s, M s = N s) : BO f g N := funext e ▸ h
lemma BO.lcl {f : ℕ → Fam} {g} {M : ℕ → ℕ → ℝ} (n c) (h : ∀ i, BO (f i) g (M i)) : BO (flc n c f) g fun s => ∑ i ∈ range (n s), c s i * M i s :=
  ⟨fun t s => trial_lc _ _ fun i => (h i).l t s, (h 0).r, fun t s u s2 a b => by
    --> ⊢ ∫ (x : Space), flc n c f t s x * g u s2 x = if t = u ∧ s = s2 then ∑ i ∈ range (n s), c s i * M i s else 0
    rw [flc, int_lc (fun i => (h i).l t s) ((h 0).r u s2)]
    --> ⊢ ∑ i ∈ range (n s), c s i * ∫ (x : Space), f i t s x * g u s2 x = …
    simp only [fun i => (h i).eq t s u s2 a b]; /-> ⊢ (∑ x ∈ range (n s), c s x * if t = u ∧ s = s2 then M x s else 0) = … -/ split_ifs <;> simp⟩
lemma BO.lcr {f : ℕ → Fam} {g} {M : ℕ → ℕ → ℝ} (n c) (h : ∀ i, BO g (f i) (M i)) : BO g (flc n c f) fun s => ∑ i ∈ range (n s), c s i * M i s :=
  (BO.lcl n c fun i => (h i).symm).symm
lemma BO.addl {f f' g M N} (h : BO f g M) (k : BO f' g N) : BO (fadd f f') g fun s => M s + N s :=
  ⟨fun t s => (h.l t s).add (k.l t s), h.r, fun t s u s2 a b => by
    --> ⊢ ∫ (x : Space), fadd f f' t s x * g u s2 x = if t = u ∧ s = s2 then M s + N s else 0
    simp only [fadd, add_mul]; rw [integral_add (int2 (h.l _ _) (h.r _ _)) (int2 (k.l _ _) (h.r _ _)), h.eq _ _ _ _ a b, k.eq _ _ _ _ a b]
    --> ⊢ ((if t = u ∧ s = s2 then M s else 0) + if t = u ∧ s = s2 then N s else 0) = …
    split_ifs <;> simp⟩
structure Mn where
  k : ℕ
  a : ℝ
  z : ℕ
def mf (μ : ℕ → Mn) : Fam := fun t s => Pr t (s/2) (μ s).k (pz (μ s).a) (Ozd (μ s).z) (pz (Ozb (μ s).z)) (Ozc (μ s).z) s
lemma trial_mf (μ t s) : Trial (mf μ t s) := trial_Pr (pz_pos _) (pz_pos _) ..
lemma trial_fV (μ t s) : Trial (fV (mf μ) t s) := by
  have := trial_mf μ t s; have := tempered_vC; unfold fV; /-> this✝ : Trial (mf μ t s);  this : Tempered vC  ⊢ Trial fun x => vC x * mf μ t s x -/ fun_prop
def pm (s : ℕ) (μ ν : Mn) (g z : ℝ) := pv s μ.k (pz μ.a) (Ozd μ.z) (pz (Ozb μ.z)) (Ozc μ.z) ν.k (pz ν.a) (Ozd ν.z) (pz (Ozb ν.z)) (Ozc ν.z) g z
lemma pm_eq (μ ν : ℕ → Mn) {t s u s2} (a : t < nt s) (b : u < nt s2) {g} (hg : 0 ≤ g) (z) :
    ∫ x, Gss g z x * (mf μ t s x * mf ν u s2 x) = if t = u ∧ s = s2 then pm s (μ s) (ν s) g z else 0 := by
  unfold mf; rw [Pr_V (pz_pos _) (pz_pos _) (pz_pos _) (pz_pos _) hg (nt_lt a).1 (nt_lt b).1 (nt_lt a).2]
  --> ⊢ (if t = u ∧ s = s2 then pv s (μ s).k (pz (μ s).a) (Ozd (μ s).z) (pz (Ozb (μ s).z)) (Ozc (μ s).z) (ν s2).k (pz (ν s2).a) (Ozd (ν s2).z) (pz (Ozb (ν s2).z)) (Ozc (ν s2).z) g z else 0) = …
  split_ifs with h
  --> h : t = u ∧ s = s2  ⊢ … = pm s (μ s) (ν s) g z
  · rw [← h.2]; /-> ⊢ pv s (μ s).k (pz (μ s).a) (Ozd (μ s).z) (pz (Ozb (μ s).z)) (Ozc (μ s).z) (ν s).k (pz (ν s).a) (Ozd (ν s).z) (pz (Ozb (ν s).z)) (Ozc (ν s).z) g z = pm s (μ s) (ν s) g z -/ rfl
  --> h : ¬(t = u ∧ s = s2)  ⊢ 0 = 0
  · rfl
lemma mom0_odd (n : ℕ) : mom0 (2*n+1) = 0 := by
  induction n with
  --> ⊢ mom0 (2 * 0 + 1) = 0
  | zero => rw [mom0]; /-> ⊢ (if 2 * 0 + 1 = 0 then 1 else if 2 * 0 + 1 = 1 then 0 else (↑(2 * 0 + 1) - 1) / 2 * mom0 (2 * 0 + 1 - 2)) = 0 -/ simp
  --> ih : mom0 (2 * n + 1) = 0  ⊢ mom0 (2 * (n + 1) + 1) = 0
  | succ n ih => rw [mom0, if_neg (by omega), if_neg (by omega), show 2*(n+1)+1-2 = 2*n+1 by omega, ih, mul_zero]
lemma mom0_sq {p : ℝ} (hp : 0 < p) (n : ℕ) : mom0 n / p^(n/2) = mom0 n / √p^n := by
  rcases Nat.even_or_odd' n with ⟨k, rfl | rfl⟩
  --> k : ℕ  ⊢ mom0 (2 * k) / p ^ (2 * k / 2) = mom0 (2 * k) / √p ^ (2 * k)
  · rw [pow_mul, Real.sq_sqrt hp.le, show 2*k/2 = k by omega]
  --> k : ℕ  ⊢ mom0 (2 * k + 1) / p ^ ((2 * k + 1) / 2) = mom0 (2 * k + 1) / √p ^ (2 * k + 1)
  · rw [mom0_odd, zero_div, zero_div]
lemma Ohs_eq (e i : ℕ) (x : ℝ) {p : ℝ} (hp : 0 < p) (n : ℕ) (hn : n ≤ e) :
    ∑ j ∈ range (n+1), chs e j * x^(e-j) * (mom0 (i+j) / p^((i+j)/2)) = x^(e-n) * (Ohs e i n (x*√p) / √p^(i+n)) := by
  have hr := Real.sqrt_pos.2 hp
  --> hr : 0 < √p
  induction n with
  --> hn : 0 ≤ e  ⊢ ∑ j ∈ range (0 + 1), … = x ^ (e - 0) * (Ohs e i 0 (x * √p) / √p ^ (i + 0))
  | zero => rw [Ohs, if_pos rfl, sum_range_succ, sum_range_zero, mom0_sq hp, Ohd]; /-> ⊢ 0 + chs e 0 * x ^ (e - 0) * (mom0 (i + 0) / √p ^ (i + 0)) = x ^ (e - 0) * (chs e 0 * mom0 (i + 0) / √p ^ (i + 0)) -/ ring
  | succ n ih =>
    --> ih : n ≤ e → ∑ j ∈ range (n + 1), chs e j * x ^ (e - j) * (mom0 (i + j) / p ^ ((i + j) / 2)) = x ^ (e - n) * (Ohs e i n (x * √p) / √p ^ (i + n))
    --> hn : n + 1 ≤ e
    --> ⊢ ∑ j ∈ range (n + 1 + 1), … = x ^ (e - (n + 1)) * (Ohs e i (n + 1) (x * √p) / √p ^ (i + (n + 1)))
    rw [Ohs, if_neg (by omega), sum_range_succ, ih (by omega), mom0_sq hp, show e-n = e-(n+1)+1 by omega, Nat.add_sub_cancel, Ohd]
    --> ⊢ x ^ (e - (n + 1) + 1) * (Ohs e i n (x * √p) / √p ^ (i + n)) + chs e (n + 1) * x ^ (e - (n + 1)) * (mom0 (i + (n + 1)) / √p ^ (i + (n + 1))) = x ^ (e - (n + 1)) * ((Ohs e i n (x * √p) * (x * √p) + chs e (n + 1) * mom0 (i + (n + 1))) / √p ^ (i + (n + 1)))
    generalize √p = r at hr ⊢
    --> r : ℝ;  hr : 0 < r
    --> ⊢ x ^ (e - (n + 1) + 1) * (Ohs e i n (x * r) / r ^ (i + n)) + chs e (n + 1) * x ^ (e - (n + 1)) * (mom0 (i + (n + 1)) / r ^ (i + (n + 1))) = x ^ (e - (n + 1)) * ((Ohs e i n (x * r) * (x * r) + chs e (n + 1) * mom0 (i + (n + 1))) / r ^ (i + (n + 1)))
    field_simp; /-> ⊢ x ^ (e - (n + 1) + 1) * Ohs e i n (x * r) * r ^ (i + (n + 1)) + r ^ (i + n) * chs e (n + 1) * x ^ (e - (n + 1)) * mom0 (i + (n + 1)) = r ^ (i + n) * x ^ (e - (n + 1)) * (x * r * Ohs e i n (x * r) + chs e (n + 1) * mom0 (i + (n + 1))) -/ ring
lemma Ozf_eq (d : ℕ) (b c : ℝ) (e : ℕ) (b2 c2 : ℝ) : Ozf d (pz b) c e (pz b2) c2 = zint d (pz b) c e (pz b2) c2 0 0 := by
  simp only [Ozf, zint, add_zero, mul_zero, zero_mul, Ohs_eq e _ _ (add_pos (pz_pos b) (pz_pos b2)) e le_rfl, Nat.sub_self, pow_zero, one_mul]
lemma bo_S (μ ν) : BO (mf μ) (mf ν) fun s => OSm s (μ s).k (μ s).a (μ s).z (ν s).k (ν s).a (ν s).z := ⟨trial_mf μ, trial_mf ν, fun t s u s2 a b => by
  --> ⊢ ∫ (x : Space), mf μ t s x * mf ν u s2 x = if t = u ∧ s = s2 then OSm s (μ s).k (μ s).a (μ s).z (ν s).k (ν s).a (ν s).z else 0
  unfold mf; rw [Pr_S (pz_pos _) (pz_pos _) (pz_pos _) (pz_pos _) (nt_lt a).1 (nt_lt b).1 (nt_lt a).2]
  --> ⊢ (if t = u ∧ s = s2 then pv s (μ s).k (pz (μ s).a) (Ozd (μ s).z) (pz (Ozb (μ s).z)) (Ozc (μ s).z) (ν s2).k (pz (ν s2).a) (Ozd (ν s2).z) (pz (Ozb (ν s2).z)) (Ozc (ν s2).z) 0 0 / 2 else 0) = …
  split_ifs with h
  --> h : t = u ∧ s = s2
  --> ⊢ pv s (μ s).k (pz (μ s).a) (Ozd (μ s).z) (pz (Ozb (μ s).z)) (Ozc (μ s).z) (ν s2).k (pz (ν s2).a) (Ozd (ν s2).z) (pz (Ozb (ν s2).z)) (Ozc (ν s2).z) 0 0 / 2 = OSm s (μ s).k (μ s).a (μ s).z (ν s).k (ν s).a (ν s).z
  · rw [← h.2]; simp only [pv, OSm, Oan, zsym, zs0, Ozf_eq, neg_zero, add_zero]
    rw [sg_congr (show (s % 2 + Ozd (ν s).z) % 2 = (s + Ozd (ν s).z) % 2 by omega)]; ring
  --> h : ¬(t = u ∧ s = s2)  ⊢ 0 = 0
  · rfl⟩
lemma bo_V0 (μ ν) : BO (fV (mf μ)) (mf ν) fun s => ∑ j ∈ range (Cng+1), ∑ A ∈ range 2, CV j A * pm s (μ s) (ν s) (Cg j) (nucz A) :=
  ⟨trial_fV μ, trial_mf ν, fun t s u s2 a b => by
  --> ⊢ ∫ (x : Space), fV (mf μ) t s x * mf ν u s2 x = if t = u ∧ s = s2 then ∑ j ∈ range (Cng + 1), ∑ A ∈ range 2, CV j A * pm s (μ s) (ν s) (Cg j) (nucz A) else 0
  simp only [fV, mul_assoc, vC]; rw [int_Vg Cg_nn CV (trial_mf ..) (trial_mf ..)]
  --> ⊢ ∑ j ∈ range (Cng + 1), ∑ A ∈ range 2, CV j A * ∫ (x : Space), Gss (Cg j) (nucz A) x * (mf μ t s x * mf ν u s2 x) = …
  simp only [pm_eq μ ν a b (Cg_nn _)]; /-> ⊢ (∑ x ∈ range (Cng + 1), ∑ x_1 ∈ range 2, CV x x_1 * if t = u ∧ s = s2 then pm s (μ s) (ν s) (Cg x) (nucz x_1) else 0) = … -/ split_ifs <;> simp⟩
def wM (i x s : ℕ) : Mn := ⟨kink x (OWk (Owa s i)), OWa (Owa s i), Owz s i + 115 * (kind x / 2)⟩
lemma wz_eq (s i x) : Ozd (Owz s i + 115 * (kind x / 2)) = kind x ∧ Ozb (Owz s i + 115 * (kind x / 2)) = Ozb (Owz s i) ∧ Ozc (Owz s i + 115 * (kind x / 2)) = Ozc (Owz s i) ∧ 2 * (kind x / 2) = kind x := by
  have h : Owz s i < 115 := by unfold Owz; /-> ⊢ Owz0 s i % 115 < 115 -/ omega
  have k : kind x = 0 ∨ kind x = 2 := by unfold kind; /-> ⊢ (if x = 3 then 2 else 0) = 0 ∨ (if x = 3 then 2 else 0) = 2 -/ split_ifs <;> simp
  have e : Oze (Owz s i + 115 * (kind x / 2)) = Oze (Owz s i) := by unfold Oze; /-> ⊢ (if Owz s i + 115 * (kind x / 2) < 230 then (Owz s i + 115 * (kind x / 2)) % 115 else Owz s i + 115 * (kind x / 2)) = if Owz s i < 230 then Owz s i % 115 else Owz s i -/ split_ifs <;> omega
  refine ⟨by unfold Ozd; split_ifs <;> omega, by simp only [Ozb, e], by simp only [Ozc, e], by omega⟩
lemma kink0 (k) : kink 0 k = k := rfl
lemma kind0 : kind 0 = 0 := rfl
lemma Ohr_eq (e : ℕ) (x : ℝ) {p : ℝ} (hp : 0 < p) (n : ℕ) (hn : 2*n ≤ e) :
    ∑ j ∈ range (2*n+1), chs e j * x^(e-j) * (mom0 j / p^(j/2)) = x^(e-2*n) * Ohr e n (x*x*p) / p^n := by
  induction n with
  --> hn : 2 * 0 ≤ e  ⊢ ∑ j ∈ range (2 * 0 + 1), … = x ^ (e - 2 * 0) * Ohr e 0 (x * x * p) / p ^ 0
  | zero => rw [Ohr]; /-> ⊢ … = (x ^ (e - 2 * 0) * if 0 = 0 then 1 else Ohr e (0 - 1) (x * x * p) * (x * x * p) + Ohc e 0) / p ^ 0 -/ simp [chs, mom0.eq_1 0]
  | succ n ih =>
    --> ih : 2 * n ≤ e → ∑ j ∈ range (2 * n + 1), chs e j * x ^ (e - j) * (mom0 j / p ^ (j / 2)) = x ^ (e - 2 * n) * Ohr e n (x * x * p) / p ^ n
    --> hn : 2 * (n + 1) ≤ e
    --> ⊢ ∑ j ∈ range (2 * (n + 1) + 1), … = x ^ (e - 2 * (n + 1)) * Ohr e (n + 1) (x * x * p) / p ^ (n + 1)
    rw [Ohr, if_neg (by omega), sum_range_succ, show range (2*(n+1)) = range (2*n+1+1) from rfl, sum_range_succ, ih (by omega), mom0_odd,
      show e-2*n = e-2*(n+1)+2 by omega, show 2*(n+1)/2 = n+1 by omega, Nat.add_sub_cancel, Ohc]
    --> ⊢ x ^ (e - 2 * (n + 1) + 2) * Ohr e n (x * x * p) / p ^ n + chs e (2 * n + 1) * x ^ (e - (2 * n + 1)) * (0 / p ^ ((2 * n + 1) / 2)) + chs e (2 * (n + 1)) * x ^ (e - 2 * (n + 1)) * (mom0 (2 * (n + 1)) / p ^ (n + 1)) = x ^ (e - 2 * (n + 1)) * (Ohr e n (x * x * p) * (x * x * p) + chs e (2 * (n + 1)) * mom0 (2 * (n + 1))) / p ^ (n + 1)
    field_simp; /-> ⊢ (x ^ (e - 2 * (n + 1) + 2) * Ohr e n (x ^ 2 * p) * p ^ ((2 * n + 1) / 2) + p ^ n * chs e (2 * n + 1) * x ^ (e - (2 * n + 1)) * 0) * p ^ (n + 1) + p ^ n * p ^ ((2 * n + 1) / 2) * chs e (2 * (n + 1)) * x ^ (e - 2 * (n + 1)) * mom0 (2 * (n + 1)) = p ^ n * p ^ ((2 * n + 1) / 2) * x ^ (e - 2 * (n + 1)) * (x ^ 2 * p * Ohr e n (x ^ 2 * p) + …) -/ ring
lemma zint_q (b c : ℝ) (e : ℕ) (b2 c2 : ℝ) (j : ℕ) (z : ℝ) : zint 0 (pz b) c e (pz b2) c2 (Cg j) z =
    √(Real.pi / (pz b + pz b2 + Cg j)) / (pz b + pz b2 + Cg j)^(e/2) *
      Ozq e (pz b + pz b2 + Cg j) (pz b * c + pz b2 * c2) (pz b * pz b2 * (c-c2)^2) (pz b) c (pz b2) c2 (Cg j) z := by
  have hg : 0 ≤ Cg j := by unfold Cg; split_ifs; norm_num; /-> h✝ : ¬j = 0  ⊢ 0 ≤ |Cg0 j| -/ exact abs_nonneg _
  have hp : 0 < pz b + pz b2 + Cg j := by linarith [pz_pos b, pz_pos b2]
  have k : ∀ x p : ℝ, 0 < p → ∑ j ∈ range (e+1), chs e j * x^(e-j) * (mom0 j / p^(j/2)) = x^(e%2) * Ohr e (e/2) (x*x*p) / p^(e/2) := fun x p hp => by
    --> x p : ℝ;  hp : 0 < p
    --> ⊢ ∑ j ∈ range (e + 1), chs e j * x ^ (e - j) * (mom0 j / p ^ (j / 2)) = x ^ (e % 2) * Ohr e (e / 2) (x * x * p) / p ^ (e / 2)
    rw [show e%2 = e-2*(e/2) by omega, ← Ohr_eq e x hp (e/2) (by omega)]
    --> ⊢ … = ∑ j ∈ range (2 * (e / 2) + 1), chs e j * x ^ (e - j) * (mom0 j / p ^ (j / 2))
    rcases Nat.even_or_odd' e with ⟨n, h | h⟩
    --> n : ℕ;  h : e = 2 * n
    · rw [show 2*(e/2) = e by omega]
    --> n : ℕ;  h : e = 2 * n + 1
    · rw [show 2*(e/2)+1 = e by omega, sum_range_succ, show mom0 e = 0 from h ▸ mom0_odd n]; /-> ⊢ ∑ x_1 ∈ range e, chs e x_1 * x ^ (e - x_1) * (mom0 x_1 / p ^ (x_1 / 2)) + chs e e * x ^ (e - e) * (0 / p ^ (e / 2)) = ∑ j ∈ range e, … -/ simp
  have c0 : chs 0 0 = 1 := by simp [chs]
  simp only [zint, Ozq, zero_add, sum_range_one, c0, Nat.sub_self, pow_zero, one_mul]
  rw [k _ _ hp, show pz b * pz b2 * (c-c2)^2 + Cg j * (pz b * (c-z)^2 + pz b2 * (c2-z)^2) = pz b * pz b2 * (c-c2)^2 + pz b * Cg j * (c-z)^2 + pz b2 * Cg j * (c2-z)^2 by ring]
  generalize Real.exp _ = E; generalize Ohr _ _ _ = O; generalize Real.sqrt _ = S; generalize (_ : ℝ) ^ (e%2) = X; generalize (_ : ℝ) ^ (e/2) = P
  --> E O S X P : ℝ  ⊢ E * S * (X * O / P) = S / P * (E * (X * O))
  ring
lemma bo_V (i ν) : BO (fV (mf (wM i 0))) (mf ν) fun s => OV s i (ν s).k (ν s).a (ν s).z := (bo_V0 _ _).cg fun s => by
  --> ⊢ ∑ j ∈ range (Cng + 1), ∑ A ∈ range 2, CV j A * pm s (wM i 0 s) (ν s) (Cg j) (nucz A) = OV s i (ν s).k (ν s).a (ν s).z
  simp only [pm, wM, wz_eq]; simp only [OV, kink0, kind0]; rw [mul_sum]
  refine sum_congr rfl fun j _ => ?_
  --> j : ℕ;  x✝ : j ∈ range (Cng + 1)
  --> ⊢ ∑ x ∈ range 2, CV j x * pv s (OWk (Owa s i)) (pz (OWa (Owa s i))) 0 (pz (Ozb (Owz s i))) (Ozc (Owz s i)) (ν s).k (pz (ν s).a) (Ozd (ν s).z) (pz (Ozb (ν s).z)) (Ozc (ν s).z) (Cg j) (nucz x) = 2 * Oan (s / 2) * (π * fct (s / 2 + OWk (Owa s i) + (ν s).k)) * ((OZT (Owz s i) 0 (ν s).z j + sg (s + Ozd (ν s).z) * OZT (Owz s i) 1 (ν s).z j) / (pz (OWa (Owa s i)) + pz (ν s).a + Cg j) ^ (s / 2 + OWk (Owa s i) + (ν s).k + 1))
  simp only [OZT, sum2, pv, zsym, pl, Oan, sg_zero, sg_one, one_mul, neg_one_mul, zint_q]; ring
lemma bo_W (i x ν) : BO (mf (wM i x)) (mf ν) fun s => Oan (s/2) * (pl (s/2 + kink x (OWk (Owa s i)) + (ν s).k) (pz (OWa (Owa s i)) + pz (ν s).a) * OZ0 (Owz s i) (s%2) (kind x/2) (ν s).z) :=
  (bo_S _ _).cg fun s => by simp only [OSm, OZ0, wM, wz_eq, show 2 * (kind x / 2) = kind x by unfold kind; /-> ⊢ 2 * ((if x = 3 then 2 else 0) / 2) = if x = 3 then 2 else 0 -/ split_ifs <;> rfl]
def KW (i : ℕ) : Fam := flc (fun _ => 4) (fun s => Okc s i) fun x => mf (wM i x)
def HW (i : ℕ) : Fam := fadd (KW i) (fV (mf (wM i 0)))
lemma bo_H (i ν) : BO (HW i) (mf ν) fun s => OH s i (ν s).k (ν s).a (ν s).z := (BO.lcl (fun _ => 4) (fun s => Okc s i) fun x => bo_W i x ν).addl (bo_V i ν)
lemma form_W (i t s) {u} (hu : Trial u) : form₁ vC (mf (wM i 0) t s) u = ∫ x, HW i t s x * u x := by
  simp only [HW, fadd, add_mul, KW, flc]
  --> ⊢ form₁ vC (mf (wM i 0) t s) u = ∫ (x : Space), lc 4 (Okc s i) (fun i_1 => mf (wM i i_1) t s) x * u x + fV (mf (wM i 0)) t s x * u x
  rw [integral_add (int2 (trial_lc _ _ fun x => trial_mf ..) hu) (int2 (trial_fV ..) hu), int_lc (fun x => trial_mf ..) hu]
  --> ⊢ form₁ vC (mf (wM i 0) t s) u = (∑ i_1 ∈ range 4, Okc s i i_1 * ∫ (x : Space), mf (wM i i_1) t s x * u x) + ∫ (a : Space), fV (mf (wM i 0)) t s a * u a
  simp only [fV, mf, wM, wz_eq]; simp only [kink0, kind0, mul_assoc, Okc]
  exact form_Pr (pz_pos _) (pz_pos _) _ _ _ _ _ (by have := tempered_vC; fun_prop) hu
lemma Gs_mul {g q : ℝ} (hg : 0 ≤ g) (hq : 0 ≤ q) (z w x) : Gs g z x * Gs q w x = gk g z q w * Gs (g+q) (gm g z q w) x := by
  by_cases h : g + q = 0
  · obtain rfl : g = 0 := by linarith
    obtain rfl : q = 0 := by linarith
    simp [Gs, gk]
  · have := Ga_mul h z w (x 2)
    simp only [Gs_eq]; rw [show -(g+q) * ‖wOf x‖^2 = -g * ‖wOf x‖^2 + -q * ‖wOf x‖^2 by ring, exp_add]
    linear_combination (exp (-g * ‖wOf x‖^2) * exp (-q * ‖wOf x‖^2)) * this
lemma Gss_mul {g q : ℝ} (hg : 0 ≤ g) (hq : 0 ≤ q) (z w x) : Gss g z x * Gss q w x = ∑ f ∈ range 2, gk g z q (sg f * w) * Gss (g+q) (gm g z q (sg f * w)) x := by
  have a : ∀ w, gk g (-z) q w = gk g z q (-w) := fun w => by unfold gk; congr 1; /-> ⊢ -(g * q / (g + q)) * (-z - w) ^ 2 = -(g * q / (g + q)) * (z - -w) ^ 2 -/ ring
  have b : ∀ w, gm g (-z) q w = -gm g z q (-w) := fun w => by unfold gm; /-> ⊢ (g * -z + q * w) / (g + q) = -((g * z + q * -w) / (g + q)) -/ ring
  simp only [Gss, add_mul, mul_add, Gs_mul hg hq, sum2, sg_zero, sg_one, one_mul, neg_one_mul, a, b, neg_neg]; /-> ⊢ gk g z q w * Gs (g + q) (gm g z q w) x + gk g z q (-w) * Gs (g + q) (-gm g z q (-w)) x + (gk g z q (-w) * Gs (g + q) (gm g z q (-w)) x + gk g z q w * Gs (g + q) (-gm g z q w) x) = gk g z q w * Gs (g + q) (gm g z q w) x + gk g z q w * Gs (g + q) (-gm g z q w) x + (gk g z q (-w) * Gs (g + q) (gm g z q (-w)) x + gk g z q (-w) * Gs (g + q) (-gm g z q (-w)) x) -/ ring
lemma tri (f : ℕ → ℝ) (n) : (∑ j ∈ range n, f j) * ∑ j ∈ range n, f j = ∑ j ∈ range n, ∑ k ∈ range (j+1), (if k = j then 1 else 2) * (f j * f k) := …  -- left out, as it's proved elsewhere
def Dec := ∀ j < Cng + 1, ∀ k < j + 1, Otj (Ou j k) = j ∧ Otk (Ou j k) = k
lemma vsq (D : Dec) (x) : vC x * vC x = ∑ j ∈ range (Cng+1), ∑ k ∈ range (j+1), ∑ A ∈ range 2, ∑ B ∈ range 2, ∑ f ∈ range 2, Ogk (Ou j k) A B f * Gss (Cg j + Cg k) (Ogm (Ou j k) A B f) x := by
  rw [vC, Vg, tri]; refine sum_congr rfl fun j hj => sum_congr rfl fun k hk => ?_
  --> j : ℕ;  hj : j ∈ range (Cng + 1);  k : ℕ;  hk : k ∈ range (j + 1)
  --> ⊢ (if k = j then 1 else 2) * ((∑ A ∈ range 2, CV j A * Gss (Cg j) (nucz A) x) * ∑ A ∈ range 2, CV k A * Gss (Cg k) (nucz A) x) = …
  obtain ⟨a, b⟩ := D j (mem_range.1 hj) k (mem_range.1 hk)
  --> a : Otj (Ou j k) = j;  b : Otk (Ou j k) = k
  rw [sum_mul_sum, mul_sum]; refine sum_congr rfl fun A _ => ?_
  --> A : ℕ;  x✝ : A ∈ range 2
  --> ⊢ (if k = j then 1 else 2) * ∑ j_1 ∈ range 2, CV j A * Gss (Cg j) (nucz A) x * (CV k j_1 * Gss (Cg k) (nucz j_1) x) = …
  rw [mul_sum]; refine sum_congr rfl fun B _ => ?_
  --> B : ℕ;  x✝ : B ∈ range 2
  --> ⊢ (if k = j then 1 else 2) * (CV j A * Gss (Cg j) (nucz A) x * (CV k B * Gss (Cg k) (nucz B) x)) = …
  rw [mul_mul_mul_comm, Gss_mul (Cg_nn _) (Cg_nn _), mul_sum, mul_sum]; refine sum_congr rfl fun f _ => ?_
  --> f : ℕ;  x✝ : f ∈ range 2
  --> ⊢ (if k = j then 1 else 2) * (CV j A * CV k B * (gk (Cg j) (nucz A) (Cg k) (sg f * nucz B) * Gss (Cg j + Cg k) (gm (Cg j) (nucz A) (Cg k) (sg f * nucz B)) x)) = …
  simp only [Ogk, Ogm, a, b]
  --> ⊢ … = ↑(if k = j then 1 else 2) * (CV j A * CV k B * if j = 0 ∧ k = 0 then 1 else gk (Cg j) (nucz A) (Cg k) (sg f * nucz B)) * Gss (Cg j + Cg k) (if j = 0 ∧ k = 0 then 0 else gm (Cg j) (nucz A) (Cg k) (sg f * nucz B)) x
  by_cases h : j = 0 ∧ k = 0
  --> h : j = 0 ∧ k = 0
  · simp [h.1, h.2, show Cg 0 = 0 by norm_num [Cg], gk, gm]
  --> h : ¬(j = 0 ∧ k = 0)
  · simp only [if_neg h]; push_cast; /-> ⊢ … = (if k = j then 1 else 2) * (CV j A * CV k B * …) * Gss (Cg j + Cg k) (gm (Cg j) (nucz A) (Cg k) (sg f * nucz B)) x -/ ring
def HV (v : Space → ℝ) (r : ℝ) := Integrable v ∧ ∫ x, v x = r
lemma HV.sum {n} {v : ℕ → Space → ℝ} {r : ℕ → ℝ} (h : ∀ i, HV (v i) (r i)) : HV (fun x => ∑ i ∈ range n, v i x) (∑ i ∈ range n, r i) :=
  ⟨integrable_finsetSum _ fun i _ => (h i).1, by rw [integral_finsetSum _ fun i _ => (h i).1]; exact sum_congr rfl fun i _ => (h i).2⟩
def hVV (s : ℕ) (μ ν : Mn) := ∑ j ∈ range (Cng+1), ∑ k ∈ range (j+1), ∑ A ∈ range 2, ∑ B ∈ range 2, ∑ f ∈ range 2, Ogk (Ou j k) A B f * pm s μ ν (Cg j + Cg k) (Ogm (Ou j k) A B f)
lemma bo_VV (D : Dec) (μ ν) : BO (fV (mf μ)) (fV (mf ν)) fun s => hVV s (μ s) (ν s) := ⟨trial_fV μ, trial_fV ν, fun t s u s2 a b => by
  --> ⊢ ∫ (x : Space), fV (mf μ) t s x * fV (mf ν) u s2 x = if t = u ∧ s = s2 then hVV s (μ s) (ν s) else 0
  have k : ∀ j k A B f, HV (fun x => Ogk (Ou j k) A B f * (Gss (Cg j + Cg k) (Ogm (Ou j k) A B f) x * (mf μ t s x * mf ν u s2 x)))
      (Ogk (Ou j k) A B f * if t = u ∧ s = s2 then pm s (μ s) (ν s) (Cg j + Cg k) (Ogm (Ou j k) A B f) else 0) := fun j k A B f =>
    have p := add_nonneg (Cg_nn j) (Cg_nn k)
    ⟨(int3 (tempered_Gss p _) (trial_mf ..) (trial_mf ..)).const_mul _, by rw [integral_const_mul, pm_eq μ ν a b p]⟩
  have := (HV.sum (n := Cng+1) fun j => HV.sum (n := j+1) fun l => HV.sum (n := 2) fun A => HV.sum (n := 2) fun B => HV.sum (n := 2) fun f => k j l A B f).2
  refine Eq.trans (Eq.trans ?_ this) ?_
  --> ⊢ … = ∫ (x : Space), (fun x => ∑ i ∈ range (Cng + 1), ∑ i_1 ∈ range (i + 1), ∑ i_2 ∈ range 2, ∑ i_3 ∈ range 2, ∑ i_4 ∈ range 2, Ogk (Ou i i_1) i_2 i_3 i_4 * (Gss (Cg i + Cg i_1) (Ogm (Ou i i_1) i_2 i_3 i_4) x * (mf μ t s x * mf ν u s2 x))) x
  · congr 1; ext x; rw [fV, fV, mul_mul_mul_comm, vsq D]; /-> x : Space  ⊢ (∑ j ∈ range (Cng + 1), ∑ k ∈ range (j + 1), ∑ A ∈ range 2, ∑ B ∈ range 2, ∑ f ∈ range 2, Ogk (Ou j k) A B f * Gss (Cg j + Cg k) (Ogm (Ou j k) A B f) x) * (mf μ t s x * mf ν u s2 x) = … -/ simp only [sum_mul, mul_assoc]
  --> ⊢ (∑ i ∈ range (Cng + 1), ∑ i_1 ∈ range (i + 1), ∑ i_2 ∈ range 2, ∑ i_3 ∈ range 2, ∑ i_4 ∈ range 2, Ogk (Ou i i_1) i_2 i_3 i_4 * if t = u ∧ s = s2 then pm s (μ s) (ν s) (Cg i + Cg i_1) (Ogm (Ou i i_1) i_2 i_3 i_4) else 0) = …
  · split_ifs <;> simp [hVV]⟩
lemma zint00 {b b2 q : ℝ} (hb : 0 < b) (h2 : 0 < b2) (hq : 0 ≤ q) (c c2 Z) :
    zint 0 b c 0 b2 c2 q Z = gk b c b2 c2 * √(π/(b+b2+q)) * exp (-((b+b2)*q/(b+b2+q)) * (gm b c b2 c2 - Z)^2) := by
  rw [← zint_eq (by positivity)]
  --> ⊢ ∫ (z : ℝ), Zg 0 b c z * Zg 0 b2 c2 z * Ga q Z z = …
  simp only [Zg, pow_zero, one_mul, Ga_mul (show b + b2 ≠ 0 by positivity)]
  --> ⊢ ∫ (z : ℝ), gk b c b2 c2 * Ga (b + b2) (gm b c b2 c2) z * Ga q Z z = …
  simp only [mul_assoc, Ga_mul (show b + b2 + q ≠ 0 by positivity), integral_const_mul, integral_Ga]
  --> ⊢ gk b c b2 c2 * (gk (b + b2) (gm b c b2 c2) q Z * √(π / (b + b2 + q))) = gk b c b2 c2 * (√(π / (b + b2 + q)) * …)
  rw [gk.eq_1 (b+b2)]; /-> ⊢ gk b c b2 c2 * (… * √(π / (b + b2 + q))) = gk b c b2 c2 * (√(π / (b + b2 + q)) * rexp (-((b + b2) * q / (b + b2 + q)) * (gm b c b2 c2 - Z) ^ 2)) -/ ring
lemma OVV_eq (D : Dec) {s i j} (h : Owz s j ≤ Owz s i) : OVV s i j = hVV s (wM i 0 s) (wM j 0 s) := by
  simp only [OVV, OVe, hVV]; rw [mul_sum, ← sum_add_distrib, mul_sum]; refine sum_congr rfl fun a ha => ?_
  --> a : ℕ;  ha : a ∈ range (Cng + 1)
  --> ⊢ 2 * Oan (s / 2) * (∑ k ∈ range (a + 1), ORV (Owa s i) (s / 2) (Owa s j) (Ou a k) * OZV (Owz s i) 0 (Owz s j) (Ou a k) + sg s * ∑ k ∈ range (a + 1), ORV (Owa s i) (s / 2) (Owa s j) (Ou a k) * OZV (Owz s i) 1 (Owz s j) (Ou a k)) = ∑ k ∈ range (a + 1), ∑ A ∈ range 2, ∑ B ∈ range 2, ∑ f ∈ range 2, Ogk (Ou a k) A B f * pm s (wM i 0 s) (wM j 0 s) (Cg a + Cg k) (Ogm (Ou a k) A B f)
  rw [mul_sum, ← sum_add_distrib, mul_sum]; refine sum_congr rfl fun b hb => ?_
  --> b : ℕ;  hb : b ∈ range (a + 1)
  --> ⊢ 2 * Oan (s / 2) * (ORV (Owa s i) (s / 2) (Owa s j) (Ou a b) * OZV (Owz s i) 0 (Owz s j) (Ou a b) + sg s * (ORV (Owa s i) (s / 2) (Owa s j) (Ou a b) * OZV (Owz s i) 1 (Owz s j) (Ou a b))) = ∑ A ∈ range 2, ∑ B ∈ range 2, ∑ f ∈ range 2, Ogk (Ou a b) A B f * pm s (wM i 0 s) (wM j 0 s) (Cg a + Cg b) (Ogm (Ou a b) A B f)
  obtain ⟨e, f⟩ := D a (mem_range.1 ha) b (mem_range.1 hb)
  --> e : Otj (Ou a b) = a;  f : Otk (Ou a b) = b
  simp only [pm, wM, wz_eq]
  --> ⊢ … = ∑ x ∈ range 2, ∑ x_1 ∈ range 2, ∑ x_2 ∈ range 2, Ogk (Ou a b) x x_1 x_2 * pv s (kink 0 (OWk (Owa s i))) (pz (OWa (Owa s i))) (kind 0) (pz (Ozb (Owz s i))) (Ozc (Owz s i)) (kink 0 (OWk (Owa s j))) (pz (OWa (Owa s j))) (kind 0) (pz (Ozb (Owz s j))) (Ozc (Owz s j)) (Cg a + Cg b) (Ogm (Ou a b) x x_1 x_2)
  simp only [kink0, kind0, pv, zsym, zint00 (pz_pos _) (pz_pos _) (add_nonneg (Cg_nn a) (Cg_nn b)), OZV, if_pos h, OZF, ORV, e, f, Oan, sum2, sg_zero, sg_one, one_mul, neg_one_mul, sub_neg_eq_add, add_zero]
  ring
def h2 (s i j : ℕ) := OH2 s i j + hVV s (wM i 0 s) (wM j 0 s)
lemma bo_HH (D : Dec) (i j) : BO (HW i) (HW j) fun s => h2 s i j :=
  ((BO.lcl (fun _ => 4) (fun s => Okc s j) fun x => (bo_H i (wM j x)).symm).addl
    ((BO.lcl (fun _ => 4) (fun s => Okc s i) fun x => (bo_V j (wM i x)).symm).addl (bo_VV D (wM i 0) (wM j 0))).symm).symm.cg fun s => (add_assoc _ _ _).symm
def tM (p x s : ℕ) : Mn := ⟨Ok s p x, Oa s p x, Oz s p x⟩
def T (p : ℕ) : Fam := flc (fun s => Ol s p) (fun s => Oc s p) fun x => mf (tM p x)
lemma bo_HT (i p) : BO (HW i) (T p) fun s => OHTf s i p := BO.lcr (fun s => Ol s p) (fun s => Oc s p) fun x => bo_H i (tM p x)
lemma bo_WT (i p) : BO (mf (wM i 0)) (T p) fun s => OSWf s i p := BO.lcr (fun s => Ol s p) (fun s => Oc s p) fun x => bo_W i 0 (tM p x)
lemma bo_TT (p q) : BO (T p) (T q) fun s => OSTf s p q := BO.lcl (fun s => Ol s p) (fun s => Oc s p) fun x => BO.lcr (fun s => Ol s q) (fun s => Oc s q) fun y => bo_S (tM p x) (tM q y)
lemma bo_HW (i j) : BO (HW i) (mf (wM j 0)) fun s => OH1 s i j 0 := bo_H i (wM j 0)
lemma OVf_eq (s i l b z : ℕ) : OVf s i l b z = OV s i l (OWa b) z := by
  simp only [OVf, OV, OZU, ORP, mul_sum]
  rw [sg_congr (show (s % 2 + Ozd z) % 2 = (s + Ozd z) % 2 by omega)]
  refine sum_congr rfl fun j _ => ?_
  --> j : ℕ;  x✝ : j ∈ range (Cng + 1)
  --> ⊢ 2 * Oan (s / 2) * ((OZT (Owz s i) 0 z j + sg (s + Ozd z) * OZT (Owz s i) 1 z j) * (π * fct (s / 2 + OWk (Owa s i) + l) / (pz (OWa (Owa s i)) + pz (OWa b) + Cg j) ^ (s / 2 + OWk (Owa s i) + l + 1))) = 2 * Oan (s / 2) * (π * fct (s / 2 + OWk (Owa s i) + l)) * ((OZT (Owz s i) 0 z j + sg (s + Ozd z) * OZT (Owz s i) 1 z j) / (pz (OWa (Owa s i)) + pz (OWa b) + Cg j) ^ (s / 2 + OWk (Owa s i) + l + 1))
  generalize (pz (OWa (Owa s i)) + pz (OWa b) + Cg j) ^ (s / 2 + OWk (Owa s i) + l + 1) = D
  --> D : ℝ  ⊢ 2 * Oan (s / 2) * (… * (π * fct (s / 2 + OWk (Owa s i) + l) / D)) = … * (… / D)
  ring
lemma OH1g_eq (s i j x : ℕ) : OH1g s i j x = OH1 s i j x := by
  simp only [OH1g, OH1f, OH1, OH, ORl, OVf_eq]
lemma OH2f_eq (s i j : ℕ) : OH2f s i j = OH2 s i j := by
  simp only [OH2f, OH2, OH1g_eq, OVf_eq]
lemma OVVf_eq (s i j : ℕ) : OVVf s i j = OVV s i j := by
  simp only [OVVf, OVV, OVr, OVe, OZW, Ou, mul_sum, ← sum_add_distrib]
  rw [sg_congr (show s % 2 % 2 = s % 2 by omega)]
  exact sum_congr rfl fun j _ => sum_congr rfl fun k _ => by ring
lemma OQ_eq (D : Dec) {s i j} (hi : i < OnW s) (hj : j < OnW s) : OQ s i j = OH1 s i j 0 - h2 s i j / Cde := by
  unfold OQ OQ0; simp only [OH1g_eq, OH2f_eq, OVVf_eq]; by_cases h : Owz s j ≤ Owz s i
  --> h : Owz s j ≤ Owz s i
  --> ⊢ (if Owz s j ≤ Owz s i then if i < OnW s ∧ j < OnW s ∧ Owz s j ≤ Owz s i then OH1 s i j 0 - (OH2 s i j + OVV s i j) / Cde else 0 else if j < OnW s ∧ i < OnW s ∧ Owz s i ≤ Owz s j then OH1 s j i 0 - (OH2 s j i + OVV s j i) / Cde else 0) = OH1 s i j 0 - h2 s i j / Cde
  · rw [if_pos h, if_pos ⟨hi, hj, h⟩, OVV_eq D h, h2]
  --> h : ¬Owz s j ≤ Owz s i
  --> ⊢ (if Owz s j ≤ Owz s i then if i < OnW s ∧ j < OnW s ∧ Owz s j ≤ Owz s i then OH1 s i j 0 - (OH2 s i j + OVV s i j) / Cde else 0 else if j < OnW s ∧ i < OnW s ∧ Owz s i ≤ Owz s j then OH1 s j i 0 - (OH2 s j i + OVV s j i) / Cde else 0) = OH1 s i j 0 - h2 s i j / Cde
  · have e : OH1 s i j 0 = OH1 s j i 0 := by
      rw [(bo_HW i j).val s, (bo_HW j i).val s, ← form_W _ _ _ (trial_mf ..), ← form_W _ _ _ (trial_mf ..), form₁_comm]
    rw [if_neg h, if_pos ⟨hj, hi, by omega⟩, OVV_eq D (by omega), (bo_HH D i j).uniq (bo_HH D j i).symm s, e, h2]
lemma OST_eq {s p q} (hp : p < OnT s) (hq : q < OnT s) : OST s p q = OSTf s p q := by
  unfold OST OST0; by_cases h : p ≤ q
  --> h : p ≤ q
  --> ⊢ (if p ≤ q then if p ≤ q ∧ q < OnT s then OSTf s p q else 0 else if q ≤ p ∧ p < OnT s then OSTf s q p else 0) = OSTf s p q
  · rw [if_pos h, if_pos ⟨h, hq⟩]
  --> h : ¬p ≤ q
  --> ⊢ (if p ≤ q then if p ≤ q ∧ q < OnT s then OSTf s p q else 0 else if q ≤ p ∧ p < OnT s then OSTf s q p else 0) = OSTf s p q
  · rw [if_neg h, if_pos ⟨by omega, hp⟩, (bo_TT p q).uniq (bo_TT q p).symm s]
def bs (F : ℕ → ℕ → ℝ) := ∑ s ∈ range 16, ∑ t ∈ range (nt s), F t s
def big (n : ℕ → ℕ) (c : ℕ → ℕ → ℕ → ℝ) (f : ℕ → Fam) (x : Space) := bs fun t s => lc (n s) (c t s) (fun i => f i t s) x
lemma trial_big (n c) {f : ℕ → Fam} (h : ∀ i t s, Trial (f i t s)) : Trial (big n c f) :=
  Trial.sum (range 16) fun s _ => Trial.sum (range (nt s)) fun t _ => trial_lc (n s) (c t s) fun i => h i t s
lemma int_big (n c) {f : ℕ → Fam} (h : ∀ i t s, Trial (f i t s)) {u} (hu : Trial u) :
    ∫ x, big n c f x * u x = bs fun t s => ∑ i ∈ range (n s), c t s i * ∫ x, f i t s x * u x := by
  simp only [big, bs, sum_mul]
  --> ⊢ ∫ (x : Space), ∑ x_1 ∈ range 16, ∑ i ∈ range (nt x_1), lc (n x_1) (c i x_1) (fun i_1 => f i_1 i x_1) x * u x = ∑ x ∈ range 16, ∑ x_1 ∈ range (nt x), ∑ i ∈ range (n x), c x_1 x i * ∫ (x_2 : Space), f i x_1 x x_2 * u x_2
  exact (HV.sum fun s => HV.sum fun t => ⟨int2 (trial_lc _ _ fun i => h i t s) hu, int_lc (fun i => h i t s) hu _ _⟩).2
lemma big_one (n c) {f : ℕ → Fam} {g} {M : ℕ → ℕ → ℝ} (h : ∀ i, BO (f i) g (M i)) {t s} (hs : s < 16) (ht : t < nt s) :
    ∫ x, g t s x * big n c f x = ∑ i ∈ range (n s), M i s * c t s i := by
  simp only [mul_comm (g t s _)]
  --> ⊢ ∫ (x : Space), big n c f x * g t s x = ∑ i ∈ range (n s), M i s * c t s i
  rw [int_big n c (fun i => (h i).l) ((h 0).r t s), bs, sum_eq_single_of_mem s (mem_range.2 hs), sum_eq_single_of_mem t (mem_range.2 ht)]
  --> ⊢ ∑ i ∈ range (n s), c t s i * ∫ (x : Space), f i t s x * g t s x = ∑ i ∈ range (n s), M i s * c t s i
  · simp [fun i => (h i).eq _ _ _ _ ht ht, mul_comm (c t s _)]
  --> ⊢ ∀ b ∈ range (nt s), b ≠ t → ∑ i ∈ range (n s), c b s i * ∫ (x : Space), f i b s x * g t s x = 0
  · intro u hu e; /-> u : ℕ;  hu : u ∈ range (nt s);  e : u ≠ t  ⊢ ∑ i ∈ range (n s), c u s i * ∫ (x : Space), f i u s x * g t s x = 0 -/ simp [fun i => (h i).eq _ _ _ _ (mem_range.1 hu) ht, e]
  --> ⊢ ∀ b ∈ range 16, b ≠ s → ∑ t_1 ∈ range (nt b), ∑ i ∈ range (n b), c t_1 b i * ∫ (x : Space), f i t_1 b x * g t s x = 0
  · intro r _ e; refine sum_eq_zero fun u hu => ?_; /-> r : ℕ;  a✝ : r ∈ range 16;  e : r ≠ s;  u : ℕ;  hu : u ∈ range (nt r)  ⊢ ∑ i ∈ range (n r), c u r i * ∫ (x : Space), f i u r x * g t s x = 0 -/ simp [fun i => (h i).eq _ _ _ _ (mem_range.1 hu) ht, e]
lemma bs_cg {F G : ℕ → ℕ → ℝ} (h : ∀ t s, s < 16 → t < nt s → F t s = G t s) : bs F = bs G :=
  sum_congr rfl fun s hs => sum_congr rfl fun t ht => h t s (mem_range.1 hs) (mem_range.1 ht)
lemma big_big (n m c d) {f g : ℕ → Fam} {M : ℕ → ℕ → ℕ → ℝ} (h : ∀ i j, BO (f i) (g j) (M i j)) :
    ∫ x, big n c f x * big m d g x = bs fun t s => ∑ i ∈ range (n s), c t s i * ∑ j ∈ range (m s), M i j s * d t s j := by
  rw [int_big n c (fun i => (h i 0).l) (trial_big m d fun j => (h 0 j).r)]
  --> ⊢ (bs fun t s => ∑ i ∈ range (n s), c t s i * ∫ (x : Space), f i t s x * big m d g x) = …
  exact bs_cg fun t s hs ht => sum_congr rfl fun i _ => by rw [big_one m d (fun j => (h i j).symm) hs ht]
lemma lg {u w h y : Space → ℝ} (hu : Trial u) (hw : Trial w) (hh : Trial h) (hy : Trial y) {δ C : ℝ} (hδ : 0 < δ)
    (e : ∀ v, Trial v → form₁ vC w v = ∫ x, h x * v x) (c : δ * (∫ x, (u x - w x)^2) - C ≤ form₁ vC (fun x => u x - w x) fun x => u x - w x) :
    (∫ x, h x * w x) - (1/δ * (∫ x, h x * h x) - 2/δ * (∫ x, h x * y x) + 1/δ * ∫ x, y x * y x) + 2 * (∫ x, y x * (u x - w x)) - C ≤ form₁ vC u u := by
  obtain ⟨v, hv, rfl⟩ : ∃ v, Trial v ∧ u = fun x => v x + w x := ⟨_, hu.sub hw, by simp⟩
  --> ⊢ (… + 2 * ∫ (x : Space), y x * ((fun x => v x + w x) x - w x)) - C ≤ form₁ vC (fun x => v x + w x) fun x => v x + w x
  simp only [add_sub_cancel_right] at c ⊢
  --> c : (δ * ∫ (x : Space), v x ^ 2) - C ≤ form₁ vC (fun x => v x) fun x => v x
  --> ⊢ (… + 2 * ∫ (x : Space), y x * v x) - C ≤ …
  have V : Weight vC := by have := tempered_vC; /-> this : Tempered vC -/ fun_prop
  rw [form₁_add V hv hw hu, form₁_comm, form₁_add V hv hw hv, form₁_comm (φ := w) (ψ := fun x => v x + w x), form₁_add V hv hw hw, form₁_comm (φ := v) (ψ := w), e v hv, e w hw]
  --> ⊢ … ≤ (form₁ vC v v + ∫ (x : Space), h x * v x) + ((∫ (x : Space), h x * v x) + ∫ (x : Space), h x * w x)
  have p : 0 ≤ ∫ x, (δ * v x^2 + 2 * (h x * v x) - 2 * (y x * v x) + (1/δ * (h x * h x) - 2/δ * (h x * y x) + 1/δ * (y x * y x))) :=
    integral_nonneg fun x => (show (0:ℝ) ≤ (δ * v x + h x - y x)^2/δ by positivity).trans (le_of_eq (by field_simp; /-> x : Space  ⊢ (δ * v x + h x - y x) ^ 2 = δ * v x * (δ * v x + h x * 2 - y x * 2) + (h x * (h x - y x * 2) + y x ^ 2) -/ ring))
  simp (disch := fun_prop) only [integral_add, integral_sub, integral_const_mul] at p
  --> p : 0 ≤ (((δ * ∫ (a : Space), v a ^ 2) + 2 * ∫ (a : Space), h a * v a) - 2 * ∫ (a : Space), y a * v a) + (((1 / δ * ∫ (a : Space), h a * h a) - 2 / δ * ∫ (a : Space), h a * y a) + 1 / δ * ∫ (a : Space), y a * y a)
  change _ ≤ form₁ vC v v at c
  --> c : (δ * ∫ (x : Space), v x ^ 2) - C ≤ form₁ vC v v
  linarith
def mv (n : ℕ) (C o : ℕ → ℝ) := ∑ p ∈ range n, C p * o p
lemma quad_mv (n k) (C A : ℕ → ℕ → ℝ) (o) : quad n (fun p q => ∑ i ∈ range k, C p i * A q i) o = ∑ i ∈ range k, mv n (C · i) o * mv n (A · i) o := by
  simp only [quad, mv]; simp only [sum_mul_sum]; simp only [mul_sum, sum_mul]; rw [sum_comm (s := range k)]
  --> ⊢ ∑ x ∈ range n, ∑ x_1 ∈ range n, ∑ i ∈ range k, o x * (C x i * A x_1 i) * o x_1 = ∑ y ∈ range n, ∑ x ∈ range k, ∑ j ∈ range n, C y x * o y * (A j x * o j)
  refine sum_congr rfl fun p _ => ?_; rw [sum_comm]; /-> p : ℕ;  x✝ : p ∈ range n  ⊢ ∑ y ∈ range k, ∑ x ∈ range n, o p * (C p y * A x y) * o x = ∑ x ∈ range k, ∑ j ∈ range n, C p x * o p * (A j x * o j) -/ exact sum_congr rfl fun _ _ => sum_congr rfl fun _ _ => by ring
lemma mv_sum (n k) (Q : ℕ → ℝ) (W : ℕ → ℕ → ℝ) (o) : ∑ j ∈ range k, Q j * mv n (W · j) o = ∑ p ∈ range n, (∑ j ∈ range k, Q j * W p j) * o p := by
  simp only [mv, mul_sum, sum_mul, mul_assoc]; /-> ⊢ ∑ x ∈ range k, ∑ i ∈ range n, Q x * (W i x * o i) = ∑ x ∈ range n, ∑ x_1 ∈ range k, Q x_1 * (W x x_1 * o x) -/ exact sum_comm
lemma quad_Ph (D : Dec) (s) (o : ℕ → ℝ) : let w i := mv (OnT s) (OW · s i) o; let y q := mv (OnT s) (OY · s q) o; let r q := o q - ∑ i ∈ range (OnW s), OSWf s i q * w i
    quad (OnT s) (OPh s) o = (∑ i ∈ range (OnW s), w i * ∑ j ∈ range (OnW s), OH1 s i j 0 * w j) - (1/Cde * (∑ i ∈ range (OnW s), w i * ∑ j ∈ range (OnW s), h2 s i j * w j)
     - 2/Cde * (∑ i ∈ range (OnW s), w i * ∑ j ∈ range (OnT s), OHTf s i j * y j) + 1/Cde * ∑ i ∈ range (OnT s), y i * ∑ j ∈ range (OnT s), OSTf s i j * y j) + 2 * (∑ i ∈ range (OnT s), y i * r i) - ∑ c ∈ range (CnC (s/2)), r (nPL s + c)^2 := by
  intro w y r
  --> w y r : ℕ → ℝ
  --> ⊢ quad (OnT s) (OPh s) o = ∑ i ∈ range (OnW s), w i * ∑ j ∈ range (OnW s), OH1 s i j 0 * w j - (1 / Cde * ∑ i ∈ range (OnW s), w i * ∑ j ∈ range (OnW s), h2 s i j * w j - 2 / Cde * ∑ i ∈ range (OnW s), w i * ∑ j ∈ range (OnT s), OHTf s i j * y j + 1 / Cde * ∑ i ∈ range (OnT s), y i * ∑ j ∈ range (OnT s), OSTf s i j * y j) + 2 * ∑ i ∈ range (OnT s), y i * r i - ∑ c ∈ range (CnC (s / 2)), r (nPL s + c) ^ 2
  have eR : ∀ q < OnT s, mv (OnT s) (OR · s q) o = r q := fun q hq => by
    --> q : ℕ;  hq : q < OnT s  ⊢ mv (OnT s) (fun x => OR x s q) o = r q
    simp only [r, w]; rw [mv_sum _ _ _ (fun p i => OW p s i), show o q = ∑ p ∈ range (OnT s), (if p = q then 1 else 0) * o p by simp [hq], ← sum_sub_distrib]
    --> ⊢ mv (OnT s) (fun x => OR x s q) o = ∑ x ∈ range (OnT s), ((if x = q then 1 else 0) * o x - (∑ j ∈ range (OnW s), OSWf s j q * OW x s j) * o x)
    refine sum_congr rfl fun p hp => ?_
    --> p : ℕ;  hp : p ∈ range (OnT s)
    --> ⊢ (fun x => OR x s q) p * o p = (if p = q then 1 else 0) * o p - (∑ j ∈ range (OnW s), OSWf s j q * OW p s j) * o p
    simp only [OR, if_pos (mem_range.1 hp), sub_mul]; congr 2
    --> ⊢ (if p = q then 1.0 else 0.0) = if p = q then 1 else 0
    · norm_num
    --> ⊢ ∑ i ∈ range (OnW s), OSW q s i * OW p s i = ∑ j ∈ range (OnW s), OSWf s j q * OW p s j
    · exact sum_congr rfl fun i hi => by rw [OSW, if_pos ⟨mem_range.1 hi, hq⟩]
  have eA : ∀ i < OnW s, mv (OnT s) (OA i s ·) o = (∑ j ∈ range (OnW s), (OH1 s i j 0 - h2 s i j / Cde) * w j) + 2/Cde * ∑ j ∈ range (OnT s), OHTf s i j * y j := fun i hi => by
    --> i : ℕ;  hi : i < OnW s
    --> ⊢ mv (OnT s) (fun x => OA i s x) o = ∑ j ∈ range (OnW s), (OH1 s i j 0 - h2 s i j / Cde) * w j + 2 / Cde * …
    simp only [y, w]; rw [mv_sum _ _ _ (fun p i => OW p s i), mv_sum _ _ _ (fun p i => OY p s i), mul_sum, ← sum_add_distrib]
    --> ⊢ mv (OnT s) (fun x => OA i s x) o = ∑ x ∈ range (OnT s), ((∑ j ∈ range (OnW s), (OH1 s i j 0 - h2 s i j / Cde) * OW x s j) * o x + 2 / Cde * ((∑ j ∈ range (OnT s), OHTf s i j * OY x s j) * o x))
    refine sum_congr rfl fun p hp => ?_
    --> p : ℕ;  hp : p ∈ range (OnT s)
    --> ⊢ (fun x => OA i s x) p * o p = (∑ j ∈ range (OnW s), (OH1 s i j 0 - h2 s i j / Cde) * OW p s j) * o p + 2 / Cde * ((∑ j ∈ range (OnT s), OHTf s i j * OY p s j) * o p)
    simp only [OA, if_pos (And.intro hi (mem_range.1 hp))]; rw [← mul_assoc, ← add_mul]; congr 2
    --> ⊢ ∑ j ∈ range (OnW s), OQ s i j * OW p s j = ∑ j ∈ range (OnW s), (OH1 s i j 0 - h2 s i j / Cde) * OW p s j
    · exact sum_congr rfl fun j hj => by rw [OQ_eq D hi (mem_range.1 hj)]
    --> ⊢ 2 / Cde * ∑ q ∈ range (OnT s), OHT i s q * OY p s q = 2 / Cde * ∑ j ∈ range (OnT s), OHTf s i j * OY p s j
    · congr 1; /-> ⊢ ∑ q ∈ range (OnT s), OHT i s q * OY p s q = ∑ j ∈ range (OnT s), OHTf s i j * OY p s j -/ exact sum_congr rfl fun j hj => by rw [OHT, if_pos ⟨hi, mem_range.1 hj⟩]
  have eB : ∀ q < OnT s, mv (OnT s) (OB · s q) o = 2 * r q + -1/Cde * ∑ j ∈ range (OnT s), OSTf s q j * y j := fun q hq => by
    --> q : ℕ;  hq : q < OnT s
    --> ⊢ mv (OnT s) (fun x => OB x s q) o = 2 * r q + -1 / Cde * ∑ j ∈ range (OnT s), OSTf s q j * y j
    rw [← eR q hq]; simp only [y]; rw [mv_sum _ _ _ (fun p i => OY p s i), mv, mv, mul_sum, mul_sum, ← sum_add_distrib]
    --> ⊢ ∑ p ∈ range (OnT s), OB p s q * o p = ∑ x ∈ range (OnT s), (2 * (OR x s q * o x) + -1 / Cde * ((∑ j ∈ range (OnT s), OSTf s q j * OY x s j) * o x))
    refine sum_congr rfl fun p hp => ?_
    --> p : ℕ;  hp : p ∈ range (OnT s)
    --> ⊢ OB p s q * o p = 2 * (OR p s q * o p) + -1 / Cde * ((∑ j ∈ range (OnT s), OSTf s q j * OY p s j) * o p)
    rw [OB, sum_congr rfl fun j hj => by rw [OST_eq hq (mem_range.1 hj)]]; /-> ⊢ (2 * OR p s q + -1 / Cde * ∑ j ∈ range (OnT s), OSTf s q j * OY p s j) * o p = … -/ ring
  unfold OPh; rw [quad_sub, quad_add, quad_mv _ _ (fun p i => OW p s i) (fun q i => OA i s q), quad_mv _ _ (fun p i => OY p s i) (fun q i => OB q s i), quad_mv _ _ (fun p i => OR p s (nPL s + i)) (fun p i => OR p s (nPL s + i))]
  --> ⊢ ∑ i ∈ range (OnW s), mv (OnT s) (fun x => OW x s i) o * mv (OnT s) (fun x => OA i s x) o + ∑ i ∈ range (OnT s), mv (OnT s) (fun x => OY x s i) o * mv (OnT s) (fun x => OB x s i) o - ∑ i ∈ range (CnC (s / 2)), mv (OnT s) (fun x => OR x s (nPL s + i)) o * mv (OnT s) (fun x => OR x s (nPL s + i)) o = …
  congr 1
  · rw [show ∀ a b c d e : ℝ, a - (b - c + d) + e = (a - b + c) + (e - d) by intros; ring]; congr 1
    --> ⊢ ∑ i ∈ range (OnW s), mv (OnT s) (fun x => OW x s i) o * mv (OnT s) (fun x => OA i s x) o = ∑ i ∈ range (OnW s), w i * ∑ j ∈ range (OnW s), OH1 s i j 0 * w j - 1 / Cde * ∑ i ∈ range (OnW s), w i * ∑ j ∈ range (OnW s), h2 s i j * w j + 2 / Cde * ∑ i ∈ range (OnW s), w i * ∑ j ∈ range (OnT s), OHTf s i j * y j
    · rw [mul_sum, mul_sum, ← sum_sub_distrib, ← sum_add_distrib]; refine sum_congr rfl fun i hi => ?_
      --> i : ℕ;  hi : i ∈ range (OnW s)
      --> ⊢ … = … - 1 / Cde * (w i * ∑ j ∈ range (OnW s), h2 s i j * w j) + 2 / Cde * (w i * …)
      rw [eA i (mem_range.1 hi)]; simp only [sub_mul, sum_sub_distrib, div_mul_eq_mul_div (h2 _ _ _), ← sum_div]; change w i * _ = _; /-> ⊢ w i * (∑ x ∈ range (OnW s), OH1 s i x 0 * w x - (∑ i_1 ∈ range (OnW s), h2 s i i_1 * w i_1) / Cde + 2 / Cde * …) = w i * ∑ j ∈ range (OnW s), OH1 s i j 0 * w j - 1 / Cde * (w i * ∑ j ∈ range (OnW s), h2 s i j * w j) + 2 / Cde * (w i * ∑ j ∈ range (OnT s), OHTf s i j * y j) -/ ring
    --> ⊢ … = 2 * ∑ i ∈ range (OnT s), y i * r i - …
    · rw [mul_sum, mul_sum, ← sum_sub_distrib]; refine sum_congr rfl fun i hi => ?_
      --> i : ℕ;  hi : i ∈ range (OnT s)  ⊢ … = 2 * (y i * r i) - 1 / Cde * (y i * …)
      rw [eB i (mem_range.1 hi)]; change y i * _ = _; /-> ⊢ y i * (2 * r i + -1 / Cde * …) = 2 * (y i * r i) - 1 / Cde * (y i * ∑ j ∈ range (OnT s), OSTf s i j * y j) -/ ring
  --> ⊢ ∑ i ∈ range (CnC (s / 2)), mv (OnT s) (fun x => OR x s (nPL s + i)) o * mv (OnT s) (fun x => OR x s (nPL s + i)) o = ∑ c ∈ range (CnC (s / 2)), r (nPL s + c) ^ 2
  · exact sum_congr rfl fun c hc => by rw [eR _ (by have := mem_range.1 hc; unfold OnT; omega), sq]
lemma T_eq {t s p} (hp : p < OnT s) : T p t s = lc (Ol s p) (Oc0 s p) fun x => mf (tM p x) t s := by
  ext x; simp only [T, flc, lc]; refine sum_congr rfl fun i hi => ?_
  --> x : Space;  i : ℕ;  hi : i ∈ range (Ol s p)
  --> ⊢ Oc s p i * mf (tM p i) t s x = Oc0 s p i * mf (tM p i) t s x
  simp only [Oc]; /-> ⊢ (if p < OnT s ∧ i < Ol s p then Oc0 s p i else 0) * mf (tM p i) t s x = Oc0 s p i * mf (tM p i) t s x -/ rw [if_pos ⟨hp, mem_range.1 hi⟩]
lemma T_P (H : One.Facts) {t s p} (hs : s < 16) (hp : p < nP s) : T p t s = BB.rad t s p := by
  have a : p < nPL s := by unfold nPL; /-> ⊢ p < nP s + Ln (s / 2) -/ omega
  rw [T_eq (by unfold OnT; omega), Ol, if_pos hp]; ext x; refine sum_congr rfl fun i hi => ?_
  --> x : Space;  i : ℕ;  hi : i ∈ range (Bnp s)
  --> ⊢ Oc0 s p i * (fun x => mf (tM p x) t s) i x = BB.C s p i * BB.prim t s i x
  obtain ⟨b, c, d⟩ := H.2.2.2.2.2.2.1 s hs p hp i (mem_range.1 hi)
  --> b : Ozd (Oz s p i) = 0;  c : Ozb (Oz s p i) = Bzb (Biz s i);  d : Ozc (Oz s p i) = Bzc (Biz s i)
  simp only [mf, tM, b, c, d, Oc0, Ok, Oa, if_pos hp, if_pos a]; /-> ⊢ BC s p i * Pr t (s / 2) 0 (pz (Bea s i)) 0 (pz (Bzb (Biz s i))) (Bzc (Biz s i)) s x = BB.C s p i * BB.prim t s i x -/ rfl
lemma T_L (H : One.Facts) {t s p} (hs : s < 16) (hp : p < Ln (s/2)) : T (nP s + p) t s = Lpr t s p := by
  have a : nP s + p < nPL s := by unfold nPL; /-> ⊢ nP s + p < nP s + Ln (s / 2) -/ omega
  have n : ¬ nP s + p < nP s := by omega
  obtain ⟨b, c, d⟩ := H.2.2.2.2.2.2.2.1 s hs p hp
  --> b : Ozd (Oz s (nP s + p) 0) = 0;  c : Ozb (Oz s (nP s + p) 0) = Lzb (Liz (s / 2) p)
  --> d : Ozc (Oz s (nP s + p) 0) = Lzc (Liz (s / 2) p)
  rw [T_eq (by unfold OnT; omega)]; ext x
  --> x : Space
  --> ⊢ lc (Ol s (nP s + p)) (Oc0 s (nP s + p)) (fun x => mf (tM (nP s + p) x) t s) x = Lpr t s p x
  simp only [lc, Ol, if_neg n, if_pos a, sum_range_one, mf, tM, b, c, d, Oc0, Ok, Oa, one_mul, Nat.add_sub_cancel_left, Lpr]
lemma T_C (H : One.Facts) {t s p} (hs : s < 16) (hp : p < CnC (s/2)) : T (nPL s + p) t s = cT t s p := by
  have a : ¬ nPL s + p < nPL s := by omega
  have n : ¬ nPL s + p < nP s := by unfold nPL; /-> ⊢ ¬nP s + Ln (s / 2) + p < nP s -/ omega
  rw [T_eq (by unfold OnT; omega), Ol, if_neg n, if_neg a, Nat.add_sub_cancel_left]; ext x; refine sum_congr rfl fun i hi => ?_
  --> x : Space;  i : ℕ;  hi : i ∈ range (CD (s / 2) p / 2 + 1)
  --> ⊢ Oc0 s (nPL s + p) i * (fun x => mf (tM (nPL s + p) x) t s) i x = Ctc (s / 2) p i * (fun k => Pr t (s / 2) k (pz (Cba p)) (CD (s / 2) p - 2 * k) (pz (Cba p)) (nucz (Cbq p / 7)) s) i x
  obtain ⟨b, c, d, e⟩ := H.2.2.2.2.2.2.2.2.1 s hs p hp i (mem_range.1 hi)
  --> b : Ozd (Oz s (nPL s + p) i) = CD (s / 2) p - 2 * i;  c : Ozb (Oz s (nPL s + p) i) = Cba p
  --> d : OzA (Oze (Oz s (nPL s + p) i)) = Cbq p / 7;  e : Cbq p / 7 < 2
  simp only [mf, tM, b, c, Ozc, d, if_pos e, Oc0, Ok, Oa, if_neg n, if_neg a, Nat.add_sub_cancel_left]
lemma main1 (C : Crude.Facts) (H : One.Facts) {u} (hu : Trial u) : bs (fun t s => quad (OnT s) (OPh s) fun p => ∫ x, T p t s x * u x) ≤ form₁ vC u u := by
  have D : Dec := H.2.2.2.2.2.2.2.2.2.1
  let o (t s p : ℕ) := ∫ x, T p t s x * u x
  let w (t s i : ℕ) := mv (OnT s) (OW · s i) (o t s)
  let y (t s i : ℕ) := mv (OnT s) (OY · s i) (o t s)
  have tw : Trial (big OnW w fun i => mf (wM i 0)) := trial_big _ _ fun i => trial_mf _
  have tT := fun p => (bo_TT p 0).l
  --> tT : ∀ (p t s : ℕ), Trial (T p t s)
  have V : Weight vC := by have := tempered_vC; fun_prop
  have k := lg hu tw (trial_big OnW w fun i => (bo_HW i 0).l) (trial_big OnT y tT) C.2.2.1.2.2.2 (fun v hv => by
    --> v : Space → ℝ;  hv : Trial v
    --> ⊢ form₁ vC (big OnW w fun i => mf (wM i 0)) v = ∫ (x : Space), big OnW w HW x * v x
    rw [int_big _ _ (fun i => (bo_HW i 0).l) hv]
    --> ⊢ … = bs fun t s => ∑ i ∈ range (OnW s), w t s i * ∫ (x : Space), HW i t s x * v x
    have S : ∀ (n) (f : ℕ → Space → ℝ), (∀ i, Trial (f i)) → form₁ vC (fun x => ∑ i ∈ range n, f i x) v = ∑ i ∈ range n, form₁ vC (f i) v := fun n f h => by
      --> n : ℕ;  f : ℕ → Space → ℝ;  h : ∀ (i : ℕ), Trial (f i)
      --> ⊢ form₁ vC (fun x => ∑ i ∈ range n, f i x) v = ∑ i ∈ range n, form₁ vC (f i) v
      simpa using form₁_sum V (range n) (fun _ => 1) (fun i _ => h i) hv
    unfold big bs
    --> ⊢ form₁ vC (fun x => ∑ s ∈ range 16, ∑ t ∈ range (nt s), (fun t s => lc (OnW s) (w t s) (fun i => (fun i => mf (wM i 0)) i t s) x) t s) v = ∑ s ∈ range 16, ∑ t ∈ range (nt s), (fun t s => …) t s
    refine (S 16 (fun s x => ∑ t ∈ range (nt s), lc (OnW s) (w t s) (fun i => mf (wM i 0) t s) x) fun s => Trial.sum (range (nt s)) fun t _ => trial_lc (OnW s) (w t s) fun i => trial_mf (wM i 0) t s).trans (sum_congr rfl fun s _ => ?_)
    --> s : ℕ;  x✝ : s ∈ range 16
    --> ⊢ form₁ vC (fun x => ∑ t ∈ range (nt s), lc (OnW s) (w t s) (fun i => mf (wM i 0) t s) x) v = …
    refine (S (nt s) (fun t => lc (OnW s) (w t s) (fun i => mf (wM i 0) t s)) fun t => trial_lc (OnW s) (w t s) fun i => trial_mf (wM i 0) t s).trans (sum_congr rfl fun t _ => ?_)
    --> t : ℕ;  x✝ : t ∈ range (nt s)  ⊢ form₁ vC (lc (OnW s) (w t s) fun i => mf (wM i 0) t s) v = …
    exact (form₁_sum V (range (OnW s)) (w t s) (fun i _ => trial_mf (wM i 0) t s) hv).trans (sum_congr rfl fun i _ => by rw [form_W _ _ _ hv])) (crude C (hu.sub tw))
  have r : ∀ t s, s < 16 → t < nt s → ∀ q, ∫ x, T q t s x * (u x - big OnW w (fun i => mf (wM i 0)) x) = o t s q - ∑ i ∈ range (OnW s), OSWf s i q * w t s i := fun t s hs ht q => by
    --> t s : ℕ;  hs : s < 16;  ht : t < nt s;  q : ℕ
    --> ⊢ ∫ (x : Space), T q t s x * (u x - big OnW w (fun i => mf (wM i 0)) x) = o t s q - ∑ i ∈ range (OnW s), OSWf s i q * w t s i
    simp only [mul_sub]; /-> ⊢ ∫ (x : Space), T q t s x * u x - T q t s x * big OnW w (fun i => mf (wM i 0)) x = … -/ rw [integral_sub (int2 (tT ..) hu) (int2 (tT ..) tw), big_one OnW w (fun i => bo_WT i q) hs ht]
  rw [big_big _ _ _ _ bo_HW, big_big _ _ _ _ (bo_HH D), big_big _ _ _ _ bo_HT, big_big _ _ _ _ bo_TT, int_big _ _ tT (hu.sub tw)] at k
  refine le_trans (le_of_eq ?_) k; clear k
  have b1 : ∀ c F, c * bs F = bs fun t s => c * F t s := by simp [bs, mul_sum]
  have b2 : ∀ F G, bs F + bs G = bs fun t s => F t s + G t s := by simp [bs, sum_add_distrib]
  have b3 : ∀ F G, bs F - bs G = bs fun t s => F t s - G t s := by simp [bs]
  simp only [b1, b2, b3]; refine Eq.trans ?_ (b3 _ _).symm
  refine bs_cg fun t s hs ht => (quad_Ph D s (o t s)).trans ?_
  --> t s : ℕ;  hs : s < 16;  ht : t < nt s  ⊢ (long)
  simp only [r t s hs ht]; congr 1
  --> ⊢ ∑ x ∈ range (CnC (s / 2)), (o t s (nPL s + x) - ∑ x_1 ∈ range (OnW s), OSWf s x_1 (nPL s + x) * mv (OnT s) (fun x => OW x s x_1) (o t s)) ^ 2 = ∑ p ∈ range (CnC (s / 2)), (∫ (x : Space), cT t s p x * (u x - big OnW w (fun i => mf (wM i 0)) x)) ^ 2
  exact sum_congr rfl fun c hc => by rw [← T_C H hs (mem_range.1 hc), r t s hs ht]
end Ob
open Ob in
theorem one_body (C : Crude.Facts) (H : One.Facts) {u} (hu : Trial u) :
    ∑ s ∈ range 16, ∑ t ∈ range (nt s), ((∑ a ∈ range (nP s), ∑ b ∈ range (nP s), OF s a b * ((∫ x, BB.rad t s a x * u x) * ∫ x, BB.rad t s b x * u x))
      + 1/2 * ∑ k ∈ range GK, ∑ a ∈ range (Gn (s/2)), (∫ x, xf t s k a x * u x) * ∫ x, xf t s k a x * u x) ≤ form₁ vC u u := by
  refine le_trans (sum_le_sum fun s hs => sum_le_sum fun t ht => ?_) (main1 C H hu)
  --> s : ℕ;  hs : s ∈ range 16;  t : ℕ;  ht : t ∈ range (nt s)
  --> ⊢ … + … ≤ (fun t s => quad (OnT s) (OPh s) fun p => ∫ (x : Space), T p t s x * u x) t s
  have hs := mem_range.1 hs
  --> hs : s < 16
  refine le_trans (le_of_eq ?_) (quad_le (H.2.2.2.2.2.2.2.2.2.2.1 s hs) _)
  --> ⊢ … = quad (OnT s) (fun i j => OFp s i j + 0.5 * ∑ k ∈ range GK, ∑ a ∈ range (Gn (s / 2)), Oxv s k a i * Oxv s k a j) …
  have le : range (nP s) ⊆ range (OnT s) := range_subset_range.2 (by unfold OnT nPL; /-> ⊢ nP s ≤ nP s + Ln (s / 2) + CnC (s / 2) -/ omega)
  rw [quad_add]; congr 1
  --> ⊢ … = quad (OnT s) (OFp s) …
  · unfold quad; rw [← sum_subset le (fun p _ h => by simp [OFp, mem_range.not.1 h])]; refine sum_congr rfl fun p hp => ?_
    --> p : ℕ;  hp : p ∈ range (nP s)
    --> ⊢ ∑ b ∈ range (nP s), OF s p b * ((∫ (x : Space), BB.rad t s p x * u x) * ∫ (x : Space), BB.rad t s b x * u x) = ∑ j ∈ range (OnT s), (fun p => ∫ (x : Space), T p t s x * u x) p * OFp s p j * (fun p => ∫ (x : Space), T p t s x * u x) j
    rw [← sum_subset le (fun p _ h => by simp [OFp, mem_range.not.1 h])]; refine sum_congr rfl fun q hq => ?_
    --> q : ℕ;  hq : q ∈ range (nP s)
    --> ⊢ OF s p q * (… * ∫ (x : Space), BB.rad t s q x * u x) = … * OFp s p q * … q
    simp only [OFp, T_P H hs (mem_range.1 hp), T_P H hs (mem_range.1 hq), if_pos (And.intro (mem_range.1 hp) (mem_range.1 hq))]; /-> ⊢ … = (∫ (x : Space), BB.rad t s p x * u x) * OF s p q * ∫ (x : Space), BB.rad t s q x * u x -/ ring
  --> ⊢ … = quad (OnT s) (fun i j => …) …
  · rw [quad_mul, quad_sum]; congr 1
    --> ⊢ 1 / 2 = 0.5
    · norm_num
    --> ⊢ … = ∑ a ∈ range GK, quad (OnT s) (fun i j => ∑ a_1 ∈ range (Gn (s / 2)), Oxv s a a_1 i * Oxv s a a_1 j) …
    refine sum_congr rfl fun k _ => ?_
    --> k : ℕ;  x✝ : k ∈ range GK
    --> ⊢ … = quad (OnT s) (fun i j => ∑ a ∈ range (Gn (s / 2)), Oxv s k a i * Oxv s k a j) …
    rw [quad_mv _ _ (fun p a => Oxv s k a p) (fun p a => Oxv s k a p)]; refine sum_congr rfl fun a _ => ?_
    --> a : ℕ;  x✝ : a ∈ range (Gn (s / 2))
    --> ⊢ … = (mv (OnT s) (fun x => Oxv s k a x) …) * mv (OnT s) (fun x => Oxv s k a x) fun p => ∫ (x : Space), T p t s x * u x
    suffices e : ∫ x, xf t s k a x * u x = mv (OnT s) (Oxv s k a ·) fun p => ∫ x, T p t s x * u x by rw [e]
    simp only [xf, sub_mul]
    --> ⊢ ∫ (x : Space), lc (Ln (s / 2)) (Gz k (s / 2) a) (Lpr t s) x * u x - lc (nP s) (Gpc s k a) (BB.rad t s) x * u x = …
    rw [integral_sub (int2 (trial_lc _ _ (trial_Lpr t s)) hu) (int2 (trial_lc _ _ (BB.trial_rad t s)) hu), int_lc (trial_Lpr t s) hu, int_lc (BB.trial_rad t s) hu, mv, OnT, sum_range_add,
      sum_eq_zero (s := range (CnC _)) (fun c _ => by rw [Oxv, if_neg (by unfold nPL; omega), if_neg (by omega), zero_mul]), add_zero, nPL, sum_range_add, sub_eq_neg_add, ← sum_neg_distrib]
    --> ⊢ ∑ x ∈ range (nP s), -(Gpc s k a x * ∫ (x_1 : Space), BB.rad t s x x_1 * u x_1) + ∑ i ∈ range (Ln (s / 2)), Gz k (s / 2) a i * ∫ (x : Space), Lpr t s i x * u x = (∑ x ∈ range (nP s), Oxv s k a x * ∫ (x_1 : Space), T x t s x_1 * u x_1) + ∑ x ∈ range (Ln (s / 2)), Oxv s k a (nP s + x) * ∫ (x_1 : Space), T (nP s + x) t s x_1 * u x_1
    congr 1 <;> refine sum_congr rfl fun p hp => ?_ <;> have hp := mem_range.1 hp
    --> p : ℕ;  hp✝ : p ∈ range (nP s);  hp : p < nP s
    --> ⊢ -(Gpc s k a p * ∫ (x : Space), BB.rad t s p x * u x) = Oxv s k a p * ∫ (x : Space), T p t s x * u x
    · rw [Oxv, if_pos hp, T_P H hs hp, neg_mul]
    --> p : ℕ;  hp✝ : p ∈ range (Ln (s / 2));  hp : p < Ln (s / 2)
    --> ⊢ Gz k (s / 2) a p * ∫ (x : Space), Lpr t s p x * u x = Oxv s k a (nP s + p) * ∫ (x : Space), T (nP s + p) t s x * u x
    · rw [Oxv, if_neg (by omega), if_pos (by unfold nPL; omega), T_L H hs hp, Nat.add_sub_cancel_left]
end
end

-- Module Baz
section
open Finset Real QM Numerics MeasureTheory
noncomputable section
set_option maxHeartbeats 400000
namespace Bz
open Fock
variable {ι κ : Type}
def qf (I : Finset ι) (W : ι → ι → ℝ) (b : ι → Fock) : ℝ := ∑ i∈I, ∑ j∈I, W i j*inner ℝ (b i) (b j)
def Bd (I : Finset ι) (A : ι → Fock) (W : ι → ι → ℝ) (V : ℝ) : Prop := ∀ b : ι → Fock, 2*∑ i∈I, inner ℝ (A i) (b i)-qf I W b ≤ V
lemma sw4 (I : Finset ι) (J : Finset κ) (f : ι → ι → κ → κ → ℝ) : ∑ i∈I, ∑ j∈I, ∑ u∈J, ∑ v∈J, f i j u v=∑ u∈J, ∑ v∈J, ∑ i∈I, ∑ j∈I, f i j u v := by
  have := sum_comm (s := I ×ˢ I) (t := J ×ˢ J) (f := fun a b => f a.1 a.2 b.1 b.2)
  simpa only [sum_product] using this
lemma inn (J : Finset κ) (c d : κ → ℝ) (b : κ → Fock) : inner ℝ (∑ u∈J, c u • b u) (∑ u∈J, d u • b u)=∑ u∈J, ∑ v∈J, c u*d v*inner ℝ (b u) (b v) := by
  rw [sum_inner]; refine sum_congr rfl fun u _ => ?_
  --> u : κ;  x✝ : u ∈ J
  --> ⊢ inner ℝ (c u • b u) (∑ u ∈ J, d u • b u) = ∑ v ∈ J, c u * d v * inner ℝ (b u) (b v)
  rw [inner_sum]; refine sum_congr rfl fun v _ => ?_
  --> v : κ;  x✝ : v ∈ J  ⊢ inner ℝ (c u • b u) (d v • b v) = c u * d v * inner ℝ (b u) (b v)
  rw [real_inner_smul_left, real_inner_smul_right]; /-> ⊢ c u * (d v * inner ℝ (b u) (b v)) = c u * d v * inner ℝ (b u) (b v) -/ ring
lemma qf_conj (I : Finset ι) (J : Finset κ) (W : ι → ι → ℝ) (c : κ → ι → ℝ) (b : κ → Fock) :
    qf I W (fun i => ∑ u∈J, c u i • b u) = qf J (fun u v => ∑ i∈I, c u i*∑ j∈I, W i j*c v j) b := by
  simp only [qf, inn, mul_sum, sum_mul]; rw [sw4]
  --> ⊢ ∑ u ∈ J, ∑ v ∈ J, ∑ i ∈ I, ∑ j ∈ I, W i j * (c u i * c v j * inner ℝ (b u) (b v)) = ∑ x ∈ J, ∑ x_1 ∈ J, ∑ x_2 ∈ I, ∑ i ∈ I, c x x_2 * (W x_2 i * c x_1 i) * inner ℝ (b x) (b x_1)
  exact sum_congr rfl fun _ _ => sum_congr rfl fun _ _ => sum_congr rfl fun _ _ => sum_congr rfl fun _ _ => by ring
lemma sc_conj (I : Finset ι) (J : Finset κ) (W : ι → ι → ℝ) (c : κ → ι → ℝ) (b : κ → ℝ) :
    ∑ i∈I, ∑ j∈I, (∑ u∈J, c u i*b u)*W i j*(∑ u∈J, c u j*b u) = ∑ u∈J, ∑ v∈J, (∑ i∈I, c u i*∑ j∈I, W i j*c v j)*(b u*b v) := by
  simp only [sum_mul J]; simp only [mul_sum, sum_mul]; rw [sw4]
  --> ⊢ ∑ u ∈ J, ∑ v ∈ J, ∑ i ∈ I, ∑ j ∈ I, c u i * b u * W i j * (c v j * b v) = ∑ x ∈ J, ∑ x_1 ∈ J, ∑ x_2 ∈ I, ∑ i ∈ I, c x x_2 * (W x_2 i * c x_1 i) * (b x * b x_1)
  exact sum_congr rfl fun _ _ => sum_congr rfl fun _ _ => sum_congr rfl fun _ _ => sum_congr rfl fun _ _ => by ring
lemma qf_congr {I : Finset ι} {W W' : ι → ι → ℝ} {b b' : ι → Fock} (h : ∀ i∈I, ∀ j∈I, W i j=W' i j) (hb : ∀ i∈I, b i=b' i) : qf I W b=qf I W' b' :=
  sum_congr rfl fun i hi => sum_congr rfl fun j hj => by rw [h i hi j hj, hb i hi, hb j hj]
lemma qf_nn {I : Finset ι} {W : ι → ι → ℝ} (h : ∀ x : ι → ℝ, 0 ≤ ∑ i∈I, ∑ j∈I, x i*W i j*x j) (b : ι → Fock) : 0 ≤ qf I W b :=
  by
  classical
  rcases I.eq_empty_or_nonempty with rfl | ⟨i0, _⟩
  --> h : ∀ (x : ι → ℝ), 0 ≤ ∑ i ∈ ∅, ∑ j ∈ ∅, x i * W i j * x j  ⊢ 0 ≤ qf ∅ W b
  · simp [qf]
  --> i0 : ι;  h✝ : i0 ∈ I
  let e := I.equivFin
  let g (k : ℕ) : ι := if hk : k < I.card then (e.symm ⟨k, hk⟩).1 else i0
  let v (i : ι) : ℕ := if hi : i ∈ I then (e ⟨i, hi⟩).1 else 0
  have S : ∀ F : ι → ℝ, ∑ i ∈ I, F i = ∑ k ∈ range I.card, F (g k) := fun F => by
    --> F : ι → ℝ  ⊢ ∑ i ∈ I, F i = ∑ k ∈ range #I, F (g k)
    rw [Finset.sum_range, ← sum_coe_sort I, ← e.symm.sum_comp]; /-> ⊢ ∑ i, F ↑(e.symm i) = ∑ i, F (g ↑i) -/ exact sum_congr rfl fun k _ => by simp [g]
  have vg : ∀ k ∈ range I.card, v (g k) = k := fun k hk => by simp [g, v, mem_range.1 hk]
  have P : psd I.card fun k l => W (g k) (g l) := fun x => by
    have := h fun i => x (v i)
    --> this : 0 ≤ ∑ i ∈ I, ∑ j ∈ I, x (v i) * W i j * x (v j)
    simp only [S] at this
    --> this : 0 ≤ ∑ k ∈ range #I, ∑ k_1 ∈ range #I, x (v (g k)) * W (g k) (g k_1) * x (v (g k_1))
    exact this.trans_eq (sum_congr rfl fun k hk => sum_congr rfl fun l hl => by rw [vg k hk, vg l hl])
  have := Fock.sum_inner_nonneg P fun k => b (g k)
  --> this : 0 ≤ ∑ i ∈ range #I, ∑ j ∈ range #I, W (g i) (g j) * inner ℝ (b (g i)) (b (g j))
  simpa only [qf, S] using this
lemma Bd.conj {I : Finset ι} {A W V} (h : Bd I A W V) (J : Finset κ) (c : κ → ι → ℝ) :
    Bd J (fun u => ∑ i∈I, c u i • A i) (fun u v => ∑ i∈I, c u i*∑ j∈I, W i j*c v j) V := fun b => by
  --> ⊢ 2 * ∑ i ∈ J, inner ℝ ((fun u => ∑ i ∈ I, c u i • A i) i) (b i) - qf J (fun u v => ∑ i ∈ I, c u i * ∑ j ∈ I, W i j * c v j) b ≤ V
  have := h fun i => ∑ u∈J, c u i • b u
  --> this : (2 * ∑ i ∈ I, inner ℝ (A i) (∑ u ∈ J, c u i • b u) - qf I W fun i => ∑ u ∈ J, c u i • b u) ≤ V
  rw [qf_conj] at this
  --> this : … - qf J (fun u v => ∑ i ∈ I, c u i * ∑ j ∈ I, W i j * c v j) b ≤ V
  simp only [inner_sum, sum_inner, real_inner_smul_left, real_inner_smul_right] at this ⊢
  --> this : 2 * ∑ x ∈ I, ∑ x_1 ∈ J, c x_1 x * inner ℝ (A x) (b x_1) - … ≤ V
  --> ⊢ 2 * ∑ x ∈ J, ∑ x_1 ∈ I, c x x_1 * inner ℝ (A x_1) (b x) - … ≤ V
  rwa [sum_comm]
lemma proj (A : ι → Fock) (I : Finset ι) (b : Fock) : ∃ c : ι → ℝ, ∀ i∈I, inner ℝ (A i) (b-∑ j∈I, c j • A j)=0 := by
  classical
  induction I using Finset.induction generalizing b with
  --> ⊢ ∃ c, ∀ i ∈ ∅, inner ℝ (A i) (b - ∑ j ∈ ∅, c j • A j) = 0
  | empty => simp
  | insert a I ha ih =>
    --> a : ι;  ha : a ∉ I;  ih : ∀ (b : Fock), ∃ c, ∀ i ∈ I, inner ℝ (A i) (b - ∑ j ∈ I, c j • A j) = 0
    --> ⊢ ∃ c, ∀ i ∈ insert a I, inner ℝ (A i) (b - ∑ j ∈ insert a I, c j • A j) = 0
    obtain ⟨c, hc⟩ := ih b
    --> c : ι → ℝ;  hc : ∀ i ∈ I, inner ℝ (A i) (b - ∑ j ∈ I, c j • A j) = 0
    obtain ⟨d, hd⟩ := ih (A a)
    --> d : ι → ℝ;  hd : ∀ i ∈ I, inner ℝ (A i) (A a - ∑ j ∈ I, d j • A j) = 0
    set r := A a-∑ j∈I, d j • A j with hr
    set e := b-∑ j∈I, c j • A j with he
    obtain ⟨μ, hμ⟩ : ∃ μ : ℝ, inner ℝ r e=μ*inner ℝ r r := by
      by_cases h : inner ℝ r r=0
      --> h : inner ℝ r r = 0
      · have := real_inner_mul_inner_self_le r e
        --> this : inner ℝ r e * inner ℝ r e ≤ inner ℝ r r * inner ℝ e e
        rw [h, zero_mul] at this
        --> this : inner ℝ r e * inner ℝ r e ≤ 0
        exact ⟨0, by rw [zero_mul]; /-> ⊢ inner ℝ r e = 0 -/ nlinarith⟩
      --> h : ¬inner ℝ r r = 0
      · exact ⟨_, (div_mul_cancel₀ _ h).symm⟩
    refine ⟨fun j => if j=a then μ else c j-μ*d j, ?_⟩
    --> ⊢ ∀ i ∈ insert a I, inner ℝ (A i) (b - ∑ j ∈ insert a I, (fun j => if j = a then μ else c j - μ * d j) j • A j) = 0
    have E : b-∑ j∈insert a I, (if j=a then μ else c j-μ*d j) • A j=e-μ • r := by
      rw [sum_insert ha, if_pos rfl, sum_congr rfl (g := fun j => c j • A j-μ • d j • A j) fun j hj => by rw [if_neg (by rintro rfl; exact ha hj), sub_smul, mul_smul], sum_sub_distrib, ← smul_sum, hr, he]; /-> ⊢ b - (μ • A a + (∑ x ∈ I, c x • A x - μ • ∑ x ∈ I, d x • A x)) = b - ∑ j ∈ I, c j • A j - μ • (A a - ∑ j ∈ I, d j • A j) -/ module
    have h1 : ∀ i∈I, inner ℝ (A i) (e-μ • r)=0 := fun i hi => by rw [inner_sub_right, real_inner_smul_right, hc i hi, hd i hi]; /-> i : ι;  hi : i ∈ I  ⊢ 0 - μ * 0 = 0 -/ ring
    rw [E]; intro i hi
    --> i : ι;  hi : i ∈ insert a I  ⊢ inner ℝ (A i) (e - μ • r) = 0
    rcases mem_insert.1 hi with rfl | hi
    --> ha : i ∉ I;  hr : r = A i - ∑ j ∈ I, d j • A j
    --> E : b - ∑ j ∈ insert i I, (if j = i then μ else c j - μ * d j) • A j = e - μ • r;  hi : i ∈ insert i I
    · rw [show A i=r+∑ j∈I, d j • A j by rw [hr]; abel, inner_add_left, sum_inner, sum_eq_zero fun j hj => by rw [real_inner_smul_left, h1 j hj, mul_zero], inner_sub_right, real_inner_smul_right, hμ]; /-> ⊢ μ * inner ℝ r r - μ * inner ℝ r r + 0 = 0 -/ ring
    --> hi : i ∈ I
    · exact h1 i hi
lemma bd_of {I : Finset ι} {A : ι → Fock} {W : ι → ι → ℝ} {V : ℝ} (hW : ∀ x : ι → ℝ, 0 ≤ ∑ i∈I, ∑ j∈I, x i*W i j*x j)
    (h : ∀ c : ι → ι → ℝ, qf I (fun u v => 2*c v u-∑ i∈I, c u i*∑ j∈I, W i j*c v j) A ≤ V) : Bd I A W V := fun b => by
  --> ⊢ 2 * ∑ i ∈ I, inner ℝ (A i) (b i) - qf I W b ≤ V
  choose c hc using fun i => proj A I (b i)
  --> c : ι → ι → ℝ;  hc : ∀ (i i_1 : ι), i_1 ∈ I → inner ℝ (A i_1) (b i - ∑ j ∈ I, c i j • A j) = 0
  have h1 := h fun u i => c i u
  --> h1 : qf I (fun u v => 2 * c u v - ∑ i ∈ I, c i u * ∑ j ∈ I, W i j * c j v) A ≤ V
  have h2 := qf_conj I I W (fun u i => c i u) A
  --> h2 : (qf I W fun i => ∑ u ∈ I, c i u • A u) = qf I (fun u v => ∑ i ∈ I, c i u * ∑ j ∈ I, W i j * c j v) A
  obtain ⟨r, hr⟩ : ∃ r : ι → Fock, ∀ i, b i-∑ j∈I, c i j • A j=r i := ⟨_, fun _ => rfl⟩
  simp only [hr] at hc
  --> hc : ∀ (i i_1 : ι), i_1 ∈ I → inner ℝ (A i_1) (r i) = 0
  have hb i : b i=r i+∑ j∈I, c i j • A j := by rw [← hr]; /-> ⊢ b i = b i - ∑ j ∈ I, c i j • A j + ∑ j ∈ I, c i j • A j -/ abel
  have o i k : inner ℝ (∑ j∈I, c i j • A j) (r k)=0 := by
    rw [sum_inner]; /-> ⊢ ∑ i_1 ∈ I, inner ℝ (c i i_1 • A i_1) (r k) = 0 -/ exact sum_eq_zero fun j hj => by rw [real_inner_smul_left, hc k j hj, mul_zero]
  have h3 : qf I W b=qf I W r+qf I W fun i => ∑ j∈I, c i j • A j := by
    simp only [qf, ← sum_add_distrib]; refine sum_congr rfl fun i _ => sum_congr rfl fun j _ => ?_
    --> i : ι;  x✝¹ : i ∈ I;  j : ι;  x✝ : j ∈ I
    --> ⊢ W i j * inner ℝ (b i) (b j) = W i j * inner ℝ (r i) (r j) + W i j * inner ℝ (∑ j ∈ I, c i j • A j) (∑ j_1 ∈ I, c j j_1 • A j_1)
    rw [hb i, hb j, inner_add_left, inner_add_right, inner_add_right, o, real_inner_comm (∑ _∈I, _) (r i), o]; /-> ⊢ W i j * (inner ℝ (r i) (r j) + 0 + (0 + …)) = W i j * inner ℝ (r i) (r j) + W i j * inner ℝ (∑ j ∈ I, c i j • A j) (∑ j_1 ∈ I, c j j_1 • A j_1) -/ ring
  have h4 : ∑ i∈I, inner ℝ (A i) (b i)=∑ i∈I, ∑ j∈I, c i j*inner ℝ (A i) (A j) := sum_congr rfl fun i hi => by
    --> i : ι;  hi : i ∈ I  ⊢ inner ℝ (A i) (b i) = ∑ j ∈ I, c i j * inner ℝ (A i) (A j)
    rw [hb i, inner_add_right, hc i i hi, zero_add, inner_sum]; /-> ⊢ ∑ i_1 ∈ I, inner ℝ (A i) (c i i_1 • A i_1) = ∑ j ∈ I, c i j * inner ℝ (A i) (A j) -/ simp only [real_inner_smul_right]
  have h5 := qf_nn hW r
  --> h5 : 0 ≤ qf I W r
  rw [h3, h2, h4]
  --> ⊢ 2 * ∑ i ∈ I, ∑ j ∈ I, c i j * inner ℝ (A i) (A j) - (qf I W r + qf I (fun u v => ∑ i ∈ I, c i u * ∑ j ∈ I, W i j * c j v) A) ≤ V
  simp only [qf, sub_mul, sum_sub_distrib, mul_assoc (2:ℝ), ← mul_sum _ _ (2:ℝ)] at h1 h5 ⊢; /-> h5 : 0 ≤ ∑ i ∈ I, ∑ j ∈ I, W i j * inner ℝ (r i) (r j);  h1 : 2 * ∑ i ∈ I, ∑ i_1 ∈ I, c i i_1 * inner ℝ (A i) (A i_1) - ∑ x ∈ I, ∑ x_1 ∈ I, (∑ i ∈ I, c i x * ∑ j ∈ I, W i j * c j x_1) * inner ℝ (A x) (A x_1) ≤ V  ⊢ … - (∑ i ∈ I, ∑ j ∈ I, W i j * inner ℝ (r i) (r j) + ∑ x ∈ I, ∑ x_1 ∈ I, (∑ i ∈ I, c i x * ∑ j ∈ I, W i j * c j x_1) * inner ℝ (A x) (A x_1)) ≤ V -/ linarith
variable {K : Space → Space → ℝ} {ψ : Config 10 → ℝ} {w : Config 2 → ℝ}
structure Ctx (K : Space → Space → ℝ) (w : Config 2 → ℝ) (ψ : Config 10 → ℝ) : Prop where
  bk : BK K
  nn : ∀ y z, 0 ≤ K y z
  hw : Weight w
  le : ∀ᵐ y : Config 2, 1 ≤ K (y 0) (y 1)*w y
  hP : Pauli 6 ψ
  hψ : Test ψ
def Vst (w : Config 2 → ℝ) (ψ : Config 10 → ℝ) (s t : ℕ) : ℝ := ∑ i with spin 6 i = s, ∑ j with spin 6 j = t ∧ j ≠ i, ∫ x, w ![x i, x j] * ψ x ^ 2
def A2 (ψ : Config 10 → ℝ) (s : ℕ) (f : Space → ℝ) (t : ℕ) (g : Space → ℝ) : Fock := destroy t g (destroy s f (embed 6 ψ))
lemma q4c (hK : BK K) {f g h k : Space → ℝ} (hf : Trial f) (hg : Trial g) (hh : Trial h) (hk : Trial k) :
    Integrable (fun y : Config 2 => f (y 0)*g (y 1)*(h (y 0)*k (y 1)*K (y 0) (y 1))) ∧ ∫ y : Config 2, f (y 0)*g (y 1)*(h (y 0)*k (y 1)*K (y 0) (y 1))=Q4 K f h g k := by
  have i1 : Integrable fun y => f y*h y := by fun_prop
  have i2 : Integrable fun y => g y*k y := by fun_prop
  have i3 : Integrable fun p : Space × Space => f p.1*h p.1*(g p.2*k p.2)*K p.1 p.2 := hK.int i1 i2
  have e : (fun y : Config 2 => f (y 0)*g (y 1)*(h (y 0)*k (y 1)*K (y 0) (y 1)))=(fun p : Space × Space => f p.1*h p.1*(g p.2*k p.2)*K p.1 p.2) ∘ MeasurableEquiv.finTwoArrow := by
    ext y; show _=f (y 0)*h (y 0)*(g (y 1)*k (y 1))*K (y 0) (y 1); /-> y : Config 2  ⊢ … = f (y 0) * h (y 0) * (g (y 1) * k (y 1)) * K (y 0) (y 1) -/ ring
  have mp := volume_preserving_finTwoArrow Space
  --> mp : MeasurePreserving (⇑MeasurableEquiv.finTwoArrow) volume volume
  rw [e]
  --> ⊢ Integrable ((fun p => f p.1 * h p.1 * (g p.2 * k p.2) * K p.1 p.2) ∘ ⇑MeasurableEquiv.finTwoArrow) volume ∧ integral volume ((fun p => f p.1 * h p.1 * (g p.2 * k p.2) * K p.1 p.2) ∘ ⇑MeasurableEquiv.finTwoArrow) = Q4 K f h g k
  exact ⟨(mp.integrable_comp_emb (MeasurableEquiv.measurableEmbedding _)).2 i3, (mp.integral_comp' _).trans (integral_prod _ i3)⟩
lemma base (C : Ctx K w ψ) (I : Finset ι) (s t : ℕ) (f g : ι → Space → ℝ) (hf : ∀ i∈I, Trial (f i)) (hg : ∀ i∈I, Trial (g i)) :
    Bd I (fun i => A2 ψ s (f i) t (g i)) (fun i j => Q4 K (f i) (f j) (g i) (g j)) (Vst w ψ s t) := by
  have q i hi j hj := q4c C.bk (hf i hi) (hg i hi) (hf j hj) (hg j hj)
  --> q : ∀ i ∈ I, ∀ j ∈ I, Integrable (fun y => f i (y 0) * g i (y 1) * (f j (y 0) * g j (y 1) * K (y 0) (y 1))) volume ∧ ∫ (y : Config 2), f i (y 0) * g i (y 1) * (f j (y 0) * g j (y 1) * K (y 0) (y 1)) = Q4 K (f i) (f j) (g i) (g j)
  have ex (x : ι → ℝ) (y : Config 2) : K (y 0) (y 1)*(∑ i∈I, x i*(f i (y 0)*g i (y 1)))^2=∑ i∈I, ∑ j∈I, x i*(f i (y 0)*g i (y 1)*(f j (y 0)*g j (y 1)*K (y 0) (y 1)))*x j := by
    rw [sq, sum_mul_sum, mul_sum]; refine sum_congr rfl fun _ _ => ?_
    --> x✝¹ : ι;  x✝ : x✝¹ ∈ I
    --> ⊢ K (y 0) (y 1) * ∑ j ∈ I, x x✝¹ * (f x✝¹ (y 0) * g x✝¹ (y 1)) * (x j * (f j (y 0) * g j (y 1))) = ∑ j ∈ I, x x✝¹ * (f x✝¹ (y 0) * g x✝¹ (y 1) * …) * x j
    rw [mul_sum]; /-> ⊢ ∑ i ∈ I, K (y 0) (y 1) * (x x✝¹ * (f x✝¹ (y 0) * g x✝¹ (y 1)) * (x i * (f i (y 0) * g i (y 1)))) = … -/ exact sum_congr rfl fun _ _ => by ring
  have i1 (x : ι → ℝ) : Integrable fun y : Config 2 => K (y 0) (y 1)*(∑ i∈I, x i*(f i (y 0)*g i (y 1)))^2 := by
    simp only [ex]; /-> ⊢ Integrable (fun y => ∑ i ∈ I, ∑ j ∈ I, x i * (f i (y 0) * g i (y 1) * (f j (y 0) * g j (y 1) * K (y 0) (y 1))) * x j) volume -/ exact integrable_finsetSum _ fun i hi => integrable_finsetSum _ fun j hj => ((q i hi j hj).1.const_mul _).mul_const _
  have e1 (x : ι → ℝ) : ∫ y : Config 2, K (y 0) (y 1)*(∑ i∈I, x i*(f i (y 0)*g i (y 1)))^2=∑ i∈I, ∑ j∈I, x i*Q4 K (f i) (f j) (g i) (g j)*x j := by
    simp only [ex]
    --> ⊢ ∫ (y : Config 2), ∑ i ∈ I, ∑ j ∈ I, x i * (f i (y 0) * g i (y 1) * (f j (y 0) * g j (y 1) * K (y 0) (y 1))) * x j = …
    rw [integral_finsetSum _ fun i hi => integrable_finsetSum _ fun j hj => ((q i hi j hj).1.const_mul _).mul_const _]
    --> ⊢ ∑ i ∈ I, ∫ (a : Config 2), ∑ i_1 ∈ I, x i * (f i (a 0) * g i (a 1) * (f i_1 (a 0) * g i_1 (a 1) * K (a 0) (a 1))) * x i_1 = …
    refine sum_congr rfl fun i hi => ?_
    --> i : ι;  hi : i ∈ I
    --> ⊢ ∫ (a : Config 2), ∑ i_1 ∈ I, x i * (f i (a 0) * g i (a 1) * (f i_1 (a 0) * g i_1 (a 1) * K (a 0) (a 1))) * x i_1 = ∑ j ∈ I, x i * Q4 K (f i) (f j) (g i) (g j) * x j
    rw [integral_finsetSum _ fun j hj => ((q i hi j hj).1.const_mul _).mul_const _]
    --> ⊢ ∑ i_1 ∈ I, ∫ (a : Config 2), … = …
    exact sum_congr rfl fun j hj => by rw [integral_mul_const, integral_const_mul, (q i hi j hj).2]
  refine bd_of (fun x => by rw [← e1]; exact integral_nonneg fun y => mul_nonneg (C.nn _ _) (sq_nonneg _)) fun c => ?_
  --> c : ι → ι → ℝ
  --> ⊢ (qf I (fun u v => 2 * c v u - ∑ i ∈ I, c u i * ∑ j ∈ I, Q4 K (f i) (f j) (g i) (g j) * c v j) fun i => A2 ψ s (f i) t (g i)) ≤ Vst w ψ s t
  refine le_of_eq_of_le ?_ (lift_pairs (I := I) (f := f) (g := g) (M := fun u v => 2*c v u-∑ i∈I, c u i*∑ j∈I, Q4 K (f i) (f j) (g i) (g j)*c v j) s t C.hP C.hψ C.hw (fun a ha => ⟨(hf a ha).rapid, (hg a ha).rapid⟩) fun u hu _ => ?_)
  --> ⊢ … = ∑ a ∈ I, ∑ b ∈ I, (2 * c b a - ∑ i ∈ I, c a i * ∑ j ∈ I, Q4 K (f i) (f j) (g i) (g j) * c b j) * spinRdm₂ 6 ψ s t (f a) (g a) (f b) (g b)
  · refine sum_congr rfl fun i hi => sum_congr rfl fun j hj => ?_
    --> i : ι;  hi : i ∈ I;  j : ι;  hj : j ∈ I
    --> ⊢ … i j * inner ℝ ((fun i => A2 ψ s (f i) t (g i)) i) ((fun i => A2 ψ s (f i) t (g i)) j) = (2 * c j i - ∑ i_1 ∈ I, c i i_1 * ∑ j_1 ∈ I, Q4 K (f i_1) (f j_1) (g i_1) (g j_1) * c j j_1) * spinRdm₂ 6 ψ s t (f i) (g i) (f j) (g j)
    simp only [A2]; /-> ⊢ … * inner ℝ ((destroy t (g i)) ((destroy s (f i)) (embed 6 ψ))) ((destroy t (g j)) ((destroy s (f j)) (embed 6 ψ))) = (2 * c j i - ∑ i_1 ∈ I, c i i_1 * ∑ j_1 ∈ I, Q4 K (f i_1) (f j_1) (g i_1) (g j_1) * c j j_1) * … -/ rw [inner_destroy₂ s t C.hP C.hψ.rapid (hf i hi).rapid (hg i hi).rapid (hf j hj).rapid (hg j hj).rapid]
  --> u : (Fin 2 → Space) → ℝ;  hu : Test u;  x✝ : s = t → Pauli 2 u
  --> ⊢ ∑ a ∈ I, ∑ b ∈ I, (2 * c b a - ∑ i ∈ I, c a i * ∑ j ∈ I, Q4 K (f i) (f j) (g i) (g j) * c b j) * ((∫ (y : Fin 2 → Space), f a (y 0) * g a (y 1) * u y) * ∫ (y : Fin 2 → Space), f b (y 0) * g b (y 1) * u y) ≤ ∫ (y : Config 2), w y * u y ^ 2
  obtain ⟨a, ha⟩ : ∃ a : ι → ℝ, ∀ i, ∫ y : Config 2, f i (y 0)*g i (y 1)*u y=a i := ⟨_, fun _ => rfl⟩
  have i2 : ∀ i∈I, Integrable fun y : Config 2 => f i (y 0)*g i (y 1)*u y := fun i hi => by
    --> i : ι;  hi : i ∈ I  ⊢ Integrable (fun y => f i (y 0) * g i (y 1) * u y) volume
    have := hf i hi; have := hg i hi
    --> this✝ : Trial (f i);  this : Trial (g i)
    generalize f i=F at *; generalize g i=G at *; /-> F : Space → ℝ;  this✝ : Trial F;  G : Space → ℝ;  this : Trial G  ⊢ Integrable (fun y => F (y 0) * G (y 1) * u y) volume -/ fun_prop
  have key (x : ι → ℝ) : 2*∑ i∈I, x i*a i-∑ i∈I, ∑ j∈I, x i*Q4 K (f i) (f j) (g i) (g j)*x j ≤ ∫ y, w y*u y^2 := by
    have hw := C.hw
    --> hw : Weight w
    have i3 := (integrable_finsetSum I fun i hi => (i2 i hi).const_mul (x i)).const_mul 2
    --> i3 : Integrable (fun x_1 => 2 * ∑ i ∈ I, x i * (f i (x_1 0) * g i (x_1 1) * u x_1)) volume
    have := integral_mono_ae (i3.sub (i1 x)) (g := fun y => w y*u y^2) (by fun_prop) (C.le.mono fun y hy => ?_)
    --> this : ∫ (x_1 : Config 2), ((fun x_2 => 2 * ∑ i ∈ I, x i * (f i (x_2 0) * g i (x_2 1) * u x_2)) - fun y => K (y 0) (y 1) * (∑ i ∈ I, x i * (f i (y 0) * g i (y 1))) ^ 2) x_1 ∂volume ≤ ∫ (x : Config 2), w x * u x ^ 2 ∂volume
    · simp only [Pi.sub_apply] at this
      --> this : ∫ (x_1 : Config 2), 2 * ∑ i ∈ I, x i * (f i (x_1 0) * g i (x_1 1) * u x_1) - K (x_1 0) (x_1 1) * (∑ i ∈ I, x i * (f i (x_1 0) * g i (x_1 1))) ^ 2 ∂volume ≤ …
      rw [integral_sub i3 (i1 x), e1, integral_const_mul, integral_finsetSum _ fun i hi => (i2 i hi).const_mul (x i)] at this
      --> this : 2 * ∑ i ∈ I, ∫ (a : Config 2), x i * (f i (a 0) * g i (a 1) * u a) ∂volume - ∑ i ∈ I, ∑ j ∈ I, x i * Q4 K (f i) (f j) (g i) (g j) * x j ≤ …
      simpa only [integral_const_mul, ha] using this
    --> y : Config 2;  hy : 1 ≤ K (y 0) (y 1) * w y
    --> ⊢ ((fun x_1 => 2 * ∑ i ∈ I, x i * (f i (x_1 0) * g i (x_1 1) * u x_1)) - fun y => K (y 0) (y 1) * (∑ i ∈ I, x i * (f i (y 0) * g i (y 1))) ^ 2) y ≤ (fun y => w y * u y ^ 2) y
    simp only [Pi.sub_apply, ← mul_assoc (x _) _ (u y), ← sum_mul]
    --> ⊢ 2 * (… * u y) - K (y 0) (y 1) * (∑ i ∈ I, x i * (f i (y 0) * g i (y 1))) ^ 2 ≤ w y * u y ^ 2
    generalize ∑ i∈I, x i*(f i (y 0)*g i (y 1))=P
    --> P : ℝ  ⊢ 2 * (P * u y) - K (y 0) (y 1) * P ^ 2 ≤ w y * u y ^ 2
    have k0 : 0<K (y 0) (y 1) := (C.nn _ _).lt_of_ne fun h => by rw [← h] at hy; /-> hy : 1 ≤ 0 * w y;  h : 0 = K (y 0) (y 1)  ⊢ False -/ linarith
    refine le_of_mul_le_mul_left ?_ k0
    --> ⊢ K (y 0) (y 1) * (2 * (P * u y) - K (y 0) (y 1) * P ^ 2) ≤ K (y 0) (y 1) * (w y * u y ^ 2)
    nlinarith [sq_nonneg (K (y 0) (y 1)*P-u y), mul_nonneg (sub_nonneg.2 hy) (sq_nonneg (u y))]
  have := key fun i => ∑ u∈I, c u i*a u
  --> this : 2 * ∑ i ∈ I, (∑ u ∈ I, c u i * a u) * a i - ∑ i ∈ I, ∑ j ∈ I, (∑ u ∈ I, c u i * a u) * Q4 K (f i) (f j) (g i) (g j) * ∑ u ∈ I, c u j * a u ≤ ∫ (y : Config 2), w y * u y ^ 2
  rw [sc_conj] at this
  --> this : … - ∑ u ∈ I, ∑ v ∈ I, (∑ i ∈ I, c u i * ∑ j ∈ I, Q4 K (f i) (f j) (g i) (g j) * c v j) * (a u * a v) ≤ ∫ (y : Config 2), w y * u y ^ 2
  refine le_of_eq_of_le ?_ this
  --> ⊢ … = 2 * ∑ i ∈ I, (∑ u ∈ I, c u i * a u) * a i - ∑ u ∈ I, ∑ v ∈ I, (∑ i ∈ I, c u i * ∑ j ∈ I, Q4 K (f i) (f j) (g i) (g j) * c v j) * (a u * a v)
  simp only [ha, sub_mul, sum_sub_distrib]; congr 1
  --> ⊢ ∑ x ∈ I, ∑ x_1 ∈ I, 2 * c x_1 x * (a x * a x_1) = 2 * ∑ i ∈ I, (∑ u ∈ I, c u i * a u) * a i
  simp only [sum_mul, mul_sum]; /-> ⊢ ∑ x ∈ I, ∑ x_1 ∈ I, 2 * c x_1 x * (a x * a x_1) = ∑ x ∈ I, ∑ i ∈ I, 2 * (c i x * a i * a x) -/ exact sum_congr rfl fun _ _ => sum_congr rfl fun _ _ => by ring
structure PP where
  s : ℕ
  f : Space → ℝ
  t : ℕ
  g : Space → ℝ
def Good : Submodule ℝ (PP →₀ ℝ) := Finsupp.supported ℝ ℝ {i | i.s<2 ∧ Trial i.f ∧ i.t<2 ∧ Trial i.g}
def W0 (K : Space → Space → ℝ) (i j : PP) : ℝ := if i.s=j.s ∧ i.t=j.t then Q4 K i.f j.f i.g j.g else 0
def AA (ψ : Config 10 → ℝ) : (PP →₀ ℝ) →ₗ[ℝ] Fock := Finsupp.linearCombination ℝ fun i => (1/2:ℝ) • A2 ψ i.s i.f i.t i.g
def WW (K : Space → Space → ℝ) : (PP →₀ ℝ) →ₗ[ℝ] (PP →₀ ℝ) →ₗ[ℝ] ℝ := Finsupp.linearCombination ℝ fun i => Finsupp.linearCombination ℝ fun j => W0 K i j/2
def VV (w : Config 2 → ℝ) (ψ : Config 10 → ℝ) : ℝ := (∑ s∈range 2, ∑ t∈range 2, Vst w ψ s t)/2
def wedge (s : ℕ) (f : Space → ℝ) (t : ℕ) (g : Space → ℝ) : PP →₀ ℝ := Finsupp.single ⟨s,f,t,g⟩ 1-Finsupp.single ⟨t,g,s,f⟩ 1
lemma wedge_good {s t f g} (hs : s<2) (hf : Trial f) (ht : t<2) (hg : Trial g) : wedge s f t g∈Good :=
  sub_mem (Finsupp.single_mem_supported _ _ ⟨hs,hf,ht,hg⟩) (Finsupp.single_mem_supported _ _ ⟨ht,hg,hs,hf⟩)
lemma AA_wedge (s f t g) : AA ψ (wedge s f t g)=A2 ψ s f t g := by
  simp only [AA, wedge, map_sub, Finsupp.linearCombination_single, A2]
  --> ⊢ 1 • (1 / 2) • (destroy t g) ((destroy s f) (embed 6 ψ)) - 1 • (1 / 2) • (destroy s f) ((destroy t g) (embed 6 ψ)) = (destroy t g) ((destroy s f) (embed 6 ψ))
  rw [destroy_destroy s t]; /-> ⊢ … - 1 • (1 / 2) • -… = (destroy t g) ((destroy s f) (embed 6 ψ)) -/ module
lemma WW_wedge (hK : BK K) (s t s' t' : ℕ) {f g f' g'} (hf : Trial f) (hg : Trial g) (hf' : Trial f') (hg' : Trial g') :
    WW K (wedge s f t g) (wedge s' f' t' g')=(if s=s' ∧ t=t' then Q4 K f f' g g' else 0)-(if s=t' ∧ t=s' then Q4 K f g' g f' else 0) := by
  simp only [WW, wedge, map_sub, Finsupp.linearCombination_single, one_smul, LinearMap.sub_apply, W0, and_comm (a := t=_)]
  --> ⊢ … / 2 - (if s = t' ∧ t = s' then Q4 K g f' f g' else 0) / 2 - ((if s = t' ∧ t = s' then Q4 K f g' g f' else 0) / 2 - (if s = s' ∧ t = t' then Q4 K g g' f f' else 0) / 2) = (if s = s' ∧ t = t' then Q4 K f f' g g' else 0) - …
  rw [Q4_comm hK hg hg' hf hf', Q4_comm hK hg hf' hf hg']; /-> ⊢ … - … - ((if s = t' ∧ t = s' then Q4 K f g' g f' else 0) / 2 - … / 2) = (if s = s' ∧ t = t' then Q4 K f f' g g' else 0) - … -/ ring
lemma WW_comm (a b : PP →₀ ℝ) : WW K a b=WW K b a := by
  have : WW K=(WW K).flip := by
    ext i j
    --> i j : PP
    --> ⊢ ((WW K ∘ₗ Finsupp.lsingle i) 1 ∘ₗ Finsupp.lsingle j) 1 = (((WW K).flip ∘ₗ Finsupp.lsingle i) 1 ∘ₗ Finsupp.lsingle j) 1
    simp only [WW, LinearMap.comp_apply, Finsupp.lsingle_apply, LinearMap.flip_apply, Finsupp.linearCombination_single, one_smul, W0, eq_comm (a := j.s), eq_comm (a := j.t)]
    --> ⊢ (if i.s = j.s ∧ i.t = j.t then Q4 K i.f j.f i.g j.g else 0) / 2 = (if i.s = j.s ∧ i.t = j.t then Q4 K j.f i.f j.g i.g else 0) / 2
    rw [Q4_12, Q4_34]
  exact LinearMap.congr_fun₂ this a b
lemma base2 (C : Ctx K w ψ) (I : Finset PP) (hI : ∀ i∈I, i.s<2 ∧ Trial i.f ∧ i.t<2 ∧ Trial i.g) :
    Bd I (fun i => (1/2:ℝ) • A2 ψ i.s i.f i.t i.g) (fun i j => W0 K i j/2) (VV w ψ) := fun b => by
  --> ⊢ 2 * ∑ i ∈ I, inner ℝ ((fun i => (1 / 2) • A2 ψ i.s i.f i.t i.g) i) (b i) - qf I (fun i j => W0 K i j / 2) b ≤ VV w ψ
  have mp : ∀ i∈I, (i.s,i.t)∈range 2 ×ˢ range 2 := fun i hi => mem_product.2 ⟨mem_range.2 (hI i hi).1, mem_range.2 (hI i hi).2.2.1⟩
  rw [qf, mul_sum, ← sum_sub_distrib, ← sum_fiberwise_of_maps_to mp, VV, ← sum_product', sum_div]
  --> ⊢ ∑ j ∈ range 2 ×ˢ range 2, ∑ i ∈ I with (i.s, i.t) = j, (2 * … - ∑ j ∈ I, W0 K i j / 2 * inner ℝ (b i) (b j)) ≤ ∑ i ∈ range 2 ×ˢ range 2, Vst w ψ i.1 i.2 / 2
  refine sum_le_sum fun c _ => ?_
  --> c : ℕ × ℕ;  x✝ : c ∈ range 2 ×ˢ range 2  ⊢ ∑ i ∈ I with (i.s, i.t) = c, … ≤ Vst w ψ c.1 c.2 / 2
  have := base C (I.filter fun i => (i.s,i.t)=c) c.1 c.2 (·.f) (·.g) (fun i hi => (hI i (mem_filter.1 hi).1).2.1) (fun i hi => (hI i (mem_filter.1 hi).1).2.2.2) b
  --> this : 2 * ∑ i ∈ I with (i.s, i.t) = c, inner ℝ ((fun i => A2 ψ c.1 i.f c.2 i.g) i) (b i) - qf ({i ∈ I | (i.s, i.t) = c}) (fun i j => Q4 K i.f j.f i.g j.g) b ≤ Vst w ψ c.1 c.2
  rw [qf, mul_sum, ← sum_sub_distrib] at this
  --> this : ∑ x ∈ I with (x.s, x.t) = c, (2 * inner ℝ ((fun i => A2 ψ c.1 i.f c.2 i.g) x) (b x) - ∑ j ∈ I with (j.s, j.t) = c, Q4 K x.f j.f x.g j.g * inner ℝ (b x) (b j)) ≤ Vst w ψ c.1 c.2
  rw [le_div_iff₀ two_pos, sum_mul]
  --> ⊢ ∑ i ∈ I with (i.s, i.t) = c, … * 2 ≤ Vst w ψ c.1 c.2
  refine le_of_eq_of_le (sum_congr rfl fun i hi => ?_) this
  --> i : PP;  hi : i ∈ {i ∈ I | (i.s, i.t) = c}
  --> ⊢ … = 2 * inner ℝ ((fun i => A2 ψ c.1 i.f c.2 i.g) i) (b i) - ∑ j ∈ I with (j.s, j.t) = c, Q4 K i.f j.f i.g j.g * inner ℝ (b i) (b j)
  obtain rfl := (mem_filter.1 hi).2
  --> x✝ : (i.s, i.t) ∈ range 2 ×ˢ range 2
  --> this : ∑ x ∈ I with (x.s, x.t) = (i.s, i.t), (2 * inner ℝ ((fun i_1 => A2 ψ (i.s, i.t).1 i_1.f (i.s, i.t).2 i_1.g) x) (b x) - ∑ j ∈ I with (j.s, j.t) = (i.s, i.t), …) ≤ Vst w ψ (i.s, i.t).1 (i.s, i.t).2
  --> hi : i ∈ {i_1 ∈ I | (i_1.s, i_1.t) = (i.s, i.t)}
  --> ⊢ … = 2 * inner ℝ ((fun i_1 => A2 ψ (i.s, i.t).1 i_1.f (i.s, i.t).2 i_1.g) i) (b i) - ∑ j ∈ I with (j.s, j.t) = (i.s, i.t), …
  rw [sub_mul, sum_filter, sum_mul, real_inner_smul_left]; congr 1
  --> ⊢ 2 * (1 / 2 * inner ℝ (A2 ψ i.s i.f i.t i.g) (b i)) * 2 = …
  · ring
  --> ⊢ ∑ i_1 ∈ I, W0 K i i_1 / 2 * inner ℝ (b i) (b i_1) * 2 = ∑ a ∈ I, if (a.s, a.t) = (i.s, i.t) then Q4 K i.f a.f i.g a.g * inner ℝ (b i) (b a) else 0
  refine sum_congr rfl fun j _ => ?_
  --> j : PP;  x✝ : j ∈ I
  --> ⊢ W0 K i j / 2 * inner ℝ (b i) (b j) * 2 = if (j.s, j.t) = (i.s, i.t) then Q4 K i.f j.f i.g j.g * inner ℝ (b i) (b j) else 0
  simp only [W0, Prod.mk.injEq, eq_comm (a := j.s), eq_comm (a := j.t)]; /-> ⊢ (if i.s = j.s ∧ i.t = j.t then Q4 K i.f j.f i.g j.g else 0) / 2 * inner ℝ (b i) (b j) * 2 = if i.s = j.s ∧ i.t = j.t then … else 0 -/ split_ifs <;> ring
theorem bazley (C : Ctx K w ψ) (J : Finset κ) (Φ : κ → PP →₀ ℝ) (h : ∀ u∈J, Φ u∈Good) : Bd J (fun u => AA ψ (Φ u)) (fun u v => WW K (Φ u) (Φ v)) (VV w ψ) := fun b => by
  --> ⊢ 2 * ∑ i ∈ J, inner ℝ ((fun u => (AA ψ) (Φ u)) i) (b i) - qf J (fun u v => ((WW K) (Φ u)) (Φ v)) b ≤ VV w ψ
  classical
  set I := J.biUnion fun u => (Φ u).support
  have := (base2 C I fun i hi => by obtain ⟨u, hu, hi⟩ := mem_biUnion.1 hi; exact h u hu hi).conj J (fun u i => Φ u i) b
  --> this : 2 * ∑ i ∈ J, inner ℝ ((fun u => ∑ i ∈ I, (Φ u) i • (1 / 2) • A2 ψ i.s i.f i.t i.g) i) (b i) - qf J (fun u v => ∑ i ∈ I, (Φ u) i * ∑ j ∈ I, W0 K i j / 2 * (Φ v) j) b ≤ VV w ψ
  have sp : ∀ u∈J, Φ u∈Finsupp.supported ℝ ℝ (I : Set PP) := fun u hu i hi => mem_biUnion.2 ⟨u, hu, hi⟩
  refine le_of_eq_of_le ?_ this
  --> ⊢ … = 2 * ∑ i ∈ J, inner ℝ ((fun u => ∑ i ∈ I, (Φ u) i • (1 / 2) • A2 ψ i.s i.f i.t i.g) i) (b i) - qf J (fun u v => ∑ i ∈ I, (Φ u) i * ∑ j ∈ I, W0 K i j / 2 * (Φ v) j) b
  congr 1
  --> ⊢ 2 * ∑ i ∈ J, inner ℝ ((fun u => (AA ψ) (Φ u)) i) (b i) = 2 * ∑ i ∈ J, inner ℝ ((fun u => ∑ i ∈ I, (Φ u) i • (1 / 2) • A2 ψ i.s i.f i.t i.g) i) (b i)
  · congr 1; refine sum_congr rfl fun u hu => ?_
    --> u : κ;  hu : u ∈ J  ⊢ inner ℝ ((fun u => (AA ψ) (Φ u)) u) (b u) = inner ℝ (… u) (b u)
    simp only [AA]; /-> ⊢ inner ℝ ((Finsupp.linearCombination ℝ fun i => (1 / 2) • A2 ψ i.s i.f i.t i.g) (Φ u)) (b u) = inner ℝ (∑ i ∈ I, …) (b u) -/ rw [Finsupp.linearCombination_apply_of_mem_supported ℝ (sp u hu)]
  --> ⊢ qf J (fun u v => ((WW K) (Φ u)) (Φ v)) b = qf J (fun u v => ∑ i ∈ I, (Φ u) i * ∑ j ∈ I, W0 K i j / 2 * (Φ v) j) b
  · refine qf_congr (fun u hu v hv => ?_) fun _ _ => rfl
    --> u : κ;  hu : u ∈ J;  v : κ;  hv : v ∈ J
    --> ⊢ ((WW K) (Φ u)) (Φ v) = ∑ i ∈ I, (Φ u) i * ∑ j ∈ I, W0 K i j / 2 * (Φ v) j
    simp only [WW]; rw [Finsupp.linearCombination_apply_of_mem_supported ℝ (sp u hu), LinearMap.sum_apply]
    --> ⊢ ∑ d ∈ I, ((Φ u) d • Finsupp.linearCombination ℝ fun j => W0 K d j / 2) (Φ v) = …
    refine sum_congr rfl fun i _ => ?_
    --> i : PP;  x✝ : i ∈ I  ⊢ ((Φ u) i • Finsupp.linearCombination ℝ fun j => W0 K i j / 2) (Φ v) = …
    rw [LinearMap.smul_apply, Finsupp.linearCombination_apply_of_mem_supported ℝ (sp v hv)]
    --> ⊢ (Φ u) i • ∑ i_1 ∈ I, (Φ v) i_1 • (W0 K i i_1 / 2) = (Φ u) i * ∑ j ∈ I, W0 K i j / 2 * (Φ v) j
    simp only [smul_eq_mul, mul_comm]
structure Prt (n nb : ℕ) (c p : ℕ → ℕ) (m : ℕ → ℕ → ℕ) (sz : ℕ → ℕ) : Prop where
  a : ∀ u<n, c u<nb ∧ p u<sz (c u) ∧ m (c u) (p u)=u
  b : ∀ b<nb, ∀ i<sz b, m b i<n ∧ c (m b i)=b ∧ p (m b i)=i
variable {n nb : ℕ} {c p sz : ℕ → ℕ} {m : ℕ → ℕ → ℕ}
lemma Prt.sum {M : Type} [AddCommMonoid M] (h : Prt n nb c p m sz) (f : ℕ → M) : ∑ u∈range n, f u=∑ b∈range nb, ∑ i∈range (sz b), f (m b i) := by
  rw [sum_sigma']
  --> ⊢ ∑ u ∈ range n, f u = ∑ x ∈ (range nb).sigma fun b => range (sz b), f (m x.fst x.snd)
  refine sum_bij' (fun u _ => ⟨c u,p u⟩) (fun x _ => m x.1 x.2) ?_ ?_ ?_ ?_ ?_ <;> simp only [mem_range, mem_sigma, Sigma.forall]
  --> ⊢ ∀ a < n, c a < nb ∧ p a < sz (c a)
  · exact fun u hu => ⟨(h.a u hu).1, (h.a u hu).2.1⟩
  --> ⊢ ∀ (a b : ℕ), a < nb ∧ b < sz a → m a b < n
  · exact fun b i k => (h.b b k.1 i k.2).1
  --> ⊢ ∀ a < n, m (c a) (p a) = a
  · exact fun u hu => (h.a u hu).2.2
  --> ⊢ ∀ (a b : ℕ), a < nb ∧ b < sz a → ⟨c (m a b), p (m a b)⟩ = ⟨a, b⟩
  · intro b i k; /-> b i : ℕ;  k : b < nb ∧ i < sz b  ⊢ ⟨c (m b i), p (m b i)⟩ = ⟨b, i⟩ -/ rw [(h.b b k.1 i k.2).2.1, (h.b b k.1 i k.2).2.2]
  --> ⊢ ∀ a < n, f a = f (m (c a) (p a))
  · intro u hu; /-> u : ℕ;  hu : u < n  ⊢ f u = f (m (c u) (p u)) -/ rw [(h.a u hu).2.2]
lemma Prt.qf (h : Prt n nb c p m sz) {W : ℕ → ℕ → ℝ} (hW : ∀ u<n, ∀ v<n, c u≠c v → W u v=0) (a : ℕ → Fock) :
    qf (range n) W a=∑ b∈range nb, qf (range (sz b)) (fun i j => W (m b i) (m b j)) fun i => a (m b i) := by
  rw [Bz.qf, h.sum]; refine sum_congr rfl fun b hb => sum_congr rfl fun i hi => ?_
  --> b : ℕ;  hb : b ∈ range nb;  i : ℕ;  hi : i ∈ range (sz b)
  --> ⊢ ∑ j ∈ range n, W (m b i) j * inner ℝ (a (m b i)) (a j) = ∑ j ∈ range (sz b), (fun i j => W (m b i) (m b j)) i j * inner ℝ ((fun i => a (m b i)) i) ((fun i => a (m b i)) j)
  rw [h.sum, sum_eq_single_of_mem b hb]
  --> ⊢ ∀ b_1 ∈ range nb, b_1 ≠ b → ∑ i_1 ∈ range (sz b_1), W (m b i) (m b_1 i_1) * inner ℝ (a (m b i)) (a (m b_1 i_1)) = 0
  intro d hd ne; refine sum_eq_zero fun j hj => ?_
  --> d : ℕ;  hd : d ∈ range nb;  ne : d ≠ b;  j : ℕ;  hj : j ∈ range (sz d)
  --> ⊢ W (m b i) (m d j) * inner ℝ (a (m b i)) (a (m d j)) = 0
  have x := h.b b (mem_range.1 hb) i (mem_range.1 hi)
  --> x : m b i < n ∧ c (m b i) = b ∧ p (m b i) = i
  have y := h.b d (mem_range.1 hd) j (mem_range.1 hj)
  --> y : m d j < n ∧ c (m d j) = d ∧ p (m d j) = j
  rw [hW _ x.1 _ y.1 (by omega), zero_mul]
lemma oneblk {U X : ℕ → ℕ → ℝ} {ε : ℝ} (hε : 0<ε) (h : psd n fun i j => U i j-∑ k∈range n, U i k*∑ l∈range n, X k l*U j l-(if i=j then ε else 0)) (a : ℕ → Fock) :
    ∃ b : ℕ → Fock, qf (range n) X a ≤ 2*∑ i∈range n, inner ℝ (a i) (b i)-qf (range n) U b := by
  have h1 (x : ℕ → ℝ) : ε*∑ i∈range n, x i^2 ≤ ∑ i∈range n, ∑ j∈range n, x i*(U i j-∑ k∈range n, U i k*∑ l∈range n, X k l*U j l)*x j := by
    have : 0 ≤ ∑ i∈range n, ∑ j∈range n, x i*(U i j-∑ k∈range n, U i k*∑ l∈range n, X k l*U j l-(if i=j then ε else 0))*x j := h x
    rw [← sub_nonneg, mul_sum, ← sum_sub_distrib]
    --> ⊢ 0 ≤ ∑ x_1 ∈ range n, (∑ j ∈ range n, x x_1 * (U x_1 j - ∑ k ∈ range n, U x_1 k * ∑ l ∈ range n, X k l * U j l) * x j - ε * x x_1 ^ 2)
    refine this.trans_eq (sum_congr rfl fun i hi => ?_)
    --> i : ℕ;  hi : i ∈ range n
    --> ⊢ ∑ j ∈ range n, x i * (U i j - ∑ k ∈ range n, U i k * ∑ l ∈ range n, X k l * U j l - if i = j then ε else 0) * x j = ∑ j ∈ range n, x i * (U i j - ∑ k ∈ range n, U i k * ∑ l ∈ range n, X k l * U j l) * x j - ε * x i ^ 2
    simp only [mul_sub, sub_mul, sum_sub_distrib, mul_ite, ite_mul, mul_zero, zero_mul, sum_ite_eq, hi, if_true]; /-> ⊢ ∑ x_1 ∈ range n, x i * U i x_1 * x x_1 - ∑ x_1 ∈ range n, (x i * ∑ k ∈ range n, U i k * ∑ l ∈ range n, X k l * U x_1 l) * x x_1 - x i * ε * x i = ∑ x_1 ∈ range n, x i * U i x_1 * x x_1 - ∑ x_1 ∈ range n, (x i * ∑ k ∈ range n, U i k * ∑ l ∈ range n, X k l * U x_1 l) * x x_1 - ε * x i ^ 2 -/ ring
  let M : Matrix (Fin n) (Fin n) ℝ := fun i j => U i j
  have det : M.det≠0 := fun h0 => by
    --> h0 : M.det = 0  ⊢ False
    obtain ⟨v, v0, hv⟩ := Matrix.exists_vecMul_eq_zero_iff.2 h0
    --> v : Fin n → ℝ;  v0 : v ≠ 0;  hv : Matrix.vecMul v M = 0
    let x : ℕ → ℝ := fun i => if h : i<n then v ⟨i,h⟩ else 0
    have z : ∀ k∈range n, ∑ i∈range n, x i*U i k=0 := fun k hk => by
      --> k : ℕ;  hk : k ∈ range n  ⊢ ∑ i ∈ range n, x i * U i k = 0
      rw [sum_range]; /-> ⊢ ∑ i, x ↑i * U (↑i) k = 0 -/ simpa [x, Matrix.vecMul, dotProduct, M] using congrFun hv ⟨k, mem_range.1 hk⟩
    have := h1 x
    --> this : ε * ∑ i ∈ range n, x i ^ 2 ≤ ∑ i ∈ range n, ∑ j ∈ range n, x i * (U i j - ∑ k ∈ range n, U i k * ∑ l ∈ range n, X k l * U j l) * x j
    rw [sum_comm, sum_eq_zero (f := fun j => ∑ i∈range n, _) fun j hj => ?_] at this
    --> this : ε * ∑ i ∈ range n, x i ^ 2 ≤ 0
    · have s0 := (sum_eq_zero_iff_of_nonneg fun i _ => sq_nonneg (x i)).1 (le_antisymm (by nlinarith) (sum_nonneg (s := range n) fun i _ => sq_nonneg (x i)))
      --> s0 : ∀ i ∈ range n, x i ^ 2 = 0
      exact v0 (funext fun i => by simpa [x] using s0 i (by simp))
    --> this : ε * ∑ i ∈ range n, x i ^ 2 ≤ ∑ y ∈ range n, ∑ x_1 ∈ range n, x x_1 * (U x_1 y - ∑ k ∈ range n, U x_1 k * ∑ l ∈ range n, X k l * U y l) * x y
    --> j : ℕ;  hj : j ∈ range n
    --> ⊢ ∑ i ∈ range n, x i * (U i j - ∑ k ∈ range n, U i k * ∑ l ∈ range n, X k l * U j l) * x j = 0
    · simp only [← sum_mul, mul_sub, sum_sub_distrib, z j hj, mul_sum _ _ (x _), ← mul_assoc]
      --> ⊢ (0 - ∑ x_1 ∈ range n, ∑ x_2 ∈ range n, x x_1 * U x_1 x_2 * ∑ l ∈ range n, X x_2 l * U j l) * x j = 0
      rw [sum_comm, sum_eq_zero fun k hk => by rw [← sum_mul, z k hk, zero_mul]]; /-> ⊢ (0 - 0) * x j = 0 -/ ring
  obtain ⟨b, hb⟩ : ∃ b : ℕ → Fock, ∀ k∈range n, a k=∑ i∈range n, U i k • b i := by
    refine ⟨fun i => if h : i<n then ∑ j : Fin n, M⁻¹ j ⟨i,h⟩ • a j else 0, fun k hk => ?_⟩
    --> k : ℕ;  hk : k ∈ range n
    --> ⊢ a k = ∑ i ∈ range n, U i k • (fun i => if h : i < n then ∑ j, M⁻¹ j ⟨i, h⟩ • a ↑j else 0) i
    have e (j : Fin n) : ∑ i : Fin n, U i k*M⁻¹ j i=if j=⟨k, mem_range.1 hk⟩ then 1 else 0 := by
      rw [← Matrix.one_apply, ← Matrix.nonsing_inv_mul M (Ne.isUnit det), Matrix.mul_apply]; /-> ⊢ ∑ i, U (↑i) k * M⁻¹ j i = ∑ j_1, M⁻¹ j j_1 * M j_1 ⟨k, ⋯⟩ -/ exact sum_congr rfl fun _ _ => mul_comm _ _
    rw [sum_range]; simp only [Fin.is_lt, dif_pos, Fin.eta, smul_sum, smul_smul]
    --> ⊢ a k = ∑ x, ∑ x_1, (U (↑x) k * M⁻¹ x_1 x) • a ↑x_1
    rw [sum_comm]; /-> ⊢ a k = ∑ y, ∑ x, (U (↑x) k * M⁻¹ y x) • a ↑y -/ simp [← sum_smul, e]
  refine ⟨b, ?_⟩
  --> ⊢ qf (range n) X a ≤ 2 * ∑ i ∈ range n, inner ℝ (a i) (b i) - qf (range n) U b
  have h2 := qf_nn (fun x => (mul_nonneg hε.le (sum_nonneg fun i _ => sq_nonneg (x i))).trans (h1 x)) b
  --> h2 : 0 ≤ qf (range n) (fun i j => U i j - ∑ k ∈ range n, U i k * ∑ l ∈ range n, X k l * U j l) b
  have h3 : ∑ i∈range n, inner ℝ (a i) (b i)=qf (range n) U b := by
    rw [qf, sum_comm]; /-> ⊢ ∑ i ∈ range n, inner ℝ (a i) (b i) = ∑ y ∈ range n, ∑ x ∈ range n, U x y * inner ℝ (b x) (b y) -/ exact sum_congr rfl fun k hk => by rw [hb k hk, sum_inner]; /-> k : ℕ;  hk : k ∈ range n  ⊢ ∑ i ∈ range n, inner ℝ (U i k • b i) (b k) = ∑ x ∈ range n, U x k * inner ℝ (b x) (b k) -/ simp only [real_inner_smul_left]
  rw [h3, qf_congr (fun _ _ _ _ => rfl) hb, qf_conj]
  --> ⊢ qf (range n) (fun u v => ∑ i ∈ range n, U u i * ∑ j ∈ range n, X i j * U v j) b ≤ 2 * qf (range n) U b - qf (range n) U b
  simp only [qf, sub_mul, sum_sub_distrib] at h2 ⊢; linarith
theorem blocks (h : Prt n nb c p m sz) {U X : ℕ → ℕ → ℝ} {ε V : ℝ} {a : ℕ → Fock} (hε : 0<ε)
    (hU : ∀ u<n, ∀ v<n, c u≠c v → U u v=0) (hX : ∀ u<n, ∀ v<n, c u≠c v → X u v=0)
    (ps : ∀ b<nb, psd (sz b) fun i j => U (m b i) (m b j)-∑ k∈range (sz b), U (m b i) (m b k)*∑ l∈range (sz b), X (m b k) (m b l)*U (m b j) (m b l)-(if i=j then ε else 0))
    (B : Bd (range n) a U V) : qf (range n) X a ≤ V := by
  choose! b hb using fun b hb => oneblk (U := fun i j => U (m b i) (m b j)) (X := fun i j => X (m b i) (m b j)) hε (ps b hb) fun i => a (m b i)
  --> b : ℕ → ℕ → Fock
  --> hb : ∀ b_1 < nb, (qf (range (sz b_1)) (fun i j => X (m b_1 i) (m b_1 j)) fun i => a (m b_1 i)) ≤ 2 * ∑ i ∈ range (sz b_1), inner ℝ (a (m b_1 i)) (b b_1 i) - qf (range (sz b_1)) (fun i j => U (m b_1 i) (m b_1 j)) (b b_1)
  refine le_trans ?_ (B fun u => b (c u) (p u))
  --> ⊢ qf (range n) X a ≤ 2 * ∑ i ∈ range n, inner ℝ (a i) (b (c i) (p i)) - qf (range n) U fun u => b (c u) (p u)
  rw [h.qf hU, h.qf hX, h.sum, mul_sum, ← sum_sub_distrib]
  --> ⊢ (∑ b ∈ range nb, qf (range (sz b)) (fun i j => X (m b i) (m b j)) fun i => a (m b i)) ≤ ∑ x ∈ range nb, (2 * ∑ i ∈ range (sz x), inner ℝ (a (m x i)) (b (c (m x i)) (p (m x i))) - qf (range (sz x)) (fun i j => U (m x i) (m x j)) fun i => b (c (m x i)) (p (m x i)))
  refine sum_le_sum fun d hd => (hb d (mem_range.1 hd)).trans_eq ?_
  --> d : ℕ;  hd : d ∈ range nb
  --> ⊢ 2 * ∑ i ∈ range (sz d), inner ℝ (a (m d i)) (b d i) - qf (range (sz d)) (fun i j => U (m d i) (m d j)) (b d) = 2 * ∑ i ∈ range (sz d), inner ℝ (a (m d i)) (b (c (m d i)) (p (m d i))) - qf (range (sz d)) (fun i j => U (m d i) (m d j)) fun i => b (c (m d i)) (p (m d i))
  have e : ∀ i∈range (sz d), b d i=b (c (m d i)) (p (m d i)) := fun i hi => by
    --> i : ℕ;  hi : i ∈ range (sz d)  ⊢ b d i = b (c (m d i)) (p (m d i))
    have x := h.b d (mem_range.1 hd) i (mem_range.1 hi); /-> x : m d i < n ∧ c (m d i) = d ∧ p (m d i) = i -/ rw [x.2.1, x.2.2]
  rw [qf_congr (fun _ _ _ _ => rfl) e, sum_congr rfl fun i hi => by rw [e i hi]]
def n2 (v : Fock) : ℝ := inner ℝ v v
lemma n2_nn (v : Fock) : 0 ≤ inner ℝ v v := real_inner_self_nonneg
lemma share (s : ℕ) {y0 y1 : Space → ℝ} (h0 : Trial y0) (h1 : Trial y1) (o : ∫ x, y0 x*y1 x=0) (l : ℝ) (v0 v1 b0 b1 : Fock) :
    0 ≤ (n2 v0+n2 v1)+l*l*((∫ x, y0 x*y0 x)+∫ x, y1 x*y1 x)*(n2 b0+n2 b1)+
      2*l*(inner ℝ (destroy s y0 v0+destroy s y1 v1) b0+inner ℝ (destroy s y1 v0+destroy s y0 v1) b1) := by
  have o2 : ∫ x, y1 x*y0 x=0 := by simpa only [mul_comm] using o
  have cc {f g : Space → ℝ} (hf : Trial f) (hg : Trial g) (u v : Fock) : inner ℝ (create s f u) (create s g v)=(∫ x, f x*g x)*inner ℝ u v-inner ℝ (destroy s g u) (destroy s f v) := by
    rw [inner_create, destroy_create s s v hf.rapid hg.rapid, if_pos rfl, inner_sub_right, real_inner_smul_right, real_inner_comm (create _ _ _), inner_create, real_inner_comm (destroy s g u)]
  have vc (f : Space → ℝ) (u v : Fock) : inner ℝ v (create s f u)=inner ℝ (destroy s f v) u := by rw [real_inner_comm, inner_create, real_inner_comm]
  have a := n2_nn (v0+l • (create s y0 b0+create s y1 b1))
  --> a : 0 ≤ inner ℝ (v0 + l • ((create s y0) b0 + (create s y1) b1)) (v0 + l • ((create s y0) b0 + (create s y1) b1))
  have b := n2_nn (v1+l • (create s y1 b0+create s y0 b1))
  --> b : 0 ≤ inner ℝ (v1 + l • ((create s y1) b0 + (create s y0) b1)) (v1 + l • ((create s y1) b0 + (create s y0) b1))
  have c := mul_nonneg (mul_self_nonneg l) (add_nonneg (n2_nn (destroy s y0 b0+destroy s y1 b1)) (n2_nn (destroy s y1 b0+destroy s y0 b1)))
  --> c : 0 ≤ l * l * (inner ℝ ((destroy s y0) b0 + (destroy s y1) b1) ((destroy s y0) b0 + (destroy s y1) b1) + inner ℝ ((destroy s y1) b0 + (destroy s y0) b1) ((destroy s y1) b0 + (destroy s y0) b1))
  rw [real_inner_add_add_self, real_inner_smul_left, real_inner_smul_right, real_inner_smul_right, real_inner_add_add_self, inner_add_right] at a b
  --> a : 0 ≤ inner ℝ v0 v0 + 2 * (l * (inner ℝ v0 ((create s y0) b0) + inner ℝ v0 ((create s y1) b1))) + l * (l * (inner ℝ ((create s y0) b0) ((create s y0) b0) + 2 * inner ℝ ((create s y0) b0) ((create s y1) b1) + inner ℝ ((create s y1) b1) ((create s y1) b1)))
  --> b : 0 ≤ inner ℝ v1 v1 + 2 * (l * (inner ℝ v1 ((create s y1) b0) + inner ℝ v1 ((create s y0) b1))) + l * (l * (inner ℝ ((create s y1) b0) ((create s y1) b0) + 2 * inner ℝ ((create s y1) b0) ((create s y0) b1) + inner ℝ ((create s y0) b1) ((create s y0) b1)))
  simp only [cc h0 h0, cc h0 h1, cc h1 h0, cc h1 h1, o, o2] at a b
  --> a : 0 ≤ … + l * (l * ((∫ (x : Space), y0 x * y0 x) * inner ℝ b0 b0 - inner ℝ ((destroy s y0) b0) ((destroy s y0) b0) + 2 * (0 * inner ℝ b0 b1 - inner ℝ ((destroy s y1) b0) ((destroy s y0) b1)) + ((∫ (x : Space), y1 x * y1 x) * inner ℝ b1 b1 - inner ℝ ((destroy s y1) b1) ((destroy s y1) b1))))
  --> b : 0 ≤ … + l * (l * ((∫ (x : Space), y1 x * y1 x) * inner ℝ b0 b0 - inner ℝ ((destroy s y1) b0) ((destroy s y1) b0) + 2 * (0 * inner ℝ b0 b1 - inner ℝ ((destroy s y0) b0) ((destroy s y1) b1)) + ((∫ (x : Space), y0 x * y0 x) * inner ℝ b1 b1 - inner ℝ ((destroy s y0) b1) ((destroy s y0) b1))))
  simp only [vc] at a b
  --> a : 0 ≤ inner ℝ v0 v0 + 2 * (l * (inner ℝ ((destroy s y0) v0) b0 + inner ℝ ((destroy s y1) v0) b1)) + …
  --> b : 0 ≤ inner ℝ v1 v1 + 2 * (l * (inner ℝ ((destroy s y1) v1) b0 + inner ℝ ((destroy s y0) v1) b1)) + …
  simp only [real_inner_add_add_self] at c
  --> c : 0 ≤ l * l * (inner ℝ ((destroy s y0) b0) ((destroy s y0) b0) + 2 * inner ℝ ((destroy s y0) b0) ((destroy s y1) b1) + inner ℝ ((destroy s y1) b1) ((destroy s y1) b1) + (inner ℝ ((destroy s y1) b0) ((destroy s y1) b0) + 2 * inner ℝ ((destroy s y1) b0) ((destroy s y0) b1) + inner ℝ ((destroy s y0) b1) ((destroy s y0) b1)))
  simp only [n2, inner_add_left]; /-> ⊢ 0 ≤ inner ℝ v0 v0 + inner ℝ v1 v1 + … * (inner ℝ b0 b0 + inner ℝ b1 b1) + 2 * l * (inner ℝ ((destroy s y0) v0) b0 + inner ℝ ((destroy s y1) v1) b0 + (inner ℝ ((destroy s y1) v0) b1 + inner ℝ ((destroy s y0) v1) b1)) -/ linarith
lemma dlin {f g h k : Space → ℝ} (hf : Trial f) (hg : Trial g) (hh : Trial h) (b c : ℝ) (e : ∀ x, k x=f x+b*g x+c*h x) (s : ℕ) (v : Fock) :
    destroy s k v=destroy s f v+b • destroy s g v+c • destroy s h v := by
  have := destroy_sum s v (I := univ) (F := ![f,g,h]) (fun a _ => by fin_cases a; exacts [hf.rapid, hg.rapid, hh.rapid]) ![1,b,c]
  --> this : (destroy s fun y => ∑ a, ![1, b, c] a * ![f, g, h] a y) v = ∑ a, ![1, b, c] a • (destroy s (![f, g, h] a)) v
  rw [funext e]; /-> ⊢ (destroy s fun x => f x + b * g x + c * h x) v = (destroy s f) v + b • (destroy s g) v + c • (destroy s h) v -/ simpa [Fin.sum_univ_three] using this
theorem term (ψ : Config 10 → ℝ) {r z p0 p1 x0 x1 y0 y1 : Space → ℝ} (hr : Trial r) (hz : Trial z) (hp0 : Trial p0) (hp1 : Trial p1) (h0 : Trial y0) (h1 : Trial y1)
    (e0 : ∀ x, x0 x=r x+1*z x+(-1)*p0 x) (e1 : ∀ x, x1 x=r x+(-1)*z x+(-1)*p1 x) (f0 : ∀ x, y0 x=r x+1*z x+1*p0 x) (f1 : ∀ x, y1 x=r x+(-1)*z x+1*p1 x)
    (o : ∫ x, y0 x*y1 x=0) (l : ℝ) (b0 b1 : Fock) :
    2*(inner ℝ (l • (A2 ψ 1 p0 0 p0+A2 ψ 1 p1 0 p1)) b0+inner ℝ (l • (A2 ψ 1 p0 0 p1+A2 ψ 1 p1 0 p0)) b1)-l*l*((∫ x, y0 x*y0 x)+∫ x, y1 x*y1 x)*(n2 b0+n2 b1) ≤
    2*(inner ℝ ((2*l) • (A2 ψ 1 r 0 r+(1:ℝ) • A2 ψ 1 z 0 z)) b0+inner ℝ ((2*l) • (A2 ψ 1 r 0 r+(-1:ℝ) • A2 ψ 1 z 0 z)) b1)+
      1/2*∑ s∈range 2, (n2 (destroy s x0 (embed 6 ψ))+n2 (destroy s x1 (embed 6 ψ))) := by
  have a := share 0 h0 h1 o l (destroy 1 x0 (embed 6 ψ)) (destroy 1 x1 (embed 6 ψ)) b0 b1
  --> a : 0 ≤ n2 ((destroy 1 x0) (embed 6 ψ)) + n2 ((destroy 1 x1) (embed 6 ψ)) + l * l * ((∫ (x : Space), y0 x * y0 x) + ∫ (x : Space), y1 x * y1 x) * (n2 b0 + n2 b1) + 2 * l * (inner ℝ ((destroy 0 y0) ((destroy 1 x0) (embed 6 ψ)) + (destroy 0 y1) ((destroy 1 x1) (embed 6 ψ))) b0 + inner ℝ ((destroy 0 y1) ((destroy 1 x0) (embed 6 ψ)) + (destroy 0 y0) ((destroy 1 x1) (embed 6 ψ))) b1)
  have b := share 1 h0 h1 o (-l) (destroy 0 x0 (embed 6 ψ)) (destroy 0 x1 (embed 6 ψ)) b0 b1
  --> b : 0 ≤ n2 ((destroy 0 x0) (embed 6 ψ)) + n2 ((destroy 0 x1) (embed 6 ψ)) + -l * -l * ((∫ (x : Space), y0 x * y0 x) + ∫ (x : Space), y1 x * y1 x) * (n2 b0 + n2 b1) + 2 * -l * (inner ℝ ((destroy 1 y0) ((destroy 0 x0) (embed 6 ψ)) + (destroy 1 y1) ((destroy 0 x1) (embed 6 ψ))) b0 + inner ℝ ((destroy 1 y1) ((destroy 0 x0) (embed 6 ψ)) + (destroy 1 y0) ((destroy 0 x1) (embed 6 ψ))) b1)
  simp only [destroy_destroy 1 0] at b
  --> b : 0 ≤ … + 2 * -l * (inner ℝ (-(destroy 0 x0) ((destroy 1 y0) (embed 6 ψ)) + -(destroy 0 x1) ((destroy 1 y1) (embed 6 ψ))) b0 + inner ℝ (-(destroy 0 x0) ((destroy 1 y1) (embed 6 ψ)) + -(destroy 0 x1) ((destroy 1 y0) (embed 6 ψ))) b1)
  simp only [sum_range_succ _ 1, sum_range_one, A2]
  generalize n2 (destroy 0 x0 (embed 6 ψ))=m1 at *
  --> m1 : ℝ;  b : 0 ≤ m1 + n2 ((destroy 0 x1) (embed 6 ψ)) + … + …  ⊢ (long)
  generalize n2 (destroy 0 x1 (embed 6 ψ))=m2 at *
  --> m2 : ℝ;  b : 0 ≤ m1 + m2 + … + …  ⊢ (long)
  generalize n2 (destroy 1 x0 (embed 6 ψ))=m3 at *
  --> m3 : ℝ;  a : 0 ≤ m3 + n2 ((destroy 1 x1) (embed 6 ψ)) + … + …  ⊢ (long)
  generalize n2 (destroy 1 x1 (embed 6 ψ))=m4 at *
  --> m4 : ℝ;  a : 0 ≤ m3 + m4 + … + …  ⊢ (long)
  simp only [dlin hr hz hp0 _ _ e0, dlin hr hz hp1 _ _ e1, dlin hr hz hp0 _ _ f0, dlin hr hz hp1 _ _ f1, map_add, map_smul, inner_add_left, inner_neg_left, real_inner_smul_left] at a b ⊢
  linarith
end Bz
end
end

-- Module Gem
def Gem.Facts : Prop :=
  (∀ «u» : ℕ, «u» < (Numerics.«YnX») → (((Numerics.«Yxm» «u») < (8 : ℕ)) ∧ (((Numerics.«Yxp» «u») < ((Numerics.«Ln» (Numerics.«Yxm» «u»)) * (Numerics.«Ln» (Numerics.«Yxm» «u»)))) ∧ ((Numerics.«Yxi» (Numerics.«Yxm» «u») (Numerics.«Yxp» «u»)) = «u»)))) ∧
  (∀ «b» : ℕ, «b» < (8 … (the rest restates the numerics in Lean)
section
open Finset Real QM Numerics MeasureTheory
noncomputable section
set_option maxHeartbeats 400000
namespace Ge
open Bz
def mo (d t m : ℕ) (a b c : ℝ) : Space → ℝ := Mo t m 0 (pz a) 0 (pz b) (sg d*c)
lemma tmo (d t m a b c) : Trial (mo d t m a b c) := trial_Mo (pz_pos _) (pz_pos _) _ _ _ _ _
def zo (d t m i : ℕ) := mo d t m (Lea m i) (Lzb (Liz m i)) (Lzc (Liz m i))
lemma tzo (d t m i) : Trial (zo d t m i) := tmo _ _ _ _ _ _
abbrev IX := (_ : ℕ) × ℕ × ℕ
def GX : Finset IX := (range 8).sigma fun m => range (nt (2*m)) ×ˢ range (Gn m)
lemma GX_sum (f : IX → ℝ) : ∑ x∈GX, f x=∑ m∈range 8, ∑ t∈range (nt (2*m)), ∑ a∈range (Gn m), f ⟨m,t,a⟩ := by
  simp only [GX, sum_sigma, sum_product]
def zf (d k : ℕ) (x : IX) := lc (Ln x.1) (Gz k x.1 x.2.2) (zo d x.2.1 x.1)
lemma tzf (d k x) : Trial (zf d k x) := trial_lc _ _ (tzo _ _ _)
def Bil (B : (Space → ℝ) → (Space → ℝ) → ℝ) : Prop := ∀ (n1 n2 : ℕ) (c1 c2 : ℕ → ℝ) (u1 u2 : ℕ → Space → ℝ), (∀ i, Trial (u1 i)) → (∀ i, Trial (u2 i)) →
  B (lc n1 c1 u1) (lc n2 c2 u2)=∑ i∈range n1, c1 i*∑ j∈range n2, c2 j*B (u1 i) (u2 j)
lemma ok (O : One.Facts) : BB.OK := ⟨O.2.1, O.2.2.1, O.2.2.2.1, O.2.2.2.2.1, O.2.2.2.2.2.1⟩
lemma bil_q (O : One.Facts) {f g} (hf : Trial f) (hg : Trial g) : Bil fun a b => Q4 BB.K a f b g := fun n1 n2 c1 c2 u1 u2 h1 h2 => by
  --> ⊢ (fun a b => Q4 BB.K a f b g) (lc n1 c1 u1) (lc n2 c2 u2) = ∑ i ∈ range n1, c1 i * ∑ j ∈ range n2, c2 j * (fun a b => Q4 BB.K a f b g) (u1 i) (u2 j)
  simp only []
  --> ⊢ Q4 BB.K (lc n1 c1 u1) f (lc n2 c2 u2) g = ∑ x ∈ range n1, c1 x * ∑ x_1 ∈ range n2, c2 x_1 * Q4 BB.K (u1 x) f (u2 x_1) g
  rw [Q4_lc1 (ok O).bk n1 c1 h1 hf (trial_lc n2 c2 h2) hg]
  --> ⊢ ∑ i ∈ range n1, c1 i * Q4 BB.K (u1 i) f (lc n2 c2 u2) g = …
  exact sum_congr rfl fun i _ => by rw [Q4_lc3 (ok O).bk n2 c2 h2 (h1 i) hf hg]
def Gm (k d : ℕ) (f g : Space → ℝ) : ℝ := ∑ x∈GX, Yl k x.1 x.2.2*Q4 BB.K (zf d k x) f (zf d k x) g
lemma bil_G (O : One.Facts) (k d) : Bil (Gm k d) := fun n1 n2 c1 c2 u1 u2 h1 h2 => by
  --> ⊢ Gm k d (lc n1 c1 u1) (lc n2 c2 u2) = ∑ i ∈ range n1, c1 i * ∑ j ∈ range n2, c2 j * Gm k d (u1 i) (u2 j)
  have e (f g z : Space → ℝ) : Q4 BB.K z f z g=Q4 BB.K f z g z := by rw [Q4_12, Q4_34]
  have b x := bil_q O (tzf d k x) (tzf d k x) n1 n2 c1 c2 u1 u2 h1 h2
  --> b : ∀ (x : IX), (fun a b => Q4 BB.K a (zf d k x) b (zf d k x)) (lc n1 c1 u1) (lc n2 c2 u2) = ∑ i ∈ range n1, c1 i * ∑ j ∈ range n2, c2 j * (fun a b => Q4 BB.K a (zf d k x) b (zf d k x)) (u1 i) (u2 j)
  simp only [] at b
  --> b : ∀ (x : IX), Q4 BB.K (lc n1 c1 u1) (zf d k x) (lc n2 c2 u2) (zf d k x) = ∑ x_1 ∈ range n1, c1 x_1 * ∑ x_2 ∈ range n2, c2 x_2 * Q4 BB.K (u1 x_1) (zf d k x) (u2 x_2) (zf d k x)
  simp only [Gm, e _ _ (zf _ _ _), b, mul_sum]
  --> ⊢ ∑ x ∈ GX, ∑ x_1 ∈ range n1, ∑ i ∈ range n2, Yl k x.fst x.snd.2 * (c1 x_1 * (c2 i * Q4 BB.K (u1 x_1) (zf d k x) (u2 i) (zf d k x))) = ∑ x ∈ range n1, ∑ x_1 ∈ range n2, ∑ i ∈ GX, c1 x * (c2 x_1 * (Yl k i.fst i.snd.2 * Q4 BB.K (u1 x) (zf d k i) (u2 x_1) (zf d k i)))
  rw [sum_comm]; refine sum_congr rfl fun i _ => ?_
  --> i : ℕ;  x✝ : i ∈ range n1
  --> ⊢ ∑ x ∈ GX, ∑ i_1 ∈ range n2, Yl k x.fst x.snd.2 * (c1 i * (c2 i_1 * Q4 BB.K (u1 i) (zf d k x) (u2 i_1) (zf d k x))) = ∑ x ∈ range n2, ∑ i_1 ∈ GX, c1 i * (c2 x * (Yl k i_1.fst i_1.snd.2 * Q4 BB.K (u1 i) (zf d k i_1) (u2 x) (zf d k i_1)))
  rw [sum_comm]; /-> ⊢ ∑ y ∈ range n2, ∑ x ∈ GX, Yl k x.fst x.snd.2 * (c1 i * (c2 y * Q4 BB.K (u1 i) (zf d k x) (u2 y) (zf d k x))) = … -/ exact sum_congr rfl fun j _ => sum_congr rfl fun x _ => by ring
lemma Gm_comm (O : One.Facts) (k d) {f g} (hf : Trial f) (hg : Trial g) : Gm k d f g=Gm k d g f :=
  sum_congr rfl fun x _ => by rw [Q4_comm (ok O).bk (tzf d k x) hf (tzf d k x) hg]
lemma prim (H : Gem.Facts) {B} (hB : Bil B) (k d : ℕ) : ∑ x∈GX, Yl k x.1 x.2.2*B (zf d k x) (zf d k x)=
    ∑ x∈range YnX, YC k x*∑ t∈range (nt (2*Yxm x)), B (zo d t (Yxm x) (Yi x)) (zo d t (Yxm x) (Yj x)) := by
  have P : Prt YnX 8 Yxm Yxp Yxi fun m => Ln m*Ln m := ⟨H.1, H.2.1⟩
  rw [P.sum, GX_sum]; refine sum_congr rfl fun m hm => ?_
  --> m : ℕ;  hm : m ∈ range 8
  --> ⊢ ∑ t ∈ range (nt (2 * m)), ∑ a ∈ range (Gn m), Yl k ⟨m, (t, a)⟩.fst ⟨m, (t, a)⟩.snd.2 * B (zf d k ⟨m, (t, a)⟩) (zf d k ⟨m, (t, a)⟩) = ∑ i ∈ range (Ln m * Ln m), YC k (Yxi m i) * ∑ t ∈ range (nt (2 * Yxm (Yxi m i))), B (zo d t (Yxm (Yxi m i)) (Yi (Yxi m i))) (zo d t (Yxm (Yxi m i)) (Yj (Yxi m i)))
  let F (i j : ℕ) : ℝ := (∑ a∈range (Gn m), Yl k m a*Gz k m a i*Gz k m a j)*∑ t∈range (nt (2*m)), B (zo d t m i) (zo d t m j)
  refine Eq.trans ?_ ((sum_range_div_mod (Ln m) (Ln m) F).symm.trans (sum_congr rfl fun p hp => ?_))
  --> ⊢ … = ∑ i ∈ range (Ln m), ∑ j ∈ range (Ln m), F i j
  · have e t a := hB (Ln m) (Ln m) (Gz k m a) (Gz k m a) (zo d t m) (zo d t m) (tzo _ _ _) (tzo _ _ _)
    --> e : ∀ (t a : ℕ), B (lc (Ln m) (Gz k m a) (zo d t m)) (lc (Ln m) (Gz k m a) (zo d t m)) = ∑ i ∈ range (Ln m), Gz k m a i * ∑ j ∈ range (Ln m), Gz k m a j * B (zo d t m i) (zo d t m j)
    simp only [zf, e, F, mul_sum]; simp only [sum_mul]
    --> ⊢ ∑ x ∈ range (nt (2 * m)), ∑ x_1 ∈ range (Gn m), ∑ x_2 ∈ range (Ln m), ∑ i ∈ range (Ln m), Yl k m x_1 * (Gz k m x_1 x_2 * (Gz k m x_1 i * B (zo d x m x_2) (zo d x m i))) = ∑ x ∈ range (Ln m), ∑ x_1 ∈ range (Ln m), ∑ x_2 ∈ range (nt (2 * m)), ∑ i ∈ range (Gn m), Yl k m i * Gz k m i x * Gz k m i x_1 * B (zo d x_2 m x) (zo d x_2 m x_1)
    have := sum_comm (s := range (nt (2*m)) ×ˢ range (Gn m)) (t := range (Ln m) ×ˢ range (Ln m)) (f := fun a b => Yl k m a.2*Gz k m a.2 b.1*Gz k m a.2 b.2*B (zo d a.1 m b.1) (zo d a.1 m b.2))
    --> this : ∑ x ∈ range (nt (2 * m)) ×ˢ range (Gn m), ∑ y ∈ range (Ln m) ×ˢ range (Ln m), Yl k m x.2 * Gz k m x.2 y.1 * Gz k m x.2 y.2 * B (zo d x.1 m y.1) (zo d x.1 m y.2) = ∑ y ∈ range (Ln m) ×ˢ range (Ln m), ∑ x ∈ range (nt (2 * m)) ×ˢ range (Gn m), Yl k m x.2 * Gz k m x.2 y.1 * Gz k m x.2 y.2 * B (zo d x.1 m y.1) (zo d x.1 m y.2)
    simpa only [sum_product, mul_assoc] using this
  --> p : ℕ;  hp : p ∈ range (Ln m * Ln m)
  --> ⊢ F (p / Ln m) (p % Ln m) = YC k (Yxi m p) * ∑ t ∈ range (nt (2 * Yxm (Yxi m p))), B (zo d t (Yxm (Yxi m p)) (Yi (Yxi m p))) (zo d t (Yxm (Yxi m p)) (Yj (Yxi m p)))
  · have := P.b m (mem_range.1 hm) p (mem_range.1 hp)
    --> this : Yxi m p < YnX ∧ Yxm (Yxi m p) = m ∧ Yxp (Yxi m p) = p
    simp only [YC, Yi, Yj, this.2.1, this.2.2, F]
lemma ekz (d : ℕ) {g b1 b2 b3 b4 : ℝ} (hg : 0≤g) (h1 : 0<b1) (h2 : 0<b2) (h3 : 0<b3) (h4 : 0<b4) (c1 c2 c3 c4 : ℝ) :
    EK (Ga g) (fun z => Ga b1 (sg d*c1) z*Ga b2 (sg d*c2) z) (fun z => Ga b3 (sg d*c3) z*Ga b4 (sg d*c4) z)=
      gk b1 c1 b2 c2*gk b3 c3 b4 c4*zz (b1+b2) (gm b1 c1 b2 c2) (b3+b4) (gm b3 c3 b4 c4) g := by
  have s2 (x y : ℝ) : (sg d*x-sg d*y)^2=(x-y)^2 := by rcases sg_cases d with h | h <;> rw [h] <;> ring
  have a b c b' c' : gk b (sg d*c) b' (sg d*c')=gk b c b' c' := by simp only [gk, s2]
  have b b c b' c' : gm b (sg d*c) b' (sg d*c')=sg d*gm b c b' c' := by simp only [gm]; /-> ⊢ (b * (sg d * c) + b' * (sg d * c')) / (b + b') = sg d * ((b * c + b' * c') / (b + b')) -/ ring
  have c b c b' c' : zz b (sg d*c) b' (sg d*c') g=zz b c b' c' g := by simp only [zz, s2]
  rw [← c, ← EK_Ga (add_pos h1 h2) (add_pos h3 h4) hg]
  --> ⊢ … = gk b1 c1 b2 c2 * gk b3 c3 b4 c4 * EK (Ga g) (Ga (b1 + b2) (sg d * gm b1 c1 b2 c2)) (Ga (b3 + b4) (sg d * gm b3 c3 b4 c4))
  simp only [Ga_mul (add_pos h1 h2).ne', Ga_mul (add_pos h3 h4).ne', a, b]
  --> ⊢ (EK (Ga g) (fun z => gk b1 c1 b2 c2 * Ga (b1 + b2) (sg d * gm b1 c1 b2 c2) z) fun z => gk b3 c3 b4 c4 * Ga (b3 + b4) (sg d * gm b3 c3 b4 c4) z) = …
  simp only [EK, ← integral_const_mul]
  --> ⊢ ∫ (y : ℝ) (z : ℝ), gk b1 c1 b2 c2 * Ga (b1 + b2) (sg d * gm b1 c1 b2 c2) y * (gk b3 c3 b4 c4 * …) * Ga g y z = ∫ (a : ℝ) (a_1 : ℝ), gk b1 c1 b2 c2 * gk b3 c3 b4 c4 * (Ga (b1 + b2) (sg d * gm b1 c1 b2 c2) a * Ga (b3 + b4) (sg d * gm b3 c3 b4 c4) a_1 * Ga g a a_1)
  congr 1; ext y; congr 1; ext z; /-> y z : ℝ  ⊢ … = gk b1 c1 b2 c2 * gk b3 c3 b4 c4 * (Ga (b1 + b2) (sg d * gm b1 c1 b2 c2) y * Ga (b3 + b4) (sg d * gm b3 c3 b4 c4) z * Ga g y z) -/ ring
lemma Qt (O : One.Facts) (H : Gem.Facts) (d : ℕ) {m m1 t1 m2 t2 : ℕ} (hm : m<8) (h1 : m1<8) (k1 : t1<nt (2*m1)) (h2 : m2<8) (k2 : t2<nt (2*m2)) (a1 b1 c1 a2 b2 c2 a3 b3 c3 a4 b4 c4 : ℝ) :
    ∑ t∈range (nt (2*m)), Q4 BB.K (mo d t m a1 b1 c1) (mo d t1 m1 a2 b2 c2) (mo d t m a3 b3 c3) (mo d t2 m2 a4 b4 c4)=
    if t1=t2 ∧ m1=m2 then ∑ j∈range BJ, YRf m m1 (pz a1+pz a2) (pz a3+pz a4) j*(gk (pz b1) c1 (pz b2) c2*gk (pz b3) c3 (pz b4) c4*
      zz (pz b1+pz b2) (gm (pz b1) c1 (pz b2) c2) (pz b3+pz b4) (gm (pz b3) c3 (pz b4) c4) (Bga j)) else 0 := by
  have hg : ∀ j<BJ, 0≤Bga j := (ok O).ga
  obtain ⟨Z, hZ⟩ : ∃ Z : ℕ → ℝ, ∀ j, gk (pz b1) c1 (pz b2) c2*gk (pz b3) c3 (pz b4) c4*
      zz (pz b1+pz b2) (gm (pz b1) c1 (pz b2) c2) (pz b3+pz b4) (gm (pz b3) c3 (pz b4) c4) (Bga j)=Z j := ⟨_, fun _ => rfl⟩
  have e t : Q4 BB.K (mo d t m a1 b1 c1) (mo d t1 m1 a2 b2 c2) (mo d t m a3 b3 c3) (mo d t2 m2 a4 b4 c4)=∑ e∈range 2, ∑ f∈range 2, ang (tt e t m t1 m1) (mm e m m1) (tt f t m t2 m2) (mm f m m2)/4*
      ∑ j∈range BJ, Bco j*rr (mm e m m1) (kk (mm e m m1) m m1) (kk (mm f m m2) m m2) (pz a1+pz a2) (pz a3+pz a4) (Bga j)*Z j := by
    simp only [mo, Mo_Ga, show BB.K=Kg BJ Bco Bga from rfl]
    --> ⊢ (Q4 (Kg BJ Bco Bga) (fun x => Pl t m 0 (pz a1) (wOf x) * Ga (pz b1) (sg d * c1) (x.ofLp 2)) (fun x => Pl t1 m1 0 (pz a2) (wOf x) * Ga (pz b2) (sg d * c2) (x.ofLp 2)) (fun x => Pl t m 0 (pz a3) (wOf x) * Ga (pz b3) (sg d * c3) (x.ofLp 2)) fun x => Pl t2 m2 0 (pz a4) (wOf x) * Ga (pz b4) (sg d * c4) (x.ofLp 2)) = …
    rw [Q4_Pl hg (zok_Ga (pz_pos b1) _) (zok_Ga (pz_pos b2) _) (zok_Ga (pz_pos b3) _) (zok_Ga (pz_pos b4) _) (pz_pos a1) (pz_pos a2) (pz_pos a3) (pz_pos a4)]
    refine sum_congr rfl fun e _ => sum_congr rfl fun f _ => congrArg _ (sum_congr rfl fun j hj => ?_)
    --> e : ℕ;  x✝¹ : e ∈ range 2;  f : ℕ;  x✝ : f ∈ range 2;  j : ℕ;  hj : j ∈ range BJ
    --> ⊢ (… * EK (Ga (Bga j)) (fun z => Ga (pz b1) (sg d * c1) z * Ga (pz b2) (sg d * c2) z) fun z => Ga (pz b3) (sg d * c3) z * Ga (pz b4) (sg d * c4) z) = Bco j * rr (mm e m m1) (kk (mm e m m1) m m1) (kk (mm f m m2) m m2) (pz a1 + pz a2) (pz a3 + pz a4) (Bga j) * Z j
    rw [ekz d (hg j (mem_range.1 hj)) (pz_pos _) (pz_pos _) (pz_pos _) (pz_pos _), hZ]
  have an := H.2.2.2.2.2.1 m hm m1 h1 t1 k1 m2 h2 t2 k2
  --> an : ∀ e < 2, ∀ f < 2, Yan m e f t1 m1 t2 m2 = if t1 = t2 ∧ m1 = m2 then Ya0 m e f m1 else 0
  simp only [Yan] at an
  --> an : ∀ e < 2, ∀ f < 2, ∑ t ∈ range (nt (2 * m)), ang (tt e t m t1 m1) (mm e m m1) (tt f t m t2 m2) (mm f m m2) = …
  simp only [e, hZ]
  --> ⊢ ∑ x ∈ range (nt (2 * m)), ∑ e ∈ range 2, ∑ f ∈ range 2, ang (tt e x m t1 m1) (mm e m m1) (tt f x m t2 m2) (mm f m m2) / 4 * ∑ j ∈ range BJ, Bco j * rr (mm e m m1) (kk (mm e m m1) m m1) (kk (mm f m m2) m m2) (pz a1 + pz a2) (pz a3 + pz a4) (Bga j) * Z j = if t1 = t2 ∧ m1 = m2 then ∑ x ∈ range BJ, YRf m m1 (pz a1 + pz a2) (pz a3 + pz a4) x * Z x else 0
  rw [sum_comm, sum_congr rfl fun e he => (sum_comm.trans (sum_congr rfl fun f hf => by rw [← sum_mul, ← sum_div, an e (mem_range.1 he) f (mem_range.1 hf)]))]
  --> ⊢ ∑ e ∈ range 2, ∑ f ∈ range 2, (if t1 = t2 ∧ m1 = m2 then Ya0 m e f m1 else 0) / 4 * … = …
  split_ifs with h
  --> h : t1 = t2 ∧ m1 = m2
  --> ⊢ ∑ x ∈ range 2, ∑ x_1 ∈ range 2, Ya0 m x x_1 m1 / 4 * ∑ j ∈ range BJ, Bco j * rr (mm x m m1) (kk (mm x m m1) m m1) (kk (mm x_1 m m2) m m2) (pz a1 + pz a2) (pz a3 + pz a4) (Bga j) * Z j = …
  · obtain ⟨rfl, rfl⟩ := h
    --> h2 : m1 < 8;  k2 : t1 < nt (2 * m1)
    --> e : ∀ (t : ℕ), Q4 BB.K (mo d t m a1 b1 c1) (mo d t1 m1 a2 b2 c2) (mo d t m a3 b3 c3) (mo d t1 m1 a4 b4 c4) = ∑ e ∈ range 2, ∑ f ∈ range 2, ang (tt e t m t1 m1) (mm e m m1) (tt f t m t1 m1) (mm f m m1) / 4 * ∑ j ∈ range BJ, Bco j * rr (mm e m m1) (kk (mm e m m1) m m1) (kk (mm f m m1) m m1) (pz a1 + pz a2) (pz a3 + pz a4) (Bga j) * Z j
    --> an : ∀ e < 2, ∀ f < 2, ∑ t ∈ range (nt (2 * m)), ang (tt e t m t1 m1) (mm e m m1) (tt f t m t1 m1) (mm f m m1) = if t1 = t1 ∧ m1 = m1 then Ya0 m e f m1 else 0
    --> ⊢ ∑ x ∈ range 2, ∑ x_1 ∈ range 2, Ya0 m x x_1 m1 / 4 * ∑ j ∈ range BJ, Bco j * rr (mm x m m1) (kk (mm x m m1) m m1) (kk (mm x_1 m m1) m m1) (pz a1 + pz a2) (pz a3 + pz a4) (Bga j) * Z j = …
    simp only [YRf, mul_sum, sum_mul]
    --> ⊢ ∑ x ∈ range 2, ∑ x_1 ∈ range 2, ∑ i ∈ range BJ, Ya0 m x x_1 m1 / 4 * (Bco i * rr (mm x m m1) (kk (mm x m m1) m m1) (kk (mm x_1 m m1) m m1) (pz a1 + pz a2) (pz a3 + pz a4) (Bga i) * Z i) = ∑ x ∈ range BJ, ∑ x_1 ∈ range 2, ∑ i ∈ range 2, (Bco x * if Ya0 m x_1 i m1 = 0 then 0 else Ya0 m x_1 i m1 / 4 * rr (mm x_1 m m1) (kk (mm x_1 m m1) m m1) (kk (mm i m m1) m m1) (pz a1 + pz a2) (pz a3 + pz a4) (Bga x)) * Z x
    rw [sum_comm (s := range BJ)]; refine sum_congr rfl fun e _ => ?_
    --> e : ℕ;  x✝ : e ∈ range 2
    --> ⊢ ∑ x ∈ range 2, ∑ i ∈ range BJ, Ya0 m e x m1 / 4 * (Bco i * rr (mm e m m1) (kk (mm e m m1) m m1) (kk (mm x m m1) m m1) (pz a1 + pz a2) (pz a3 + pz a4) (Bga i) * Z i) = ∑ x ∈ range BJ, ∑ i ∈ range 2, (Bco x * if Ya0 m e i m1 = 0 then 0 else Ya0 m e i m1 / 4 * rr (mm e m m1) (kk (mm e m m1) m m1) (kk (mm i m m1) m m1) (pz a1 + pz a2) (pz a3 + pz a4) (Bga x)) * Z x
    rw [sum_comm (s := range BJ)]; refine sum_congr rfl fun f _ => sum_congr rfl fun j _ => ?_
    --> f : ℕ;  x✝¹ : f ∈ range 2;  j : ℕ;  x✝ : j ∈ range BJ
    --> ⊢ Ya0 m e f m1 / 4 * (Bco j * rr (mm e m m1) (kk (mm e m m1) m m1) (kk (mm f m m1) m m1) (pz a1 + pz a2) (pz a3 + pz a4) (Bga j) * Z j) = (Bco j * if Ya0 m e f m1 = 0 then 0 else Ya0 m e f m1 / 4 * rr (mm e m m1) (kk (mm e m m1) m m1) (kk (mm f m m1) m m1) (pz a1 + pz a2) (pz a3 + pz a4) (Bga j)) * Z j
    split_ifs with h
    --> h : Ya0 m e f m1 = 0  ⊢ … = Bco j * 0 * Z j
    · simp [h]
    --> h : ¬Ya0 m e f m1 = 0  ⊢ … = Bco j * (Ya0 m e f m1 / 4 * …) * Z j
    · ring
  --> h : ¬(t1 = t2 ∧ m1 = m2)
  --> ⊢ ∑ x ∈ range 2, ∑ x_1 ∈ range 2, 0 / 4 * ∑ j ∈ range BJ, Bco j * rr (mm x m m1) (kk (mm x m m1) m m1) (kk (mm x_1 m m2) m m2) (pz a1 + pz a2) (pz a3 + pz a4) (Bga j) * Z j = 0
  · simp
lemma job1 (O : One.Facts) (H : Gem.Facts) (k d n : ℕ) {m1 t1 m2 t2 : ℕ} (h1 : m1<8) (k1 : t1<nt (2*m1)) (h2 : m2<8) (k2 : t2<nt (2*m2)) {a1 b1 c1 a2 b2 c2 : ℝ}
    (h : m1=m2 → 0<Ymt n m1 a1 b1 c1 a2 b2 c2) : Gm k d (mo d t1 m1 a1 b1 c1) (mo d t2 m2 a2 b2 c2)=if t1=t2 ∧ m1=m2 then YT2 n k else 0 := by
  refine (prim H (bil_q O (tmo d t1 m1 a1 b1 c1) (tmo d t2 m2 a2 b2 c2)) k d).trans ?_
  --> ⊢ ∑ x ∈ range YnX, YC k x * ∑ t ∈ range (nt (2 * Yxm x)), Q4 BB.K (zo d t (Yxm x) (Yi x)) (mo d t1 m1 a1 b1 c1) (zo d t (Yxm x) (Yj x)) (mo d t2 m2 a2 b2 c2) = …
  simp only [zo]
  --> ⊢ ∑ x ∈ range YnX, YC k x * ∑ t ∈ range (nt (2 * Yxm x)), Q4 BB.K (mo d t (Yxm x) (Lea (Yxm x) (Yi x)) (Lzb (Liz (Yxm x) (Yi x))) (Lzc (Liz (Yxm x) (Yi x)))) (mo d t1 m1 a1 b1 c1) (mo d t (Yxm x) (Lea (Yxm x) (Yj x)) (Lzb (Liz (Yxm x) (Yj x))) (Lzc (Liz (Yxm x) (Yj x)))) (mo d t2 m2 a2 b2 c2) = …
  rw [sum_congr rfl fun x hx => by rw [Qt O H d (H.1 x (mem_range.1 hx)).1 h1 k1 h2 k2]]
  split_ifs with e
  swap; /-> e : ¬(t1 = t2 ∧ m1 = m2)  ⊢ ∑ x ∈ range YnX, YC k x * 0 = 0 -/ simp
  --> e : t1 = t2 ∧ m1 = m2  ⊢ (long)
  have h := h e.2
  --> h : 0 < Ymt n m1 a1 b1 c1 a2 b2 c2  ⊢ (long)
  rw [Ymt] at h; split_ifs at h with q
  swap; /-> q : ¬(Yrm (YnK + Yjr n) = m1 ∧ Yra (YnK + Yjr n) = a1 ∧ Yrb (YnK + Yjr n) = a2 ∧ Ytb (Yw1 (Yjz n)) = b1 ∧ Ytc (Yw1 (Yjz n)) = c1 ∧ Ytb (Yw2 (Yjz n)) = b2 ∧ Ytc (Yw2 (Yjz n)) = c2);  h : 0 < 0  ⊢ (long) -/ omega
  --> q : Yrm (YnK + Yjr n) = m1 ∧ Yra (YnK + Yjr n) = a1 ∧ Yrb (YnK + Yjr n) = a2 ∧ Ytb (Yw1 (Yjz n)) = b1 ∧ Ytc (Yw1 (Yjz n)) = c1 ∧ Ytb (Yw2 (Yjz n)) = b2 ∧ Ytc (Yw2 (Yjz n)) = c2
  --> h : 0 < 1  ⊢ (long)
  obtain ⟨q1,q2,q3,q4,q5,q6,q7⟩ := q
  --> q1 : Yrm (YnK + Yjr n) = m1;  q2 : Yra (YnK + Yjr n) = a1;  q3 : Yrb (YnK + Yjr n) = a2
  --> q4 : Ytb (Yw1 (Yjz n)) = b1;  q5 : Ytc (Yw1 (Yjz n)) = c1;  q6 : Ytb (Yw2 (Yjz n)) = b2
  --> q7 : Ytc (Yw2 (Yjz n)) = c2  ⊢ (long)
  have P : Prt YnX (YnZ*YnZ) Yxz Yxq Yzm Yzs := ⟨H.2.2.1, H.2.2.2.1⟩
  simp only [mul_sum, YT2, YTf, YT1, sum_mul]
  rw [sum_comm]; refine sum_congr rfl fun j _ => ?_
  --> j : ℕ;  x✝ : j ∈ range BJ  ⊢ (long)
  rw [P.sum]; refine sum_congr rfl fun z hz => sum_congr rfl fun i hi => ?_
  --> z : ℕ;  hz : z ∈ range (YnZ * YnZ);  i : ℕ;  hi : i ∈ range (Yzs z)  ⊢ (long)
  obtain ⟨x1,x2,-⟩ := P.b z (mem_range.1 hz) i (mem_range.1 hi)
  --> x1 : Yzm z i < YnX;  x2 : Yxz (Yzm z i) = z  ⊢ (long)
  obtain ⟨r1,r2,r3,r4,r5⟩ := H.2.2.2.2.1 _ x1
  --> r1 : Yrm (Yxr (Yzm z i)) = Yxm (Yzm z i)
  --> r2 : Yra (Yxr (Yzm z i)) = Lea (Yxm (Yzm z i)) (Yi (Yzm z i))
  --> r3 : Yrb (Yxr (Yzm z i)) = Lea (Yxm (Yzm z i)) (Yj (Yzm z i))
  --> r4 : Yxz (Yzm z i) / YnZ = Liz (Yxm (Yzm z i)) (Yi (Yzm z i))
  --> r5 : Yxz (Yzm z i) % YnZ = Liz (Yxm (Yzm z i)) (Yj (Yzm z i))  ⊢ (long)
  rw [x2] at r4 r5
  --> r4 : z / YnZ = Liz (Yxm (Yzm z i)) (Yi (Yzm z i));  r5 : z % YnZ = Liz (Yxm (Yzm z i)) (Yj (Yzm z i))
  --> ⊢ (long)
  simp only [YR, YZ, Ygk, Ygm, Ygp, q1,q2,q3,q4,q5,q6,q7,r1,r2,r3,r4,r5]; ring
lemma job (O : One.Facts) (H : Gem.Facts) (k d n : ℕ) {m1 t1 m2 t2 : ℕ} (h1 : m1<8) (k1 : t1<nt (2*m1)) (h2 : m2<8) (k2 : t2<nt (2*m2)) {a1 b1 c1 a2 b2 c2 : ℝ}
    (h : m1=m2 → 0<Yms n m1 a1 b1 c1 a2 b2 c2) : Gm k d (mo d t1 m1 a1 b1 c1) (mo d t2 m2 a2 b2 c2)=if t1=t2 ∧ m1=m2 then YT2 n k else 0 := by
  by_cases q : 0<Ymt n m1 a1 b1 c1 a2 b2 c2
  --> q : 0 < Ymt n m1 a1 b1 c1 a2 b2 c2
  · exact job1 O H k d n h1 k1 h2 k2 fun _ => q
  --> q : ¬0 < Ymt n m1 a1 b1 c1 a2 b2 c2
  rw [Gm_comm O k d (tmo _ _ _ _ _ _) (tmo _ _ _ _ _ _), job1 O H k d n h2 k2 h1 k1 fun e => by subst e; have := h rfl; rw [Yms] at this; /-> h1 : m2 < 8;  k1 : t1 < nt (2 * m2);  h : m2 = m2 → 0 < Yms n m2 a1 b1 c1 a2 b2 c2;  q : ¬0 < Ymt n m2 a1 b1 c1 a2 b2 c2;  this : 0 < Ymt n m2 a1 b1 c1 a2 b2 c2 + Ymt n m2 a2 b2 c2 a1 b1 c1  ⊢ 0 < Ymt n m2 a2 b2 c2 a1 b1 c1 -/ omega]
  --> ⊢ (if t2 = t1 ∧ m2 = m1 then YT2 n k else 0) = if t1 = t2 ∧ m1 = m2 then YT2 n k else 0
  simp only [eq_comm]
lemma GG (O : One.Facts) (H : Gem.Facts) (k l d d2 e : ℕ) (he : e<2) (hs : sg d2=sg d*sg e) : ∑ x∈GX, Yl l x.1 x.2.2*Gm k d (zf d2 l x) (zf d2 l x)=YG k l e := by
  rw [prim H (bil_G O k d), YG]; refine sum_congr rfl fun x hx => congrArg _ ?_
  --> x : ℕ;  hx : x ∈ range YnX
  --> ⊢ ∑ t ∈ range (nt (2 * Yxm x)), Gm k d (zo d2 t (Yxm x) (Yi x)) (zo d2 t (Yxm x) (Yj x)) = ↑(nt (2 * Yxm x)) * YT2 (YJL e x) k
  have m8 := (H.1 x (mem_range.1 hx)).1
  --> m8 : Yxm x < 8
  have z t m i : zo d2 t m i=mo d t m (Lea m i) (Lzb (Liz m i)) (sg e*Lzc (Liz m i)) := by simp only [zo, mo, hs, mul_assoc]
  rw [sum_congr rfl fun t ht => by rw [z, z, job O H k d (YJL e x) m8 (mem_range.1 ht) m8 (mem_range.1 ht) fun _ => H.2.2.2.2.2.2.1 e he x (mem_range.1 hx), if_pos ⟨rfl,rfl⟩]]
  --> ⊢ ∑ t ∈ range (nt (2 * Yxm x)), YT2 (YJL e x) k = ↑(nt (2 * Yxm x)) * YT2 (YJL e x) k
  simp
lemma lst (O : One.Facts) {p} (hp : p<Bn) : Bob p<8 ∧ Boa p<nP (Bob p) ∧ Numerics.Bot p<nt (2*(Bob p/2)) := by
  obtain ⟨a,b,c,d,-⟩ : Bob p<8 ∧ Boa p<Bno (Bob p) ∧ Numerics.Bot p<2 ∧ (Numerics.Bot p=0 ∨ 2≤Bob p) ∧ _ := (ok O).listed p hp
  --> a : Bob p < 8;  b : Boa p < Bno (Bob p);  c : Numerics.Bot p < 2;  d : Numerics.Bot p = 0 ∨ 2 ≤ Bob p
  refine ⟨a, by rwa [nP, if_pos a], ?_⟩
  --> ⊢ Numerics.Bot p < nt (2 * (Bob p / 2))
  rw [nt]; /-> ⊢ Numerics.Bot p < if 2 * (Bob p / 2) < 2 then 1 else 2 -/ split_ifs <;> omega
lemma GP (O : One.Facts) (H : Gem.Facts) (k : ℕ) {d p q : ℕ} (hd : d<2) (hp : p<Bn) (hq : q<Bn) : Gm k d (BB.orb p) (BB.orb q)=sg (d*Bob p)*sg (d*Bob q)*YP k p q := by
  have o p : BB.orb p=lc (Bnp (Bob p)) (BC (Bob p) (Boa p)) (BB.prim (Numerics.Bot p) (Bob p)) := rfl
  have pr t b i : BB.prim t b i=lc 2 (fun f => sg (d*b)*sg (f*b)) fun f => mo d t (b/2) (Bea b i) (Bzb (Biz b i)) (sg f*Bzc (Biz b i)) := by
    ext x; show Pr t (b/2) 0 (pz (Bea b i)) 0 (pz (Bzb (Biz b i))) (Bzc (Biz b i)) b x=_
    --> x : Space
    --> ⊢ Pr t (b / 2) 0 (pz (Bea b i)) 0 (pz (Bzb (Biz b i))) (Bzc (Biz b i)) b x = lc 2 (fun f => sg (d * b) * sg (f * b)) (fun f => …) x
    interval_cases d <;> rcases sg_cases b with h | h <;> simp [Pr, lc, mo, sum_range_succ, h] <;> ring
  obtain ⟨p1,-,p2⟩ := lst O hp
  --> p1 : Bob p < 8;  p2 : Numerics.Bot p < nt (2 * (Bob p / 2))
  obtain ⟨q1,-,q2⟩ := lst O hq
  --> q1 : Bob q < 8;  q2 : Numerics.Bot q < nt (2 * (Bob q / 2))
  have e : ∀ i∈range (Bnp (Bob p)), ∀ j∈range (Bnp (Bob q)), Gm k d (BB.prim (Numerics.Bot p) (Bob p) i) (BB.prim (Numerics.Bot q) (Bob q) j)=
      if Numerics.Bot p=Numerics.Bot q ∧ Bob p/2=Bob q/2 then sg (d*Bob p)*sg (d*Bob q)*YQ k (Bob p) (Bob q) i j else 0 := fun i hi j hj => by
    --> i : ℕ;  hi : i ∈ range (Bnp (Bob p));  j : ℕ;  hj : j ∈ range (Bnp (Bob q))
    --> ⊢ Gm k d (BB.prim (Numerics.Bot p) (Bob p) i) (BB.prim (Numerics.Bot q) (Bob q) j) = if Numerics.Bot p = Numerics.Bot q ∧ Bob p / 2 = Bob q / 2 then sg (d * Bob p) * sg (d * Bob q) * YQ k (Bob p) (Bob q) i j else 0
    rw [pr, pr, bil_G O k d _ _ _ _ _ _ (fun _ => tmo _ _ _ _ _ _) (fun _ => tmo _ _ _ _ _ _)]
    --> ⊢ ∑ i_1 ∈ range 2, sg (d * Bob p) * sg (i_1 * Bob p) * ∑ j_1 ∈ range 2, sg (d * Bob q) * sg (j_1 * Bob q) * Gm k d (mo d (Numerics.Bot p) (Bob p / 2) (Bea (Bob p) i) (Bzb (Biz (Bob p) i)) (sg i_1 * Bzc (Biz (Bob p) i))) (mo d (Numerics.Bot q) (Bob q / 2) (Bea (Bob q) j) (Bzb (Biz (Bob q) j)) (sg j_1 * Bzc (Biz (Bob q) j))) = …
    rw [sum_congr rfl fun e he => congrArg _ (sum_congr rfl fun f hf => by
      --> e : ℕ;  he : e ∈ range 2;  f : ℕ;  hf : f ∈ range 2
      --> ⊢ sg (d * Bob q) * sg (f * Bob q) * Gm k d (mo d (Numerics.Bot p) (Bob p / 2) (Bea (Bob p) i) (Bzb (Biz (Bob p) i)) (sg e * Bzc (Biz (Bob p) i))) (mo d (Numerics.Bot q) (Bob q / 2) (Bea (Bob q) j) (Bzb (Biz (Bob q) j)) (sg f * Bzc (Biz (Bob q) j))) = ?m.325 e f
      rw [job O H k d (YJP (Bob p) i e (Bob q%2) j f) (by omega) p2 (by omega) q2 fun h => (H.2.2.2.2.2.2.2.1 _ p1 i (mem_range.1 hi) _ q1 j (mem_range.1 hj) e (mem_range.1 he) f (mem_range.1 hf)).resolve_left (not_not.2 h)])]
    --> ⊢ (∑ e ∈ range 2, sg (d * Bob p) * sg (e * Bob p) * ∑ f ∈ range 2, sg (d * Bob q) * sg (f * Bob q) * if … then YT2 (YJP (Bob p) i e (Bob q % 2) j f) k else 0) = if Numerics.Bot p = Numerics.Bot q ∧ Bob p / 2 = Bob q / 2 then … else 0
    split_ifs with h
    --> h : Numerics.Bot p = Numerics.Bot q ∧ Bob p / 2 = Bob q / 2
    --> ⊢ ∑ x ∈ range 2, sg (d * Bob p) * sg (x * Bob p) * ∑ x_1 ∈ range 2, sg (d * Bob q) * sg (x_1 * Bob q) * YT2 (YJP (Bob p) i x (Bob q % 2) j x_1) k = …
    · rw [YQ, if_pos h.2]; simp only [sum_range_succ _ 1, sum_range_one]; ring
    --> h : ¬(Numerics.Bot p = Numerics.Bot q ∧ Bob p / 2 = Bob q / 2)
    --> ⊢ ∑ x ∈ range 2, sg (d * Bob p) * sg (x * Bob p) * ∑ x ∈ range 2, sg (d * Bob q) * sg (x * Bob q) * 0 = 0
    · simp
  rw [o, o, bil_G O k d _ _ _ _ _ _ (BB.trial_prim _ _) (BB.trial_prim _ _), sum_congr rfl fun i hi => congrArg _ (sum_congr rfl fun j hj => by rw [e i hi j hj]), YP]
  split_ifs
  --> h✝ : Numerics.Bot p = Numerics.Bot q ∧ Bob p / 2 = Bob q / 2
  --> ⊢ ∑ x ∈ range (Bnp (Bob p)), BC (Bob p) (Boa p) x * ∑ x_1 ∈ range (Bnp (Bob q)), BC (Bob q) (Boa q) x_1 * (sg (d * Bob p) * sg (d * Bob q) * YQ k (Bob p) (Bob q) x x_1) = sg (d * Bob p) * sg (d * Bob q) * ∑ i ∈ range (Bnp (Bob p)), BC (Bob p) (Boa p) i * ∑ j ∈ range (Bnp (Bob q)), BC (Bob q) (Boa q) j * YQ k (Bob p) (Bob q) i j
  · simp only [mul_sum]; /-> ⊢ ∑ x ∈ range (Bnp (Bob p)), ∑ i ∈ range (Bnp (Bob q)), BC (Bob p) (Boa p) x * (BC (Bob q) (Boa q) i * (sg (d * Bob p) * sg (d * Bob q) * YQ k (Bob p) (Bob q) x i)) = ∑ x ∈ range (Bnp (Bob p)), ∑ i ∈ range (Bnp (Bob q)), sg (d * Bob p) * sg (d * Bob q) * (BC (Bob p) (Boa p) x * (BC (Bob q) (Boa q) i * YQ k (Bob p) (Bob q) x i)) -/ exact sum_congr rfl fun _ _ => sum_congr rfl fun _ _ => by ring
  --> h✝ : ¬(Numerics.Bot p = Numerics.Bot q ∧ Bob p / 2 = Bob q / 2)
  --> ⊢ ∑ x ∈ range (Bnp (Bob p)), BC (Bob p) (Boa p) x * ∑ x ∈ range (Bnp (Bob q)), BC (Bob q) (Boa q) x * 0 = sg (d * Bob p) * sg (d * Bob q) * 0
  · simp
def eta1 (k d : ℕ) : PP →₀ ℝ := ∑ x∈GX, Yl k x.1 x.2.2 • wedge 1 (zf d k x) 0 (zf d k x)
def eta (k e : ℕ) : PP →₀ ℝ := (2:ℝ) • (eta1 k 0+sg e • eta1 k 1)
lemma eta_good (k e) : eta k e∈Good := by
  have g d : eta1 k d∈Good := sum_mem fun x _ => Good.smul_mem _ (wedge_good one_lt_two (tzf _ _ _) two_pos (tzf _ _ _))
  exact Good.smul_mem _ (add_mem (g 0) (Good.smul_mem _ (g 1)))
lemma W1 (O : One.Facts) (k d : ℕ) {s t : ℕ} (h : t≤ s) {f g} (hf : Trial f) (hg : Trial g) : WW BB.K (eta1 k d) (wedge s f t g)=if s=1 ∧ t=0 then Gm k d f g else 0 := by
  simp only [eta1, map_sum, map_smul, LinearMap.sum_apply, LinearMap.smul_apply, smul_eq_mul, WW_wedge (ok O).bk _ _ _ _ (tzf _ _ _) (tzf _ _ _) hf hg, if_neg (show ¬(1=t ∧ 0=s) by omega), sub_zero, eq_comm (a := s), eq_comm (a := t)]
  --> ⊢ (∑ x ∈ GX, Yl k x.fst x.snd.2 * if 1 = s ∧ 0 = t then Q4 BB.K (zf d k x) f (zf d k x) g else 0) = if 1 = s ∧ 0 = t then Gm k d f g else 0
  split_ifs
  --> h✝ : 1 = s ∧ 0 = t  ⊢ ∑ x ∈ GX, Yl k x.fst x.snd.2 * Q4 BB.K (zf d k x) f (zf d k x) g = Gm k d f g
  · rfl
  --> h✝ : ¬(1 = s ∧ 0 = t)  ⊢ ∑ x ∈ GX, Yl k x.fst x.snd.2 * 0 = 0
  · simp
lemma Wgp (O : One.Facts) (H : Gem.Facts) (k e : ℕ) {s t p q : ℕ} (h : t≤ s) (hp : p<Bn) (hq : q<Bn) :
    WW BB.K (eta k e) (wedge s (BB.orb p) t (BB.orb q))=if s=1 ∧ t=0 then 2*(1+sg e*sg (Bob p)*sg (Bob q))*YP k p q else 0 := by
  simp only [eta, map_add, map_smul, LinearMap.add_apply, LinearMap.smul_apply, smul_eq_mul, W1 O k _ h (BB.trial_orb p) (BB.trial_orb q), GP O H k two_pos hp hq, GP O H k one_lt_two hp hq, zero_mul, one_mul, sg_zero]
  --> ⊢ 2 * ((if s = 1 ∧ t = 0 then YP k p q else 0) + sg e * if s = 1 ∧ t = 0 then sg (Bob p) * sg (Bob q) * YP k p q else 0) = …
  split_ifs <;> ring
lemma Wgg (O : One.Facts) (H : Gem.Facts) (k l : ℕ) {e f : ℕ} (he : e<2) (hf : f<2) : WW BB.K (eta k e) (eta l f)=if e=f then 8*(YG k l 0+sg e*YG k l 1) else 0 := by
  have w (d d2 e : ℕ) (he : e<2) (hs : sg d2=sg d*sg e) : WW BB.K (eta1 k d) (eta1 l d2)=YG k l e := by
    rw [← GG O H k l d d2 e he hs, eta1.eq_1 l, map_sum]
    --> ⊢ ∑ x ∈ GX, ((WW BB.K) (eta1 k d)) (Yl l x.fst x.snd.2 • wedge 1 (zf d2 l x) 0 (zf d2 l x)) = ∑ x ∈ GX, Yl l x.fst x.snd.2 * Gm k d (zf d2 l x) (zf d2 l x)
    exact sum_congr rfl fun x _ => by rw [map_smul, W1 O k d zero_le_one (tzf _ _ _) (tzf _ _ _), if_pos ⟨rfl,rfl⟩, smul_eq_mul]
  simp only [eta, map_add, map_smul, LinearMap.add_apply, LinearMap.smul_apply, smul_eq_mul, w 0 0 0 two_pos (by simp), w 1 1 0 two_pos (by simp), w 0 1 1 one_lt_two (by simp), w 1 0 1 one_lt_two (by simp)]
  --> ⊢ 2 * (2 * (YG k l 0 + sg e * YG k l 1) + sg f * (2 * (YG k l 1 + sg e * YG k l 0))) = …
  interval_cases e <;> interval_cases f <;> simp <;> ring
end Ge
end
end

-- Module Sdp
section
open Finset Real QM Numerics MeasureTheory
noncomputable section
set_option maxHeartbeats 400000
namespace Sd
open SpinOrbitals
lemma gram {ι : Type} (I : Finset ι) (x : ι → ℝ) (v : ι → Fock) : 0 ≤ ∑ i∈I, ∑ j∈I, x i*x j*inner ℝ (v i) (v j) := by
  have := real_inner_self_nonneg (x := ∑ i∈I, x i • v i)
  --> this : 0 ≤ inner ℝ (∑ i ∈ I, x i • v i) (∑ i ∈ I, x i • v i)
  rw [sum_inner] at this
  --> this : 0 ≤ ∑ i ∈ I, inner ℝ (x i • v i) (∑ i ∈ I, x i • v i)
  refine this.trans_eq (sum_congr rfl fun i _ => ?_)
  --> i : ι;  x✝ : i ∈ I
  --> ⊢ inner ℝ (x i • v i) (∑ i ∈ I, x i • v i) = ∑ j ∈ I, x i * x j * inner ℝ (v i) (v j)
  rw [inner_sum]; refine sum_congr rfl fun j _ => ?_
  --> j : ι;  x✝ : j ∈ I  ⊢ inner ℝ (x i • v i) (x j • v j) = x i * x j * inner ℝ (v i) (v j)
  rw [real_inner_smul_left, real_inner_smul_right]; /-> ⊢ x i * (x j * inner ℝ (v i) (v j)) = x i * x j * inner ℝ (v i) (v j) -/ ring
lemma sw3 {α β γ : Type} (A : Finset α) (B : Finset β) (C : Finset γ) (f : α → β → γ → ℝ) :
    ∑ a∈A, ∑ b∈B, ∑ c∈C, f a b c = ∑ b∈B, ∑ c∈C, ∑ a∈A, f a b c := by
  rw [sum_comm]; exact sum_congr rfl fun _ _ => sum_comm
lemma blk {ι : Type} (I : Finset ι) (c : ι → ℕ) (r : ℕ → ℕ) (L : ι → ℕ → ℝ) (v : ι → Fock) :
    0 ≤ ∑ i∈I, ∑ j∈I, (if 0<c i ∧ c i=c j then ∑ k∈range (r (c i)), L i k*L j k else 0)*inner ℝ (v i) (v j) := by
  have := sum_nonneg (s := (I.image c).sigma fun C => range (r C)) fun C _ => gram I (fun i => if 0<C.1 ∧ c i=C.1 then L i C.2 else 0) v
  --> this : 0 ≤ ∑ i ∈ (image c I).sigma fun C => range (r C), ∑ i_1 ∈ I, ∑ j ∈ I, ((if 0 < i.fst ∧ c i_1 = i.fst then L i_1 i.snd else 0) * if 0 < i.fst ∧ c j = i.fst then L j i.snd else 0) * inner ℝ (v i_1) (v j)
  rw [sw3] at this
  --> this : 0 ≤ ∑ b ∈ I, ∑ c_1 ∈ I, ∑ a ∈ …, ((if 0 < a.fst ∧ c b = a.fst then L b a.snd else 0) * if 0 < a.fst ∧ c c_1 = a.fst then L c_1 a.snd else 0) * inner ℝ (v b) (v c_1)
  refine this.trans_eq (sum_congr rfl fun i hi => sum_congr rfl fun j _ => ?_)
  --> i : ι;  hi : i ∈ I;  j : ι;  x✝ : j ∈ I
  --> ⊢ ∑ a ∈ (image c I).sigma fun C => range (r C), ((if 0 < a.fst ∧ c i = a.fst then L i a.snd else 0) * if 0 < a.fst ∧ c j = a.fst then L j a.snd else 0) * inner ℝ (v i) (v j) = …
  rw [← sum_mul, sum_sigma, sum_eq_single_of_mem (c i) (mem_image_of_mem c hi)]
  --> ⊢ (∑ s ∈ range (r (c i)), (if 0 < ⟨c i, s⟩.fst ∧ c i = ⟨c i, s⟩.fst then L i ⟨c i, s⟩.snd else 0) * if 0 < ⟨c i, s⟩.fst ∧ c j = ⟨c i, s⟩.fst then L j ⟨c i, s⟩.snd else 0) * inner ℝ (v i) (v j) = …
  · congr 1
    --> ⊢ … = if 0 < c i ∧ c i = c j then … else 0
    by_cases h : 0<c i
    --> h : 0 < c i
    · by_cases h2 : c i=c j
      --> h2 : c i = c j
      · simp [h, ← h2]
      --> h2 : ¬c i = c j
      · simp [h2, Ne.symm h2]
    --> h : ¬0 < c i
    · simp only [h, false_and, if_false, mul_zero, sum_const_zero]
  --> ⊢ ∀ b ∈ image c I, b ≠ c i → (∑ s ∈ range (r b), (if 0 < ⟨b, s⟩.fst ∧ c i = ⟨b, s⟩.fst then L i ⟨b, s⟩.snd else 0) * if 0 < ⟨b, s⟩.fst ∧ c j = ⟨b, s⟩.fst then L j ⟨b, s⟩.snd else 0) = 0
  · intro b _ hb; /-> b : ℕ;  a✝ : b ∈ image c I;  hb : b ≠ c i -/ simp [Ne.symm hb]
lemma sk {ι : Type} (I : Finset ι) (y : ℕ) (P Q : ι → ℕ) (v : ι → Fock) :
    0 ≤ ∑ i∈I, ∑ j∈I, SK y (P i) (Q i) (P j) (Q j)*inner ℝ (v i) (v j) := by
  have := blk (I ×ˢ range 2) (fun i => Sc y (P i.1) (Q i.1) i.2) Sr (fun i k => Sw y (P i.1) (Q i.1) i.2*SL (So y (P i.1) (Q i.1) i.2+k)) (fun i => v i.1)
  --> this : 0 ≤ ∑ i ∈ I ×ˢ range 2, ∑ j ∈ I ×ˢ range 2, (if 0 < Sc y (P i.1) (Q i.1) i.2 ∧ Sc y (P i.1) (Q i.1) i.2 = Sc y (P j.1) (Q j.1) j.2 then ∑ k ∈ range (Sr (Sc y (P i.1) (Q i.1) i.2)), Sw y (P i.1) (Q i.1) i.2 * SL (So y (P i.1) (Q i.1) i.2 + k) * (Sw y (P j.1) (Q j.1) j.2 * SL (So y (P j.1) (Q j.1) j.2 + k)) else 0) * inner ℝ (v i.1) (v j.1)
  simp only [sum_product] at this
  --> this : 0 ≤ ∑ x ∈ I, ∑ x_1 ∈ range 2, ∑ x_2 ∈ I, ∑ x_3 ∈ range 2, (if 0 < Sc y (P x) (Q x) x_1 ∧ Sc y (P x) (Q x) x_1 = Sc y (P x_2) (Q x_2) x_3 then ∑ x_4 ∈ range (Sr (Sc y (P x) (Q x) x_1)), Sw y (P x) (Q x) x_1 * SL (So y (P x) (Q x) x_1 + x_4) * (Sw y (P x_2) (Q x_2) x_3 * SL (So y (P x_2) (Q x_2) x_3 + x_4)) else 0) * inner ℝ (v x) (v x_2)
  refine this.trans_eq (sum_congr rfl fun i _ => ?_)
  --> i : ι;  x✝ : i ∈ I
  --> ⊢ ∑ x ∈ range 2, ∑ x_1 ∈ I, ∑ x_2 ∈ range 2, (if 0 < Sc y (P i) (Q i) x ∧ Sc y (P i) (Q i) x = Sc y (P x_1) (Q x_1) x_2 then ∑ x_3 ∈ range (Sr (Sc y (P i) (Q i) x)), Sw y (P i) (Q i) x * SL (So y (P i) (Q i) x + x_3) * (Sw y (P x_1) (Q x_1) x_2 * SL (So y (P x_1) (Q x_1) x_2 + x_3)) else 0) * inner ℝ (v i) (v x_1) = …
  rw [sum_comm]; refine sum_congr rfl fun j _ => ?_
  --> j : ι;  x✝ : j ∈ I
  --> ⊢ ∑ x ∈ range 2, ∑ x_1 ∈ range 2, (if 0 < Sc y (P i) (Q i) x ∧ Sc y (P i) (Q i) x = Sc y (P j) (Q j) x_1 then ∑ x_2 ∈ range (Sr (Sc y (P i) (Q i) x)), Sw y (P i) (Q i) x * SL (So y (P i) (Q i) x + x_2) * (Sw y (P j) (Q j) x_1 * SL (So y (P j) (Q j) x_1 + x_2)) else 0) * inner ℝ (v i) (v j) = …
  simp only [SK, sum_mul]
  --> ⊢ … = ∑ x ∈ range 2, ∑ i_1 ∈ range 2, (if 0 < Sc y (P i) (Q i) x ∧ Sc y (P i) (Q i) x = Sc y (P j) (Q j) i_1 then Sw y (P i) (Q i) x * Sw y (P j) (Q j) i_1 * ∑ k ∈ range (Sr (Sc y (P i) (Q i) x)), SL (So y (P i) (Q i) x + k) * SL (So y (P j) (Q j) i_1 + k) else 0) * inner ℝ (v i) (v j)
  refine sum_congr rfl fun e _ => sum_congr rfl fun f _ => ?_
  --> e : ℕ;  x✝¹ : e ∈ range 2;  f : ℕ;  x✝ : f ∈ range 2  ⊢ (long)
  congr 1; split_ifs
  --> h✝ : 0 < Sc y (P i) (Q i) e ∧ Sc y (P i) (Q i) e = Sc y (P j) (Q j) f
  --> ⊢ ∑ x ∈ range (Sr (Sc y (P i) (Q i) e)), Sw y (P i) (Q i) e * SL (So y (P i) (Q i) e + x) * (Sw y (P j) (Q j) f * SL (So y (P j) (Q j) f + x)) = Sw y (P i) (Q i) e * Sw y (P j) (Q j) f * ∑ k ∈ range (Sr (Sc y (P i) (Q i) e)), SL (So y (P i) (Q i) e + k) * SL (So y (P j) (Q j) f + k)
  · rw [mul_sum]; /-> ⊢ … = ∑ i_1 ∈ range (Sr (Sc y (P i) (Q i) e)), … * (SL (So y (P i) (Q i) e + i_1) * SL (So y (P j) (Q j) f + i_1)) -/ exact sum_congr rfl fun k _ => by ring
  --> h✝ : ¬(0 < Sc y (P i) (Q i) e ∧ Sc y (P i) (Q i) e = Sc y (P j) (Q j) f)  ⊢ 0 = 0
  · simp
variable {σ cnt : ℕ → ℕ} (m : SpinOrbitals σ cnt) (n : ℕ)
def ev (e : ℝ) (h : ℕ → ℕ → ℝ) (X : ℕ → ℕ → ℕ → ℕ → ℝ) : ℝ := e+∑ p∈range n, ∑ q∈range n, h p q*m.γ p q+
  ∑ p∈range n, ∑ q∈range n, ∑ r∈range n, ∑ s∈range n, X p q r s*m.Γ p q r s
lemma ev_add {m : SpinOrbitals σ cnt} {n e h X e' h' X'} (a : 0 ≤ ev m n e h X) (b : 0 ≤ ev m n e' h' X') :
    0 ≤ ev m n (e+e') (fun p q => h p q+h' p q) (fun p q r s => X p q r s+X' p q r s) := by
  simp only [ev, add_mul, sum_add_distrib] at *; linarith
lemma sd {n p : ℕ} (hp : p∈range n) (f : ℕ → ℝ) : ∑ q∈range n, δ p q*f q = f p := by
  simp only [δ, ite_mul, one_mul, zero_mul, sum_ite_eq, hp, if_true]
lemma pG (z : ℕ) : 0 ≤ ev m n (SK 0 z 0 z 0) (fun p q => ∑ x∈range n, SK 0 p x q x+SK 0 p q z 0+SK 0 z 0 p q) (fun p q r s => -SK 0 p s r q) := by
  have := sk (insertNone (range n ×ˢ range n)) 0 (fun i => i.elim z (·.1)) (fun i => i.elim 0 (·.2)) (fun i => i.elim m.Ψ fun i => m.c i.2 (m.a i.1 m.Ψ))
  --> this : 0 ≤ ∑ i ∈ insertNone (range n ×ˢ range n), ∑ j ∈ insertNone (range n ×ˢ range n), SK 0 (i.elim z fun x => x.1) (i.elim 0 fun x => x.2) (j.elim z fun x => x.1) (j.elim 0 fun x => x.2) * inner ℝ (i.elim m.Ψ fun i => (m.c i.2) ((m.a i.1) m.Ψ)) (j.elim m.Ψ fun i => (m.c i.2) ((m.a i.1) m.Ψ))
  have e1 p q : inner ℝ (m.c q (m.a p m.Ψ)) m.Ψ = m.γ p q := m.adjoint _ _ _
  have e2 p q : inner ℝ m.Ψ (m.c q (m.a p m.Ψ)) = m.γ p q := by rw [real_inner_comm, e1]
  simp only [sum_insertNone, Option.elim, sum_product, m.normal, e1, e2, m.G, mul_sub, sum_add_distrib, sum_sub_distrib] at this
  --> this : 0 ≤ SK 0 z 0 z 0 * 1 + ∑ x ∈ range n, ∑ x_1 ∈ range n, SK 0 x x_1 z 0 * m.γ x x_1 + (∑ x ∈ range n, ∑ x_1 ∈ range n, SK 0 z 0 x x_1 * m.γ x x_1 + (∑ x ∈ range n, ∑ x_1 ∈ range n, ∑ x_2 ∈ range n, ∑ x_3 ∈ range n, SK 0 x x_1 x_2 x_3 * (δ x_1 x_3 * m.γ x x_2) - ∑ x ∈ range n, ∑ x_1 ∈ range n, ∑ x_2 ∈ range n, ∑ x_3 ∈ range n, SK 0 x x_1 x_2 x_3 * m.Γ x x_3 x_2 x_1))
  have a : ∑ p∈range n, ∑ q∈range n, ∑ r∈range n, ∑ s∈range n, SK 0 p q r s*(δ q s*m.γ p r) = ∑ p∈range n, ∑ q∈range n, (∑ x∈range n, SK 0 p x q x)*m.γ p q := by
    refine sum_congr rfl fun p _ => ?_
    --> p : ℕ;  x✝ : p ∈ range n
    --> ⊢ ∑ q ∈ range n, ∑ r ∈ range n, ∑ s ∈ range n, SK 0 p q r s * (δ q s * m.γ p r) = ∑ q ∈ range n, (∑ x ∈ range n, SK 0 p x q x) * m.γ p q
    rw [sum_comm]; refine sum_congr rfl fun r _ => ?_
    --> r : ℕ;  x✝ : r ∈ range n
    --> ⊢ ∑ x ∈ range n, ∑ s ∈ range n, SK 0 p x r s * (δ x s * m.γ p r) = (∑ x ∈ range n, SK 0 p x r x) * m.γ p r
    rw [sum_mul]; refine sum_congr rfl fun q hq => ?_
    --> q : ℕ;  hq : q ∈ range n  ⊢ ∑ s ∈ range n, SK 0 p q r s * (δ q s * m.γ p r) = SK 0 p q r q * m.γ p r
    simp only [mul_left_comm _ (δ _ _)]; /-> ⊢ ∑ x ∈ range n, δ q x * (SK 0 p q r x * m.γ p r) = SK 0 p q r q * m.γ p r -/ rw [sd hq]
  have b : ∑ p∈range n, ∑ q∈range n, ∑ r∈range n, ∑ s∈range n, SK 0 p q r s*m.Γ p s r q = ∑ p∈range n, ∑ q∈range n, ∑ r∈range n, ∑ s∈range n, SK 0 p s r q*m.Γ p q r s := by
    refine sum_congr rfl fun p _ => ?_
    --> p : ℕ;  x✝ : p ∈ range n
    --> ⊢ ∑ q ∈ range n, ∑ r ∈ range n, ∑ s ∈ range n, SK 0 p q r s * m.Γ p s r q = ∑ q ∈ range n, ∑ r ∈ range n, ∑ s ∈ range n, SK 0 p s r q * m.Γ p q r s
    rw [sw3, sum_comm]
  simp only [ev, add_mul, neg_mul, sum_add_distrib, sum_neg_distrib]; /-> ⊢ 0 ≤ SK 0 z 0 z 0 + (∑ x ∈ range n, ∑ x_1 ∈ range n, (∑ x_2 ∈ range n, SK 0 x x_2 x_1 x_2) * m.γ x x_1 + ∑ x ∈ range n, ∑ x_1 ∈ range n, SK 0 x x_1 z 0 * m.γ x x_1 + ∑ x ∈ range n, ∑ x_1 ∈ range n, SK 0 z 0 x x_1 * m.γ x x_1) + -∑ x ∈ range n, ∑ x_1 ∈ range n, ∑ x_2 ∈ range n, ∑ x_3 ∈ range n, SK 0 x x_3 x_2 x_1 * m.Γ x x_1 x_2 x_3 -/ linarith
lemma pQ : 0 ≤ ev m n (∑ p∈range n, ∑ q∈range n, (SK 1 p q p q-SK 1 p q q p))
    (fun p q => ∑ x∈range n, (SK 1 x q p x+SK 1 q x x p-SK 1 x q x p-SK 1 q x p x)) (SK 1) := by
  have := sk (range n ×ˢ range n) 1 (·.1) (·.2) (fun i => m.c i.1 (m.c i.2 m.Ψ))
  --> this : 0 ≤ ∑ i ∈ range n ×ˢ range n, ∑ j ∈ range n ×ˢ range n, SK 1 i.1 i.2 j.1 j.2 * inner ℝ ((m.c i.1) ((m.c i.2) m.Ψ)) ((m.c j.1) ((m.c j.2) m.Ψ))
  simp only [sum_product, m.Q] at this
  --> this : 0 ≤ ∑ x ∈ range n, ∑ x_1 ∈ range n, ∑ x_2 ∈ range n, ∑ x_3 ∈ range n, SK 1 x x_1 x_2 x_3 * (δ x x_2 * δ x_1 x_3 - δ x x_3 * δ x_1 x_2 - δ x x_2 * m.γ x_3 x_1 - δ x_1 x_3 * m.γ x_2 x + δ x x_3 * m.γ x_2 x_1 + δ x_1 x_2 * m.γ x_3 x + m.Γ x_2 x_3 x x_1)
  have a : ∀ p∈range n, ∀ q∈range n, ∑ r∈range n, ∑ s∈range n, SK 1 p q r s*(δ p r * δ q s - δ p s * δ q r -
      δ p r * m.γ s q - δ q s * m.γ r p + δ p s * m.γ r q + δ q r * m.γ s p + m.Γ r s p q) = SK 1 p q p q-SK 1 p q q p-∑ s∈range n, SK 1 p q p s*m.γ s q
      -∑ r∈range n, SK 1 p q r q*m.γ r p+∑ r∈range n, SK 1 p q r p*m.γ r q+∑ s∈range n, SK 1 p q q s*m.γ s p+∑ r∈range n, ∑ s∈range n, SK 1 p q r s*m.Γ p q r s := by
    intro p hp q hq
    --> p : ℕ;  hp : p ∈ range n;  q : ℕ;  hq : q ∈ range n
    have g r s : m.Γ r s p q=m.Γ p q r s := real_inner_comm _ _
    simp only [g, mul_add, mul_sub, sum_add_distrib, sum_sub_distrib, mul_left_comm (SK _ _ _ _ _) (δ _ _), ← mul_sum, sd hp, sd hq]
    --> ⊢ ∑ i ∈ range n, SK 1 p q p i * δ q i - ∑ x ∈ range n, SK 1 p q x p * δ q x - ∑ i ∈ range n, SK 1 p q p i * m.γ i q - ∑ x ∈ range n, SK 1 p q x q * m.γ x p + ∑ x ∈ range n, SK 1 p q x p * m.γ x q + ∑ i ∈ range n, SK 1 p q q i * m.γ i p + ∑ x ∈ range n, ∑ x_1 ∈ range n, SK 1 p q x x_1 * m.Γ p q x x_1 = … + ∑ x ∈ range n, ∑ x_1 ∈ range n, SK 1 p q x x_1 * m.Γ p q x x_1
    simp only [mul_comm (SK _ _ _ _ _) (δ _ _), sd hq]
  rw [sum_congr rfl fun p hp => sum_congr rfl (a p hp)] at this
  --> this : 0 ≤ ∑ p ∈ range n, ∑ x ∈ range n, (SK 1 p x p x - SK 1 p x x p - ∑ s ∈ range n, SK 1 p x p s * m.γ s x - ∑ r ∈ range n, SK 1 p x r x * m.γ r p + ∑ r ∈ range n, SK 1 p x r p * m.γ r x + ∑ s ∈ range n, SK 1 p x x s * m.γ s p + ∑ r ∈ range n, ∑ s ∈ range n, SK 1 p x r s * m.Γ p x r s)
  simp only [ev, sum_mul, add_mul, sub_mul, sum_add_distrib, sum_sub_distrib] at this ⊢
  have b (f : ℕ → ℕ → ℕ → ℝ) : ∑ a∈range n, ∑ b∈range n, ∑ c∈range n, f a b c=∑ c∈range n, ∑ b∈range n, ∑ a∈range n, f a b c := by rw [sw3, sum_comm]
  linarith [b fun p q s => SK 1 p q p s*m.γ s q, b fun p q s => SK 1 p q s p*m.γ s q, sw3 (range n) (range n) (range n) fun r p q => SK 1 p q r q*m.γ r p, sw3 (range n) (range n) (range n) fun r p q => SK 1 p q q r*m.γ r p]
include m in
lemma sk_tr (y : ℕ) {A : ℕ → ℕ → ℝ} (hA : psd n A) : 0 ≤ ∑ p∈range n, ∑ q∈range n, A p q*SK y p 0 q 0 := by
  refine psd_trace (B := fun p q => SK y p 0 q 0) hA (fun x => ?_) ?_
  · refine (sk (range n) y id (fun _ => 0) fun i => x i • m.Ψ).trans_eq (sum_congr rfl fun i _ => sum_congr rfl fun j _ => ?_)
    --> i : ℕ;  x✝¹ : i ∈ range n;  j : ℕ;  x✝ : j ∈ range n
    --> ⊢ SK y (id i) 0 (id j) 0 * inner ℝ (x i • m.Ψ) (x j • m.Ψ) = x i * (fun p q => SK y p 0 q 0) i j * x j
    simp only [real_inner_smul_left, real_inner_smul_right, m.normal, id]; /-> ⊢ SK y i 0 j 0 * (x j * (x i * 1)) = x i * SK y i 0 j 0 * x j -/ ring
  --> ⊢ ∀ i < n, ∀ j < n, SK y i 0 j 0 = SK y j 0 i 0
  · intro p _ q _
    --> p : ℕ;  a✝¹ : p < n;  q : ℕ;  a✝ : q < n  ⊢ SK y p 0 q 0 = SK y q 0 p 0
    simp only [SK]; rw [sum_comm]
    --> ⊢ (∑ y_1 ∈ range 2, ∑ x ∈ range 2, if 0 < Sc y p 0 x ∧ Sc y p 0 x = Sc y q 0 y_1 then Sw y p 0 x * Sw y q 0 y_1 * ∑ k ∈ range (Sr (Sc y p 0 x)), SL (So y p 0 x + k) * SL (So y q 0 y_1 + k) else 0) = ∑ e ∈ range 2, ∑ f ∈ range 2, if 0 < Sc y q 0 e ∧ Sc y q 0 e = Sc y p 0 f then Sw y q 0 e * Sw y p 0 f * ∑ k ∈ range (Sr (Sc y q 0 e)), SL (So y q 0 e + k) * SL (So y p 0 f + k) else 0
    refine sum_congr rfl fun e _ => sum_congr rfl fun f _ => ?_
    --> e : ℕ;  x✝¹ : e ∈ range 2;  f : ℕ;  x✝ : f ∈ range 2
    --> ⊢ (if 0 < Sc y p 0 f ∧ Sc y p 0 f = Sc y q 0 e then Sw y p 0 f * Sw y q 0 e * ∑ k ∈ range (Sr (Sc y p 0 f)), SL (So y p 0 f + k) * SL (So y q 0 e + k) else 0) = …
    by_cases h : Sc y p 0 f=Sc y q 0 e
    --> h : Sc y p 0 f = Sc y q 0 e
    · simp only [h, mul_comm]
    --> h : ¬Sc y p 0 f = Sc y q 0 e
    · simp [h, Ne.symm h]
lemma sf (s : ℕ) (f : ℕ → ℝ) : ∑ r∈(range n).filter (σ ·=s), f r = ∑ r∈range n, δ (σ r) s*f r := by
  simp [sum_filter, δ]
lemma eX (s : ℕ) (Z : ℕ → ℕ → ℝ) : ∑ p∈range n, ∑ q∈range n, ∑ r∈range n, ∑ t∈range n, δ q t*(δ (σ q) s*Z p r)*m.Γ p q r t =
    ∑ p∈range n, ∑ q∈range n, (∑ r∈range n, δ (σ r) s*m.Γ p r q r)*Z p q := by
  refine sum_congr rfl fun p _ => ?_
  --> p : ℕ;  x✝ : p ∈ range n
  --> ⊢ ∑ q ∈ range n, ∑ r ∈ range n, ∑ t ∈ range n, δ q t * (δ (σ q) s * Z p r) * m.Γ p q r t = ∑ q ∈ range n, (∑ r ∈ range n, δ (σ r) s * m.Γ p r q r) * Z p q
  rw [sum_comm]; refine sum_congr rfl fun q _ => ?_
  --> q : ℕ;  x✝ : q ∈ range n
  --> ⊢ ∑ x ∈ range n, ∑ t ∈ range n, δ x t * (δ (σ x) s * Z p q) * m.Γ p x q t = …
  rw [sum_mul]; refine sum_congr rfl fun r hr => ?_
  --> r : ℕ;  hr : r ∈ range n
  --> ⊢ ∑ t ∈ range n, δ r t * (δ (σ r) s * Z p q) * m.Γ p r q t = δ (σ r) s * m.Γ p r q r * Z p q
  simp only [mul_assoc, sd hr]; /-> ⊢ δ (σ r) s * (Z p q * m.Γ p r q r) = δ (σ r) s * (m.Γ p r q r * Z p q) -/ ring
lemma pA (y s : ℕ) : 0 ≤ ev m n 0 (fun p q => (cnt s-δ (σ q) s)*SK y p 0 q 0) (fun p q r t => δ q t*(δ (σ q) s*SK y p 0 r 0)*(-1)) := by
  have := sk_tr m n y (m.psd_contraction s (I := (range n).filter (σ ·=s)) (by simp) n id)
  --> this : 0 ≤ ∑ p ∈ range n, ∑ q ∈ range n, ((↑(cnt s) - δ (σ (id q)) s) * m.γ (id p) (id q) - ∑ r ∈ range n with σ r = s, m.Γ (id p) r (id q) r) * SK y p 0 q 0
  simp only [id, sf] at this
  --> this : 0 ≤ ∑ x ∈ range n, ∑ x_1 ∈ range n, ((↑(cnt s) - δ (σ x_1) s) * m.γ x x_1 - ∑ r ∈ range n, δ (σ r) s * m.Γ x r x_1 r) * SK y x 0 x_1 0
  simp only [ev, mul_neg, mul_one, neg_mul, sum_neg_distrib, eX m n s fun p q => SK y p 0 q 0]
  --> ⊢ 0 ≤ 0 + ∑ x ∈ range n, ∑ x_1 ∈ range n, (↑(cnt s) - δ (σ x_1) s) * SK y x 0 x_1 0 * m.γ x x_1 + -∑ p ∈ range n, ∑ q ∈ range n, (∑ r ∈ range n, δ (σ r) s * m.Γ p r q r) * SK y p 0 q 0
  refine this.trans_eq ?_
  --> ⊢ ∑ x ∈ range n, ∑ x_1 ∈ range n, ((↑(cnt s) - δ (σ x_1) s) * m.γ x x_1 - ∑ r ∈ range n, δ (σ r) s * m.Γ x r x_1 r) * SK y x 0 x_1 0 = …
  rw [zero_add, ← sub_eq_add_neg]; simp only [← sum_sub_distrib]
  --> ⊢ … = ∑ x ∈ range n, ∑ x_1 ∈ range n, (… - (∑ r ∈ range n, δ (σ r) s * m.Γ x r x_1 r) * SK y x 0 x_1 0)
  exact sum_congr rfl fun p _ => sum_congr rfl fun q _ => by ring
lemma pC (y s : ℕ) {t : ℝ} (ht : 0≤t) : 0 ≤ ev m n (cnt s*(t+∑ x∈range n, SK y x 0 x 0))
    (fun p q => -((cnt s-δ (σ p) s)*SK y p 0 q 0)-δ p q*(δ (σ p) s*(t+∑ x∈range n, SK y x 0 x 0))) (fun p q r t => δ q t*(δ (σ q) s*SK y p 0 r 0)) := by
  have tr := m.trace_le s (I := (range n).filter (σ ·=s)) (by simp)
  --> tr : ∑ r ∈ range n with σ r = s, m.γ r r ≤ ↑(cnt s)
  rw [sf] at tr
  --> tr : ∑ r ∈ range n, δ (σ r) s * m.γ r r ≤ ↑(cnt s)
  have ps : psd n fun p q => δ p q*(cnt s-∑ r∈range n, δ (σ r) s*m.γ r r)-(cnt s-δ (σ p) s)*m.γ p q+∑ r∈range n, δ (σ r) s*m.Γ p r q r := by
    refine psd_congr (m.psd_outside s (I := (range n).filter (σ ·=s)) (by simp) n fun p => m.c p m.Ψ) fun p hp q hq => ?_
    --> p : ℕ;  hp : p < n;  q : ℕ;  hq : q < n
    --> ⊢ inner ℝ ((m.c p) m.Ψ) ((m.total s) ((m.c q) m.Ψ)) - ∑ r ∈ range n with σ r = s, inner ℝ ((m.a r) ((m.c p) m.Ψ)) ((m.a r) ((m.c q) m.Ψ)) = …
    have e1 p q : inner ℝ (m.c q (m.a p m.Ψ)) m.Ψ = m.γ p q := m.adjoint _ _ _
    have e2 p q : inner ℝ m.Ψ (m.c q (m.a p m.Ψ)) = m.γ p q := by rw [real_inner_comm, e1]
    have e3 p q : inner ℝ (m.a p m.Ψ) (m.a q m.Ψ) = m.γ p q := rfl
    have e4 r : inner ℝ (m.a q (m.a r m.Ψ)) (m.a p (m.a r m.Ψ)) = m.Γ p r q r := by
      rw [m.aa q r, m.aa p r, inner_neg_neg, real_inner_comm]; /-> ⊢ inner ℝ ((m.a r) ((m.a p) m.Ψ)) ((m.a r) ((m.a q) m.Ψ)) = m.Γ p r q r -/ rfl
    have e5 r : δ (σ r) s*inner ℝ (m.a r (m.c p m.Ψ)) (m.a r (m.c q m.Ψ)) = δ p r*(δ (σ r) s*(δ r q-m.γ r q))-δ q r*(δ (σ r) s*m.γ r p)+δ p q*(δ (σ r) s*m.γ r r)-δ (σ r) s*m.Γ p r q r := by
      simp only [m.ac, inner_sub_left, inner_sub_right, real_inner_smul_left, real_inner_smul_right, m.inner_c, e1, e2, e3, e4, m.normal]
      --> ⊢ δ (σ r) s * (δ r q * (δ r p * 1) - δ r q * m.γ r p - (δ r p * m.γ r q - (δ p q * m.γ r r - m.Γ p r q r))) = …
      rw [δ_comm p r, δ_comm q r]; /-> ⊢ … = δ r p * (δ (σ r) s * (δ r q - m.γ r q)) - δ r q * (δ (σ r) s * m.γ r p) + δ p q * (δ (σ r) s * m.γ r r) - δ (σ r) s * m.Γ p r q r -/ ring
    have e6 : m.γ q p=m.γ p q := real_inner_comm _ _
    simp only [sf, e5, sum_add_distrib, sum_sub_distrib, sd (mem_range.2 hp), sd (mem_range.2 hq), ← mul_sum, m.total_c, m.total_Ψ, map_smul, inner_add_right, real_inner_smul_right, m.inner_c, m.normal, e3, e6]
    --> ⊢ ↑(cnt s) * (δ p q * 1 - m.γ p q) + δ (σ q) s * (δ p q * 1 - m.γ p q) - (δ (σ p) s * (δ p q - m.γ p q) - δ (σ q) s * m.γ p q + δ p q * ∑ i ∈ range n, δ (σ i) s * m.γ i i - ∑ x ∈ range n, δ (σ x) s * m.Γ p x q x) = δ p q * (↑(cnt s) - ∑ i ∈ range n, δ (σ i) s * m.γ i i) - (↑(cnt s) - δ (σ p) s) * m.γ p q + ∑ x ∈ range n, δ (σ x) s * m.Γ p x q x
    by_cases h : p=q
    --> h : p = q
    · subst h; ring
    --> h : ¬p = q
    · rw [show δ p q=0 from if_neg h]; /-> ⊢ ↑(cnt s) * (0 * 1 - m.γ p q) + δ (σ q) s * (0 * 1 - m.γ p q) - (δ (σ p) s * (0 - m.γ p q) - δ (σ q) s * m.γ p q + 0 * ∑ i ∈ range n, δ (σ i) s * m.γ i i - …) = 0 * … - (↑(cnt s) - δ (σ p) s) * m.γ p q + … -/ ring
  have := sk_tr m n y ps
  --> this : 0 ≤ ∑ p ∈ range n, ∑ q ∈ range n, (δ p q * (↑(cnt s) - ∑ r ∈ range n, δ (σ r) s * m.γ r r) - (↑(cnt s) - δ (σ p) s) * m.γ p q + ∑ r ∈ range n, δ (σ r) s * m.Γ p r q r) * SK y p 0 q 0
  generalize hT : ∑ r∈range n, δ (σ r) s*m.γ r r = T at *
  --> T : ℝ;  hT : ∑ r ∈ range n, δ (σ r) s * m.γ r r = T;  tr : T ≤ ↑(cnt s)
  --> ps : psd n fun p q => δ p q * (↑(cnt s) - T) - (↑(cnt s) - δ (σ p) s) * m.γ p q + …
  --> this : 0 ≤ ∑ p ∈ range n, ∑ q ∈ range n, (δ p q * (↑(cnt s) - T) - (↑(cnt s) - δ (σ p) s) * m.γ p q + …) * SK y p 0 q 0
  have a : ∑ p∈range n, ∑ q∈range n, δ p q*(cnt s-T)*SK y p 0 q 0=(cnt s-T)*∑ x∈range n, SK y x 0 x 0 := by
    rw [mul_sum]; /-> ⊢ … = ∑ i ∈ range n, (↑(cnt s) - T) * SK y i 0 i 0 -/ exact sum_congr rfl fun p hp => by simp only [mul_assoc, sd hp]
  generalize ∑ x∈range n, SK y x 0 x 0 = S at *
  --> S : ℝ;  a : ∑ p ∈ range n, ∑ q ∈ range n, δ p q * (↑(cnt s) - T) * SK y p 0 q 0 = (↑(cnt s) - T) * S
  --> ⊢ 0 ≤ ev m n (↑(cnt s) * (t + S)) (fun p q => … - δ p q * (δ (σ p) s * (t + S))) …
  have b : ∑ p∈range n, ∑ q∈range n, δ p q*(δ (σ p) s*(t+S))*m.γ p q=(t+S)*T := by
    rw [← hT, mul_sum]; /-> ⊢ … = ∑ i ∈ range n, (t + S) * (δ (σ i) s * m.γ i i) -/ exact sum_congr rfl fun p hp => by simp only [mul_assoc, sd hp]; /-> p : ℕ;  hp : p ∈ range n  ⊢ δ (σ p) s * ((t + S) * m.γ p p) = (t + S) * (δ (σ p) s * m.γ p p) -/ ring
  have c : ∑ p∈range n, ∑ q∈range n, (cnt s-δ (σ p) s)*SK y p 0 q 0*m.γ p q = ∑ p∈range n, ∑ q∈range n, (cnt s-δ (σ p) s)*m.γ p q*SK y p 0 q 0 :=
    sum_congr rfl fun p _ => sum_congr rfl fun q _ => by ring
  simp only [add_mul _ _ (SK _ _ _ _ _), sub_mul _ _ (SK _ _ _ _ _), sum_add_distrib, sum_sub_distrib, a] at this
  --> this : 0 ≤ (↑(cnt s) - T) * S - ∑ x ∈ range n, ∑ x_1 ∈ range n, (↑(cnt s) - δ (σ x) s) * m.γ x x_1 * SK y x 0 x_1 0 + ∑ x ∈ range n, ∑ x_1 ∈ range n, (∑ r ∈ range n, δ (σ r) s * m.Γ x r x_1 r) * SK y x 0 x_1 0
  simp only [ev, eX m n s fun p q => SK y p 0 q 0, sub_mul (-_) _ (m.γ _ _), neg_mul, sum_sub_distrib, sum_neg_distrib, b, c]
  --> ⊢ 0 ≤ ↑(cnt s) * (t + S) + (-∑ p ∈ range n, ∑ q ∈ range n, (↑(cnt s) - δ (σ p) s) * m.γ p q * SK y p 0 q 0 - (t + S) * T) + ∑ p ∈ range n, ∑ q ∈ range n, (∑ r ∈ range n, δ (σ r) s * m.Γ p r q r) * SK y p 0 q 0
  nlinarith [mul_nonneg ht (sub_nonneg.2 tr)]
theorem sos (m : SpinOrbitals (·/SN) (spinCount 10 6)) : 0 ≤ ev m (2*SN) Se Sh Sx := by
  have := ev_add (ev_add (pG m (2*SN) (2*SN)) (pQ m _)) (ev_add (ev_add (pA m _ 2 0) (pA m _ 3 1)) (ev_add (pC m _ 4 0 (abs_nonneg (St 0))) (pC m _ 5 1 (abs_nonneg (St 1)))))
  refine this.trans_eq ?_
  have d p q : Sdl p q=δ p q := by simp [Sdl, δ]
  have c0 : (spinCount 10 6 0:ℝ)=Sns 0 := by simp [spinCount, Sns]
  have c1 : (spinCount 10 6 1:ℝ)=Sns 1 := by simp [spinCount, Sns]
  unfold ev
  refine congr (congrArg _ (congr (congrArg _ ?_) ?_)) ?_
  --> ⊢ SK 0 (2 * SN) 0 (2 * SN) 0 + ∑ p ∈ range (2 * SN), ∑ q ∈ range (2 * SN), (SK 1 p q p q - SK 1 p q q p) + (0 + 0 + (↑(spinCount 10 6 0) * (|St 0| + ∑ x ∈ range (2 * SN), SK 4 x 0 x 0) + ↑(spinCount 10 6 1) * (|St 1| + ∑ x ∈ range (2 * SN), SK 5 x 0 x 0))) = Se
  · simp only [Se, Str, sum_range_succ _ 1, sum_range_one, c0, c1]; /-> ⊢ … + (0 + 0 + (Sns 0 * … + Sns 1 * …)) = SK 0 (2 * SN) 0 (2 * SN) 0 + ∑ p ∈ range (2 * SN), ∑ q ∈ range (2 * SN), (SK 1 p q p q - SK 1 p q q p) + (Sns 0 * (|St 0| + ∑ x ∈ range (2 * SN), SK (4 + 0) x 0 x 0) + Sns 1 * (|St 1| + ∑ x ∈ range (2 * SN), SK (4 + 1) x 0 x 0)) -/ ring
  · refine sum_congr rfl fun p _ => sum_congr rfl fun q _ => ?_
    --> p : ℕ;  x✝¹ : p ∈ range (2 * SN);  q : ℕ;  x✝ : q ∈ range (2 * SN)  ⊢ (long)
    congr 1
    simp only [Sh, Str, sum_range_succ _ 1, sum_range_one, c0, c1, d]
    rw [δ.eq_1 p q]; split_ifs <;> push_cast <;> ring
  · refine sum_congr rfl fun p _ => sum_congr rfl fun q hq => sum_congr rfl fun r _ => sum_congr rfl fun s _ => ?_
    --> p : ℕ;  x✝² : p ∈ range (2 * SN);  q : ℕ;  hq : q ∈ range (2 * SN);  r : ℕ;  x✝¹ : r ∈ range (2 * SN)
    --> s : ℕ;  x✝ : s ∈ range (2 * SN)
    --> ⊢ (fun p q r s => -SK 0 p s r q + SK 1 p q r s + (δ q s * (δ (q / SN) 0 * SK 2 p 0 r 0) * -1 + δ q s * (δ (q / SN) 1 * SK 3 p 0 r 0) * -1 + (δ q s * (δ (q / SN) 0 * SK 4 p 0 r 0) + δ q s * (δ (q / SN) 1 * SK 5 p 0 r 0)))) p q r s * m.Γ p q r s = Sx p q r s * m.Γ p q r s
    congr 1
    --> ⊢ … = Sx p q r s
    have : q/SN<2 := Nat.div_lt_of_lt_mul (by rw [mul_comm]; /-> ⊢ q < 2 * SN -/ exact mem_range.1 hq)
    simp only [Sx]; generalize q/SN=z at *
    --> z : ℕ;  this : z < 2
    --> ⊢ -SK 0 p s r q + SK 1 p q r s + (δ q s * (δ z 0 * SK 2 p 0 r 0) * -1 + δ q s * (δ z 1 * SK 3 p 0 r 0) * -1 + (δ q s * (δ z 0 * SK 4 p 0 r 0) + δ q s * (δ z 1 * SK 5 p 0 r 0))) = SK 1 p q r s - SK 0 p s r q + if q = s then SK (4 + z) p 0 r 0 - SK (2 + z) p 0 r 0 else 0
    by_cases h : q=s <;> interval_cases z <;> simp [δ, h] <;> ring
end Sd
end
end

-- Module Two
def Two.Facts : Prop :=
  ((Numerics.«SN») = (Numerics.«Bn»)) ∧
  (∀ «s» : ℕ, «s» < (16 : ℕ) → (∀ «t» : ℕ, «t» < (Numerics.«nt» «s») → (∀ «a» : ℕ, «a» < (Numerics.«nP» «s») → (((Numerics.«Tor» «s» «t» «a») < (Numerics.«Bn»)) ∧ (((Numerics.«Bot» (Numerics.«Tor» «s» «t» «a»)) = «t») ∧ … (the rest restates the numerics in Lean)
section
open Finset Real QM Numerics MeasureTheory
noncomputable section
set_option maxHeartbeats 400000
namespace Tw
open Bz Ge Fock
variable {ψ : Config 10 → ℝ} {w : Config 2 → ℝ}
lemma beri : Beri=BB.eri := by
  have z : BZ=BB.Z := rfl
  have r : BR=BB.R := rfl
  have t4 : BT4=BB.memo 4 BB.F4 := rfl
  have t3 : BT3=BB.step 3 BT4 := rfl
  have t2 : BT2=BB.step 2 BT3 := rfl
  have t1 : BT1=BB.step 1 BT2 := rfl
  have t0 : BT0=BB.step 0 BT1 := rfl
  have t : BT0=BB.T0 := by rw [t0, t1, t2, t3, t4]; /-> ⊢ BB.step 0 (BB.step 1 (BB.step 2 (BB.step 3 (BB.memo 4 BB.F4)))) = BB.T0 -/ rfl
  unfold Beri Beri2 Beri1 Beri0; rw [t]; rfl
lemma osum (O : One.Facts) (T : Two.Facts) {s t : ℕ} (hs : s<16) (ht : t<nt s) (f : ℕ → (Space → ℝ) → ℝ) :
    ∑ a∈range (nP s), f a (BB.rad t s a)=∑ p∈range Bn, if Numerics.Bot p=t ∧ Bob p=s then f (Boa p) (BB.orb p) else 0 := by
  rw [← sum_filter]; symm
  --> ⊢ ∑ a ∈ range Bn with Numerics.Bot a = t ∧ Bob a = s, f (Boa a) (BB.orb a) = …
  refine sum_bij (fun p _ => Boa p) ?_ ?_ ?_ ?_ <;> simp only [mem_filter, mem_range]
  --> ⊢ ∀ (a : ℕ), a < Bn ∧ Numerics.Bot a = t ∧ Bob a = s → Boa a < nP s
  · rintro p ⟨hp,-,rfl⟩; /-> p : ℕ;  hp : p < Bn;  hs : Bob p < 16;  ht : t < nt (Bob p)  ⊢ Boa p < nP (Bob p) -/ exact (lst O hp).2.1
  --> ⊢ ∀ (a₁ : ℕ), a₁ < Bn ∧ Numerics.Bot a₁ = t ∧ Bob a₁ = s → ∀ (a₂ : ℕ), a₂ < Bn ∧ Numerics.Bot a₂ = t ∧ Bob a₂ = s → Boa a₁ = Boa a₂ → a₁ = a₂
  · rintro p ⟨hp,a,b⟩ q ⟨hq,c,d⟩ e
    --> p : ℕ;  hp : p < Bn;  a : Numerics.Bot p = t;  b : Bob p = s;  q : ℕ;  hq : q < Bn
    --> c : Numerics.Bot q = t;  d : Bob q = s;  e : Boa p = Boa q  ⊢ p = q
    have x := ((ok O).listed p hp).2.2.2.2 q
    --> x : q < p → ¬(BB.ot p = BB.ot q ∧ BB.ob p = BB.ob q ∧ BB.oa p = BB.oa q)
    have y := ((ok O).listed q hq).2.2.2.2 p
    --> y : p < q → ¬(BB.ot q = BB.ot p ∧ BB.ob q = BB.ob p ∧ BB.oa q = BB.oa p)
    simp only [show BB.ot=Numerics.Bot from rfl, show BB.ob=Bob from rfl, show BB.oa=Boa from rfl] at x y; /-> x : q < p → ¬(Numerics.Bot p = Numerics.Bot q ∧ Bob p = Bob q ∧ Boa p = Boa q);  y : p < q → ¬(Numerics.Bot q = Numerics.Bot p ∧ Bob q = Bob p ∧ Boa q = Boa p) -/ omega
  --> ⊢ ∀ b < nP s, ∃ a, ∃ (_ : a < Bn ∧ Numerics.Bot a = t ∧ Bob a = s), Boa a = b
  · intro a ha; obtain ⟨x,y,z,u⟩ := T.2.1 s hs t ht a ha; /-> a : ℕ;  ha : a < nP s;  x : Tor s t a < Bn;  y : Numerics.Bot (Tor s t a) = t;  z : Bob (Tor s t a) = s;  u : Boa (Tor s t a) = a  ⊢ ∃ a_1, ∃ (_ : a_1 < Bn ∧ Numerics.Bot a_1 = t ∧ Bob a_1 = s), Boa a_1 = a -/ exact ⟨_, ⟨x,y,z⟩, u⟩
  --> ⊢ ∀ (a : ℕ), a < Bn ∧ Numerics.Bot a = t ∧ Bob a = s → f (Boa a) (BB.orb a) = f (Boa a) (BB.rad t s (Boa a))
  · rintro p ⟨-,rfl,rfl⟩; /-> p : ℕ;  hs : Bob p < 16;  ht : Numerics.Bot p < nt (Bob p)  ⊢ f (Boa p) (BB.orb p) = f (Boa p) (BB.rad (Numerics.Bot p) (Bob p) (Boa p)) -/ rfl
def pf (t s k a : ℕ) := lc Bn (Ypc k t s a) BB.orb
lemma tpf (t s k a) : Trial (pf t s k a) := trial_lc _ _ BB.trial_orb
lemma pf_eq (O : One.Facts) (T : Two.Facts) {s t : ℕ} (hs : s<16) (ht : t<nt s) (k a x) : lc (nP s) (Gpc s k a) (BB.rad t s) x=pf t s k a x := by
  refine (osum O T hs ht fun b f => Gpc s k a b*f x).trans (sum_congr rfl fun p _ => ?_)
  --> p : ℕ;  x✝ : p ∈ range Bn
  --> ⊢ (if Numerics.Bot p = t ∧ Bob p = s then Gpc s k a (Boa p) * BB.orb p x else 0) = Ypc k t s a p * BB.orb p x
  rw [Ypc]; /-> ⊢ … = (if Numerics.Bot p = t ∧ Bob p = s then Gpc s k a (Boa p) else 0) * BB.orb p x -/ split_ifs <;> simp
def yf (t s k a : ℕ) := lc (nP s+Ln (s/2)) (Yyv s k a) fun p => Ob.T p t s
lemma tT (t s p) : Trial (Ob.T p t s) := (Ob.bo_TT p p).l t s
lemma tyf (t s k a) : Trial (yf t s k a) := trial_lc _ _ (tT t s)
lemma zf_eq (t m e k a x) (he : e<2) : lc (Ln ((2*m+e)/2)) (Gz k ((2*m+e)/2) a) (Lpr t (2*m+e)) x=zf 0 k ⟨m,t,a⟩ x+sg e*zf 1 k ⟨m,t,a⟩ x := by
  have h : (2*m+e)/2=m := by omega
  have s : sg (2*m+e+0)=sg e := sg_congr (by omega)
  simp only [zf, lc, Lpr, Pr, zo, mo, h, s, sg_zero, sg_one, one_mul, neg_mul, mul_sum, ← sum_add_distrib]
  --> ⊢ ∑ x_1 ∈ range (Ln m), Gz k m a x_1 * (Mo t m 0 (pz (Lea m x_1)) 0 (pz (Lzb (Liz m x_1))) (Lzc (Liz m x_1)) x + sg e * Mo t m 0 (pz (Lea m x_1)) 0 (pz (Lzb (Liz m x_1))) (-Lzc (Liz m x_1)) x) = ∑ x_1 ∈ range (Ln m), (Gz k m a x_1 * Mo t m 0 (pz (Lea m x_1)) 0 (pz (Lzb (Liz m x_1))) (Lzc (Liz m x_1)) x + sg e * (Gz k m a x_1 * Mo t m 0 (pz (Lea m x_1)) 0 (pz (Lzb (Liz m x_1))) (-Lzc (Liz m x_1)) x))
  exact sum_congr rfl fun i _ => by ring
lemma yf_eq (O : One.Facts) {s : ℕ} (hs : s<16) (t k a x) : yf t s k a x=lc (nP s) (Gpc s k a) (BB.rad t s) x+lc (Ln (s/2)) (Gz k (s/2) a) (Lpr t s) x := by
  rw [yf, lc, sum_range_add]; congr 1
  --> ⊢ ∑ x_1 ∈ range (nP s), Yyv s k a x_1 * Ob.T x_1 t s x = lc (nP s) (Gpc s k a) (BB.rad t s) x
  · exact sum_congr rfl fun p hp => by rw [Yyv, if_pos (mem_range.1 hp), Ob.T_P O hs (mem_range.1 hp)]
  --> ⊢ ∑ x_1 ∈ range (Ln (s / 2)), Yyv s k a (nP s + x_1) * Ob.T (nP s + x_1) t s x = …
  · exact sum_congr rfl fun p hp => by rw [Yyv, if_neg (by omega), Ob.T_L O hs (mem_range.1 hp), Nat.add_sub_cancel_left]
lemma yy {t s s2 : ℕ} (h : t<nt s) (h2 : t<nt s2) (k a) : ∫ x, yf t s k a x*yf t s2 k a x=if s=s2 then Yny s k a else 0 := by
  rw [yf, yf, lc_lc1 _ _ _ _ (tT t s) (tT t s2)]
  --> ⊢ ∑ i ∈ range (nP s + Ln (s / 2)), Yyv s k a i * ∑ j ∈ range (nP s2 + Ln (s2 / 2)), Yyv s2 k a j * ∫ (x : Space), Ob.T i t s x * Ob.T j t s2 x = if s = s2 then Yny s k a else 0
  simp only [(Ob.bo_TT _ _).eq t s t s2 h h2, true_and]
  --> ⊢ (∑ x ∈ range (nP s + Ln (s / 2)), Yyv s k a x * ∑ x_1 ∈ range (nP s2 + Ln (s2 / 2)), Yyv s2 k a x_1 * if s = s2 then OSTf s x x_1 else 0) = if s = s2 then Yny s k a else 0
  split_ifs with e
  --> e : s = s2
  --> ⊢ ∑ x ∈ range (nP s + Ln (s / 2)), Yyv s k a x * ∑ x_1 ∈ range (nP s2 + Ln (s2 / 2)), Yyv s2 k a x_1 * OSTf s x x_1 = Yny s k a
  · subst e
    --> h2 : t < nt s
    --> ⊢ ∑ x ∈ range (nP s + Ln (s / 2)), Yyv s k a x * ∑ x_1 ∈ range (nP s + Ln (s / 2)), Yyv s k a x_1 * OSTf s x x_1 = Yny s k a
    have l : nP s+Ln (s/2) ≤ OnT s := by simp only [OnT, nPL]; /-> ⊢ nP s + Ln (s / 2) ≤ nP s + Ln (s / 2) + CnC (s / 2) -/ omega
    exact sum_congr rfl fun p hp => congrArg _ (sum_congr rfl fun q hq => by rw [Ob.OST_eq ((mem_range.1 hp).trans_le l) ((mem_range.1 hq).trans_le l)])
  --> e : ¬s = s2
  --> ⊢ ∑ x ∈ range (nP s + Ln (s / 2)), Yyv s k a x * ∑ x ∈ range (nP s2 + Ln (s2 / 2)), Yyv s2 k a x * 0 = 0
  · simp
def Ap (ψ : Config 10 → ℝ) (p q : ℕ) : Fock := A2 ψ (p/Bn) (BB.orb (p%Bn)) (q/Bn) (BB.orb (q%Bn))
def Ae (ψ : Config 10 → ℝ) (k e : ℕ) : Fock := ∑ p∈range Bn, ∑ q∈range Bn, YE k e p q • A2 ψ 1 (BB.orb p) 0 (BB.orb q)
lemma Ae_eq (k e) : Ae ψ k e=∑ x∈GX, Yl k x.1 x.2.2 • (A2 ψ 1 (pf x.2.1 (2*x.1) k x.2.2) 0 (pf x.2.1 (2*x.1+e) k x.2.2)+A2 ψ 1 (pf x.2.1 (2*x.1+1) k x.2.2) 0 (pf x.2.1 (2*x.1+(1-e)) k x.2.2)) := by
  have d s c v : destroy s (lc Bn c BB.orb) v=∑ p∈range Bn, c p • destroy s (BB.orb p) v := destroy_sum s v (fun a _ => (BB.trial_orb a).rapid) c
  have a c1 c2 : A2 ψ 1 (lc Bn c1 BB.orb) 0 (lc Bn c2 BB.orb)=∑ p∈range Bn, ∑ q∈range Bn, (c1 p*c2 q) • A2 ψ 1 (BB.orb p) 0 (BB.orb q) := by
    rw [A2, d 1, map_sum]; simp only [map_smul]; /-> ⊢ ∑ x ∈ range Bn, c1 x • (destroy 0 (lc Bn c2 BB.orb)) ((destroy 1 (BB.orb x)) (embed 6 ψ)) = … -/ simp only [d, smul_sum, smul_smul, A2]
  simp only [pf, a, ← sum_add_distrib, ← add_smul, smul_sum, smul_smul]
  --> ⊢ Ae ψ k e = ∑ x ∈ GX, ∑ x_1 ∈ range Bn, ∑ x_2 ∈ range Bn, (Yl k x.fst x.snd.2 * (Ypc k x.snd.1 (2 * x.fst) x.snd.2 x_1 * Ypc k x.snd.1 (2 * x.fst + e) x.snd.2 x_2 + Ypc k x.snd.1 (2 * x.fst + 1) x.snd.2 x_1 * Ypc k x.snd.1 (2 * x.fst + (1 - e)) x.snd.2 x_2)) • A2 ψ 1 (BB.orb x_1) 0 (BB.orb x_2)
  rw [sum_comm]; refine sum_congr rfl fun p _ => ?_
  --> p : ℕ;  x✝ : p ∈ range Bn
  --> ⊢ ∑ q ∈ range Bn, YE k e p q • A2 ψ 1 (BB.orb p) 0 (BB.orb q) = ∑ x ∈ GX, ∑ x_1 ∈ range Bn, (Yl k x.fst x.snd.2 * (Ypc k x.snd.1 (2 * x.fst) x.snd.2 p * Ypc k x.snd.1 (2 * x.fst + e) x.snd.2 x_1 + Ypc k x.snd.1 (2 * x.fst + 1) x.snd.2 p * Ypc k x.snd.1 (2 * x.fst + (1 - e)) x.snd.2 x_1)) • A2 ψ 1 (BB.orb p) 0 (BB.orb x_1)
  rw [sum_comm]; refine sum_congr rfl fun q _ => ?_
  --> q : ℕ;  x✝ : q ∈ range Bn
  --> ⊢ … = ∑ x ∈ GX, (Yl k x.fst x.snd.2 * (Ypc k x.snd.1 (2 * x.fst) x.snd.2 p * Ypc k x.snd.1 (2 * x.fst + e) x.snd.2 q + … * Ypc k x.snd.1 (2 * x.fst + (1 - e)) x.snd.2 q)) • A2 ψ 1 (BB.orb p) 0 (BB.orb q)
  rw [← sum_smul, GX_sum]; rfl
def Shk (ψ : Config 10 → ℝ) (k : ℕ) : ℝ := ∑ x∈GX, 1/2*∑ s∈range 2, (n2 (destroy s (xf x.2.1 (2*x.1) k x.2.2) (embed 6 ψ))+n2 (destroy s (xf x.2.1 (2*x.1+1) k x.2.2) (embed 6 ψ)))
lemma nt1 (m : ℕ) : nt (2*m+1)=nt (2*m) := by simp only [nt]; split_ifs <;> omega
lemma shk (O : One.Facts) (T : Two.Facts) (k : ℕ) (b0 b1 : Fock) : 2*(inner ℝ (Ae ψ k 0) b0+inner ℝ (Ae ψ k 1) b1)-YY k*(n2 b0+n2 b1) ≤
    2*(inner ℝ (AA ψ (eta k 0)) b0+inner ℝ (AA ψ (eta k 1)) b1)+Shk ψ k := by
  have a e : AA ψ (eta k e)=∑ x∈GX, (2*Yl k x.1 x.2.2) • (A2 ψ 1 (zf 0 k x) 0 (zf 0 k x)+sg e • A2 ψ 1 (zf 1 k x) 0 (zf 1 k x)) := by
    simp only [eta, eta1, smul_sum, ← sum_add_distrib, map_sum, map_smul, map_add, AA_wedge]
    --> ⊢ ∑ x ∈ GX, 2 • (Yl k x.fst x.snd.2 • A2 ψ 1 (zf 0 k x) 0 (zf 0 k x) + sg e • Yl k x.fst x.snd.2 • A2 ψ 1 (zf 1 k x) 0 (zf 1 k x)) = …
    exact sum_congr rfl fun x _ => by module
  have y : YY k=∑ x∈GX, Yl k x.1 x.2.2*Yl k x.1 x.2.2*(Yny (2*x.1) k x.2.2+Yny (2*x.1+1) k x.2.2) := by rw [GX_sum]; /-> ⊢ YY k = ∑ m ∈ range 8, ∑ t ∈ range (nt (2 * m)), ∑ a ∈ range (Gn m), Yl k ⟨m, (t, a)⟩.fst ⟨m, (t, a)⟩.snd.2 * Yl k ⟨m, (t, a)⟩.fst ⟨m, (t, a)⟩.snd.2 * (Yny (2 * ⟨m, (t, a)⟩.fst) k ⟨m, (t, a)⟩.snd.2 + Yny (2 * ⟨m, (t, a)⟩.fst + 1) k ⟨m, (t, a)⟩.snd.2) -/ rfl
  rw [a, a, y, Ae_eq, Ae_eq, Shk]
  simp only [sum_inner GX, sum_mul GX, ← sum_add_distrib (s := GX), mul_sum GX, ← sum_sub_distrib (s := GX), sg_zero, sg_one]
  refine sum_le_sum ?_
  rintro ⟨m,t,a⟩ hx
  --> m t a : ℕ;  hx : ⟨m, (t, a)⟩ ∈ GX  ⊢ (long)
  simp only [GX, mem_sigma, mem_product, mem_range] at hx
  --> hx : m < 8 ∧ t < nt (2 * m) ∧ a < Gn m  ⊢ (long)
  obtain ⟨hm, t0, -⟩ := hx
  --> hm : m < 8;  t0 : t < nt (2 * m)  ⊢ (long)
  have t1 : t<nt (2*m+1) := by rwa [nt1]
  have s0 : 2*m<16 := by omega
  have s1 : 2*m+1<16 := by omega
  have z0 x := zf_eq t m 0 k a x two_pos
  --> z0 : ∀ (x : Space), lc (Ln ((2 * m + 0) / 2)) (Gz k ((2 * m + 0) / 2) a) (Lpr t (2 * m + 0)) x = zf 0 k ⟨m, (t, a)⟩ x + sg 0 * zf 1 k ⟨m, (t, a)⟩ x
  --> ⊢ (long)
  have z1 x := zf_eq t m 1 k a x one_lt_two
  --> z1 : ∀ (x : Space), lc (Ln ((2 * m + 1) / 2)) (Gz k ((2 * m + 1) / 2) a) (Lpr t (2 * m + 1)) x = zf 0 k ⟨m, (t, a)⟩ x + sg 1 * zf 1 k ⟨m, (t, a)⟩ x
  --> ⊢ (long)
  simp only [add_zero, sg_zero, sg_one] at z0 z1
  --> z0 : ∀ (x : Space), lc (Ln (2 * m / 2)) (Gz k (2 * m / 2) a) (Lpr t (2 * m)) x = zf 0 k ⟨m, (t, a)⟩ x + 1 * zf 1 k ⟨m, (t, a)⟩ x
  --> z1 : ∀ (x : Space), … = zf 0 k ⟨m, (t, a)⟩ x + -1 * zf 1 k ⟨m, (t, a)⟩ x  ⊢ (long)
  have := term ψ (x0 := xf t (2*m) k a) (x1 := xf t (2*m+1) k a) (tzf 0 k ⟨m,t,a⟩) (tzf 1 k ⟨m,t,a⟩) (tpf t (2*m) k a) (tpf t (2*m+1) k a) (tyf t (2*m) k a) (tyf t (2*m+1) k a)
    (fun x => by rw [xf, z0, pf_eq O T s0 t0]; ring) (fun x => by rw [xf, z1, pf_eq O T s1 t1]; /-> x : Space  ⊢ zf 0 k ⟨m, (t, a)⟩ x + -1 * zf 1 k ⟨m, (t, a)⟩ x - pf t (2 * m + 1) k a x = zf 0 k ⟨m, (t, a)⟩ x + -1 * zf 1 k ⟨m, (t, a)⟩ x + -1 * pf t (2 * m + 1) k a x -/ ring)
    (fun x => by rw [yf_eq O s0, z0, pf_eq O T s0 t0]; ring) (fun x => by rw [yf_eq O s1, z1, pf_eq O T s1 t1]; ring) (by rw [yy t0 t1, if_neg (by omega)]) (Yl k m a) b0 b1
  rw [yy t0 t0, yy t1 t1, if_pos rfl, if_pos rfl] at this
  exact this
def av (ψ : Config 10 → ℝ) (u : ℕ) : Fock := if u<TnU then Ap ψ (Tp u) (Tq u) else Ae ψ ((u-TnU)/2) ((u-TnU)%2)
def Ph (u : ℕ) : PP →₀ ℝ := if u<TnU then wedge (Tp u/Bn) (BB.orb (Tp u%Bn)) (Tq u/Bn) (BB.orb (Tq u%Bn)) else eta ((u-TnU)/2) ((u-TnU)%2)
lemma prt (T : Two.Facts) : Prt TnU (2*Bn) Tp Tq Tix fun b => b := ⟨T.2.2.1, T.2.2.2.1⟩
lemma so {p : ℕ} (h : p<2*Bn) : p/Bn<2 ∧ p%Bn<Bn := ⟨Nat.div_lt_of_lt_mul (by omega), Nat.mod_lt _ (by omega)⟩
lemma pr (T : Two.Facts) {u} (h : u<TnU) : Tp u<2*Bn ∧ Tq u<2*Bn ∧ Tq u/Bn ≤ Tp u/Bn := by
  obtain ⟨a,b,-⟩ := (prt T).a u h
  --> a : Tp u < 2 * Bn;  b : Tq u < Tp u
  exact ⟨a, b.trans a, Nat.div_le_div_right b.le⟩
lemma spl (f : ℕ → ℝ) : ∑ u∈range (TnU+GK*2), f u=∑ u∈range TnU, f u+∑ k∈range GK, (f (TnU+2*k)+f (TnU+(2*k+1))) := by
  rw [sum_range_add]; congr 1
  --> ⊢ ∑ x ∈ range (GK * 2), f (TnU + x) = ∑ k ∈ range GK, (f (TnU + 2 * k) + f (TnU + (2 * k + 1)))
  generalize GK=n
  --> n : ℕ  ⊢ ∑ x ∈ range (n * 2), f (TnU + x) = ∑ k ∈ range n, (f (TnU + 2 * k) + f (TnU + (2 * k + 1)))
  induction n with
  --> ⊢ ∑ x ∈ range (0 * 2), f (TnU + x) = ∑ k ∈ range 0, (f (TnU + 2 * k) + f (TnU + (2 * k + 1)))
  | zero => simp
  --> ih : ∑ x ∈ range (n * 2), f (TnU + x) = ∑ k ∈ range n, (f (TnU + 2 * k) + f (TnU + (2 * k + 1)))
  --> ⊢ ∑ x ∈ range ((n + 1) * 2), f (TnU + x) = ∑ k ∈ range (n + 1), (f (TnU + 2 * k) + f (TnU + (2 * k + 1)))
  | succ n ih => rw [show (n+1)*2=n*2+1+1 by ring, sum_range_succ, sum_range_succ, ih, sum_range_succ, mul_comm n, add_assoc]
lemma bd (O : One.Facts) (H : Gem.Facts) (T : Two.Facts) (C : Ctx BB.K w ψ) : Bd (range (TnU+GK*2)) (av ψ) TU (VV w ψ+∑ k∈range GK, Shk ψ k) := fun b => by
  --> ⊢ 2 * ∑ i ∈ range (TnU + GK * 2), inner ℝ (av ψ i) (b i) - qf (range (TnU + GK * 2)) TU b ≤ VV w ψ + ∑ k ∈ range GK, Shk ψ k
  have h1 := bazley C (range (TnU+GK*2)) Ph (fun u _ => by
    --> u : ℕ;  x✝ : u ∈ range (TnU + GK * 2)  ⊢ Ph u ∈ Good
    rw [Ph]; split_ifs with h
    --> h : u < TnU  ⊢ wedge (Tp u / Bn) (BB.orb (Tp u % Bn)) (Tq u / Bn) (BB.orb (Tq u % Bn)) ∈ Good
    · exact wedge_good (so (pr T h).1).1 (BB.trial_orb _) (so (pr T h).2.1).1 (BB.trial_orb _)
    --> h : ¬u < TnU  ⊢ eta ((u - TnU) / 2) ((u - TnU) % 2) ∈ Good
    · exact eta_good _ _) b
  --> h1 : 2 * ∑ i ∈ range (TnU + GK * 2), inner ℝ ((fun u => (AA ψ) (Ph u)) i) (b i) - qf (range (TnU + GK * 2)) (fun u v => ((WW BB.K) (Ph u)) (Ph v)) b ≤ VV w ψ
  have gp g v (hv : v<TnU) : WW BB.K (eta (g/2) (g%2)) (wedge (Tp v/Bn) (BB.orb (Tp v%Bn)) (Tq v/Bn) (BB.orb (Tq v%Bn)))=Tgp g (Tp v) (Tq v) := by
    rw [Wgp O H _ _ (pr T hv).2.2 (so (pr T hv).1).2 (so (pr T hv).2.1).2, Tgp]
  have h2 u v : WW BB.K (Ph u) (Ph v)=TU0 u v := by
    simp only [Ph, TU0]; split_ifs with hu hv hv
    --> hu : u < TnU;  hv : v < TnU
    --> ⊢ ((WW BB.K) (wedge (Tp u / Bn) (BB.orb (Tp u % Bn)) (Tq u / Bn) (BB.orb (Tq u % Bn)))) (wedge (Tp v / Bn) (BB.orb (Tp v % Bn)) (Tq v / Bn) (BB.orb (Tq v % Bn))) = Tpp (Tp u) (Tq u) (Tp v) (Tq v)
    · have a := (so (pr T hu).1).2; have b := (so (pr T hu).2.1).2; have c := (so (pr T hv).1).2; have d := (so (pr T hv).2.1).2
      --> h1 : 2 * ∑ i ∈ range (TnU + GK * 2), inner ℝ ((fun u => (AA ψ) (Ph u)) i) (b✝ i) - qf (range (TnU + GK * 2)) … b✝ ≤ VV w ψ
      --> a : Tp u % Bn < Bn;  b : Tq u % Bn < Bn;  c : Tp v % Bn < Bn;  d : Tq v % Bn < Bn
      rw [WW_wedge (ok O).bk _ _ _ _ (BB.trial_orb _) (BB.trial_orb _) (BB.trial_orb _) (BB.trial_orb _), Tpp, beri, Bas.eri_eq (ok O) a c b d, Bas.eri_eq (ok O) a d b c]
    --> hu : u < TnU;  hv : ¬v < TnU
    --> ⊢ ((WW BB.K) (wedge (Tp u / Bn) (BB.orb (Tp u % Bn)) (Tq u / Bn) (BB.orb (Tq u % Bn)))) (eta ((v - TnU) / 2) ((v - TnU) % 2)) = Tgp (v - TnU) (Tp u) (Tq u)
    · rw [WW_comm, gp _ _ hu]
    --> hu : ¬u < TnU;  hv : v < TnU
    --> ⊢ ((WW BB.K) (eta ((u - TnU) / 2) ((u - TnU) % 2))) (wedge (Tp v / Bn) (BB.orb (Tp v % Bn)) (Tq v / Bn) (BB.orb (Tq v % Bn))) = Tgp (u - TnU) (Tp v) (Tq v)
    · exact gp _ _ hv
    --> hu : ¬u < TnU;  hv : ¬v < TnU
    --> ⊢ ((WW BB.K) (eta ((u - TnU) / 2) ((u - TnU) % 2))) (eta ((v - TnU) / 2) ((v - TnU) % 2)) = Tgg (u - TnU) (v - TnU)
    · rw [Wgg O H _ _ (Nat.mod_lt _ two_pos) (Nat.mod_lt _ two_pos), Tgg]
  simp only [h2] at h1
  --> h1 : 2 * ∑ x ∈ range (TnU + GK * 2), inner ℝ ((AA ψ) (Ph x)) (b x) - qf (range (TnU + GK * 2)) (fun u v => TU0 u v) b ≤ VV w ψ
  have h3 : qf (range (TnU+GK*2)) TU b=qf (range (TnU+GK*2)) (fun u v => TU0 u v) b+∑ u∈range (TnU+GK*2), if u<TnU then 0 else YY ((u-TnU)/2)*n2 (b u) := by
    rw [qf, qf, ← sum_add_distrib]; refine sum_congr rfl fun u hu => ?_
    --> u : ℕ;  hu : u ∈ range (TnU + GK * 2)
    --> ⊢ ∑ j ∈ range (TnU + GK * 2), TU u j * inner ℝ (b u) (b j) = ∑ j ∈ range (TnU + GK * 2), TU0 u j * inner ℝ (b u) (b j) + …
    rw [← sub_eq_iff_eq_add', ← sum_sub_distrib, sum_eq_single_of_mem u hu fun v _ ne => by simp [TU, Ne.symm ne]]
    --> ⊢ TU u u * inner ℝ (b u) (b u) - TU0 u u * inner ℝ (b u) (b u) = …
    by_cases h : u<TnU
    --> h : u < TnU
    · simp [TU, h, h.not_ge]
    --> h : ¬u < TnU
    · rw [TU, if_pos ⟨rfl, not_lt.1 h⟩, if_neg h, n2]; /-> ⊢ (TU0 u u + YY ((u - TnU) / 2)) * inner ℝ (b u) (b u) - TU0 u u * inner ℝ (b u) (b u) = YY ((u - TnU) / 2) * inner ℝ (b u) (b u) -/ ring
  have h4 : ∑ u∈range (TnU+GK*2), (2*inner ℝ (av ψ u) (b u)-(if u<TnU then 0 else YY ((u-TnU)/2)*n2 (b u))-2*inner ℝ (AA ψ (Ph u)) (b u)) ≤ ∑ k∈range GK, Shk ψ k := by
    rw [spl, sum_eq_zero fun u hu => by simp only [av, Ph, if_pos (mem_range.1 hu), AA_wedge, Ap]; ring, zero_add]
    refine sum_le_sum fun k _ => ?_
    --> k : ℕ;  x✝ : k ∈ range GK  ⊢ (long)
    have n x : ¬TnU+x<TnU := by omega
    simp only [av, Ph, n, if_false, Nat.add_sub_cancel_left, show 2*k/2=k by omega, show (2*k+1)/2=k by omega, show 2*k%2=0 by omega, show (2*k+1)%2=1 by omega]
    --> ⊢ 2 * inner ℝ (Ae ψ k 0) (b (TnU + 2 * k)) - YY k * n2 (b (TnU + 2 * k)) - 2 * inner ℝ ((AA ψ) (eta k 0)) (b (TnU + 2 * k)) + (2 * inner ℝ (Ae ψ k 1) (b (TnU + (2 * k + 1))) - YY k * n2 (b (TnU + (2 * k + 1))) - 2 * inner ℝ ((AA ψ) (eta k 1)) (b (TnU + (2 * k + 1)))) ≤ Shk ψ k
    linarith [shk (ψ := ψ) O T k (b (TnU+2*k)) (b (TnU+(2*k+1)))]
  simp only [sum_sub_distrib, ← mul_sum] at h4; /-> h4 : (2 * ∑ i ∈ range (TnU + GK * 2), inner ℝ (av ψ i) (b i) - ∑ x ∈ range (TnU + GK * 2), if x < TnU then 0 else YY ((x - TnU) / 2) * n2 (b x)) - 2 * ∑ i ∈ range (TnU + GK * 2), inner ℝ ((AA ψ) (Ph i)) (b i) ≤ ∑ k ∈ range GK, Shk ψ k -/ linarith
lemma tri {M : Type} [AddCommGroup M] (n : ℕ) (f : ℕ → ℕ → M) (h : ∀ p, f p p=0) : ∑ p∈range n, ∑ q∈range n, f p q=∑ p∈range n, ∑ q∈range p, (f p q+f q p) := by
  induction n with
  --> ⊢ ∑ p ∈ range 0, ∑ q ∈ range 0, f p q = ∑ p ∈ range 0, ∑ q ∈ range p, (f p q + f q p)
  | zero => simp
  --> ih : ∑ p ∈ range n, ∑ q ∈ range n, f p q = ∑ p ∈ range n, ∑ q ∈ range p, (f p q + f q p)
  --> ⊢ ∑ p ∈ range (n + 1), ∑ q ∈ range (n + 1), f p q = ∑ p ∈ range (n + 1), ∑ q ∈ range p, (f p q + f q p)
  | succ n ih => rw [sum_range_succ (fun p => ∑ q∈range p, _), ← ih]; simp only [sum_range_succ, sum_add_distrib, h]; /-> ⊢ ∑ x ∈ range n, ∑ q ∈ range n, f x q + ∑ q ∈ range n, f n q + (∑ x ∈ range n, f x n + 0) = ∑ x ∈ range n, ∑ q ∈ range n, f x q + (∑ q ∈ range n, f n q + ∑ x ∈ range n, f x n) -/ abel
lemma anti (T : Two.Facts) {M : Type} [AddCommGroup M] [Module ℝ M] (c : ℕ → ℕ → ℝ) (f : ℕ → ℕ → M) (h : ∀ p q, f q p=-f p q) :
    ∑ p∈range (2*Bn), ∑ q∈range (2*Bn), c p q • f p q=∑ u∈range TnU, (c (Tp u) (Tq u)-c (Tq u) (Tp u)) • f (Tp u) (Tq u) := by
  have z p : f p p=0 := by
    have : f p p=(1/2:ℝ) • (f p p- -f p p) := by module
    rwa [← h p p, sub_self, smul_zero] at this
  rw [tri _ _ fun p => by rw [z, smul_zero], (prt T).sum]
  --> ⊢ ∑ p ∈ range (2 * Bn), ∑ q ∈ range p, (c p q • f p q + c q p • f q p) = ∑ b ∈ range (2 * Bn), ∑ i ∈ range b, (c (Tp (Tix b i)) (Tq (Tix b i)) - c (Tq (Tix b i)) (Tp (Tix b i))) • f (Tp (Tix b i)) (Tq (Tix b i))
  refine sum_congr rfl fun p hp => sum_congr rfl fun q hq => ?_
  --> p : ℕ;  hp : p ∈ range (2 * Bn);  q : ℕ;  hq : q ∈ range p
  --> ⊢ c p q • f p q + c q p • f q p = (c (Tp (Tix p q)) (Tq (Tix p q)) - c (Tq (Tix p q)) (Tp (Tix p q))) • f (Tp (Tix p q)) (Tq (Tix p q))
  obtain ⟨-,a,b⟩ := (prt T).b p (mem_range.1 hp) q (mem_range.1 hq)
  --> a : Tp (Tix p q) = p;  b : Tq (Tix p q) = q
  rw [a, b, h p q]; /-> ⊢ c p q • f p q + c q p • -f p q = (c p q - c q p) • f p q -/ module
lemma sp2 {M : Type} [AddCommMonoid M] (f : ℕ → ℕ → M) : ∑ p∈range (2*Bn), f (p/Bn) (p%Bn)=∑ p∈range Bn, f 0 p+∑ p∈range Bn, f 1 p := by
  rw [two_mul, sum_range_add]; congr 1 <;> refine sum_congr rfl fun p hp => ?_ <;> have hp := mem_range.1 hp
  --> p : ℕ;  hp✝ : p ∈ range Bn;  hp : p < Bn  ⊢ f (p / Bn) (p % Bn) = f 0 p
  · rw [Nat.div_eq_of_lt hp, Nat.mod_eq_of_lt hp]
  --> p : ℕ;  hp✝ : p ∈ range Bn;  hp : p < Bn  ⊢ f ((Bn + p) / Bn) ((Bn + p) % Bn) = f 1 p
  · rw [Nat.add_div_left _ (by omega), Nat.add_mod_left, Nat.div_eq_of_lt hp, Nat.mod_eq_of_lt hp]
lemma dz (T : Two.Facts) {g : ℕ} (hg : g∈range (GK*2)) : ∑ u∈range (TnU+GK*2), TD u g • av ψ u=0 := by
  have n x : ¬TnU+x<TnU := by omega
  have a := anti T (TE g) (Ap ψ) fun p q => destroy_destroy _ _ _
  --> a : ∑ p ∈ range (2 * Bn), ∑ q ∈ range (2 * Bn), TE g p q • Ap ψ p q = ∑ u ∈ range TnU, (TE g (Tp u) (Tq u) - TE g (Tq u) (Tp u)) • Ap ψ (Tp u) (Tq u)
  have b : ∑ p∈range (2*Bn), ∑ q∈range (2*Bn), TE g p q • Ap ψ p q=Ae ψ (g/2) (g%2) := by
    let F (s p t q : ℕ) : Fock := (if s=1 ∧ t=0 then YE (g/2) (g%2) p q else 0) • A2 ψ s (BB.orb p) t (BB.orb q)
    refine (sp2 fun s p => ∑ q∈range (2*Bn), F s p (q/Bn) (q%Bn)).trans ?_
    --> ⊢ ∑ p ∈ range Bn, ∑ q ∈ range (2 * Bn), F 0 p (q / Bn) (q % Bn) + ∑ p ∈ range Bn, ∑ q ∈ range (2 * Bn), F 1 p (q / Bn) (q % Bn) = Ae ψ (g / 2) (g % 2)
    simp only [sp2 (F _ _)]; /-> ⊢ ∑ x ∈ range Bn, (∑ p ∈ range Bn, F 0 x 0 p + ∑ p ∈ range Bn, F 0 x 1 p) + ∑ x ∈ range Bn, (∑ p ∈ range Bn, F 1 x 0 p + ∑ p ∈ range Bn, F 1 x 1 p) = Ae ψ (g / 2) (g % 2) -/ simp [F, Ae]
  rw [sum_range_add, sum_congr rfl fun u hu => by rw [TD, av, if_pos (mem_range.1 hu), if_pos (mem_range.1 hu)], ← a, b, sum_eq_single_of_mem g hg fun x _ ne => by simp [TD, Sdl, ne]]
  --> ⊢ Ae ψ (g / 2) (g % 2) + TD (TnU + g) g • av ψ (TnU + g) = 0
  simp [TD, Sdl, av]
theorem two0 (O : One.Facts) (H : Gem.Facts) (T : Two.Facts) (C : Ctx BB.K w ψ) : qf (range TnU) TX0 (fun u => Ap ψ (Tp u) (Tq u)) ≤ VV w ψ+∑ k∈range GK, Shk ψ k := by
  obtain ⟨-,-,-,-,p1,p2,-,z1,z2,ps,-⟩ := id T
  --> p1 : ∀ u < TnU + GK * 2, Tc u < 24 ∧ Tpos u < Tsz (Tc u) ∧ Tm (Tc u) (Tpos u) = u
  --> p2 : ∀ b < 24, ∀ i < Tsz b, Tm b i < TnU + GK * 2 ∧ Tc (Tm b i) = b ∧ Tpos (Tm b i) = i
  --> z1 : ∀ u < TnU + GK * 2, ∀ g < GK * 2, Tc u = Tc (TnU + g) ∨ TD u g = 0
  --> z2 : ∀ u < TnU + GK * 2, ∀ v < TnU + GK * 2, Tc u = Tc v ∨ TU u v = 0 ∧ TX0 u v = 0
  --> ps : ∀ b < 24, psd (Tsz b) fun i j => TUB (Tm b i) j - Td2 (Tm b i) (Tm b j) (Tsz b) - Sdl i j / 1000000000000000
  have P : Prt (TnU+GK*2) 24 Tc Tpos Tm Tsz := ⟨p1,p2⟩
  refine le_of_eq_of_le ?_ (blocks P (X := TX) (ε := 1/1000000000000000) (by norm_num) (fun u hu v hv ne => ((z2 u hu v hv).resolve_left ne).1) (fun u hu v hv ne => ?_) (fun b hb => psd_congr (ps b hb) fun i hi j hj => ?_) (bd O H T C))
  --> ⊢ (qf (range TnU) TX0 fun u => Ap ψ (Tp u) (Tq u)) = qf (range (TnU + GK * 2)) TX (av ψ)
  · have e u : ∑ v∈range (TnU+GK*2), (∑ g∈range (GK*2), TD u g*TD v g)*inner ℝ (av ψ u) (av ψ v)=0 := by
      simp only [sum_mul]; rw [sum_comm]; refine sum_eq_zero fun g hg => ?_
      --> g : ℕ;  hg : g ∈ range (GK * 2)
      --> ⊢ ∑ x ∈ range (TnU + GK * 2), TD u g * TD x g * inner ℝ (av ψ u) (av ψ x) = 0
      simp only [mul_assoc, ← mul_sum]
      --> ⊢ TD u g * ∑ i ∈ range (TnU + GK * 2), TD i g * inner ℝ (av ψ u) (av ψ i) = 0
      simp only [← real_inner_smul_right, ← inner_sum, dz T hg, smul_zero, inner_zero_right, mul_zero]
    have n x : ¬TnU+x<TnU := by omega
    have x1 x v : TX0 (TnU+x) v=0 := by simp [TX0]
    have x2 x v : TX0 v (TnU+x)=0 := by simp [TX0]
    simp only [qf, TX, sub_mul, sum_sub_distrib, mul_assoc (1000000000:ℝ), ← mul_sum _ _ (1000000000:ℝ), e, mul_zero, sub_zero]
    --> ⊢ ∑ x ∈ range TnU, ∑ x_1 ∈ range TnU, TX0 x x_1 * inner ℝ (Ap ψ (Tp x) (Tq x)) (Ap ψ (Tp x_1) (Tq x_1)) = ∑ x ∈ range (TnU + GK * 2), ∑ x_1 ∈ range (TnU + GK * 2), TX0 x x_1 * inner ℝ (av ψ x) (av ψ x_1)
    simp only [sum_range_add, x1, x2, zero_mul, sum_const_zero, add_zero]
    --> ⊢ … = ∑ x ∈ range TnU, ∑ x_1 ∈ range TnU, …
    exact sum_congr rfl fun u hu => sum_congr rfl fun v hv => by simp only [av, if_pos (mem_range.1 hu), if_pos (mem_range.1 hv)]
  --> u : ℕ;  hu : u < TnU + GK * 2;  v : ℕ;  hv : v < TnU + GK * 2;  ne : Tc u ≠ Tc v  ⊢ TX u v = 0
  · rw [TX, ((z2 u hu v hv).resolve_left ne).2, sum_eq_zero fun g hg => ?_]; /-> ⊢ 0 - 1000000000 * 0 = 0 -/ ring
    --> g : ℕ;  hg : g ∈ range (GK * 2)  ⊢ TD u g * TD v g = 0
    rcases z1 u hu g (mem_range.1 hg) with a | a
    --> a : Tc u = Tc (TnU + g)
    · rw [(z1 v hv g (mem_range.1 hg)).resolve_left (by omega), mul_zero]
    --> a : TD u g = 0
    · rw [a, zero_mul]
  --> b : ℕ;  hb : b < 24;  i : ℕ;  hi : i < Tsz b;  j : ℕ;  hj : j < Tsz b
  --> ⊢ TUB (Tm b i) j - Td2 (Tm b i) (Tm b j) (Tsz b) - Sdl i j / 1000000000000000 = TU (Tm b i) (Tm b j) - ∑ k ∈ range (Tsz b), TU (Tm b i) (Tm b k) * ∑ l ∈ range (Tsz b), TX (Tm b k) (Tm b l) * TU (Tm b j) (Tm b l) - if i = j then 1 / 1000000000000000 else 0
  · have c i (hi : i<Tsz b) := (p2 b hb i hi).2.1
    --> c : ∀ i < Tsz b, Tc (Tm b i) = b
    have u i (hi : i<Tsz b) j (hj : j<Tsz b) : TUB (Tm b i) j=TU (Tm b i) (Tm b j) := by rw [TUB, c i hi, if_pos hj]
    have x i (hi : i<Tsz b) j (hj : j<Tsz b) : TXB (Tm b i) j=TX (Tm b i) (Tm b j) := by rw [TXB, c i hi, if_pos hj]
    refine congr (congrArg _ (congr (congrArg _ (u i hi j hj)) (sum_congr rfl fun k hk => ?_))) (by rw [Sdl]; /-> ⊢ (if i = j then 1 else 0) / 1000000000000000 = if i = j then 1 / 1000000000000000 else 0 -/ split_ifs <;> simp)
    --> k : ℕ;  hk : k ∈ range (Tsz b)  ⊢ TUB (Tm b i) k * TXU (Tm b j) k = …
    have hk := mem_range.1 hk
    --> hk : k < Tsz b
    rw [u i hi k hk, TXU, c j hj, if_pos hk, Td1]
    --> ⊢ TU (Tm b i) (Tm b k) * ∑ l ∈ range (Tsz b), TXB (Tm b k) l * TUB (Tm b j) l = …
    exact congrArg _ (sum_congr rfl fun l hl => by rw [x k hk l (mem_range.1 hl), u j hj l (mem_range.1 hl)])
theorem two (O : One.Facts) (H : Gem.Facts) (T : Two.Facts) (C : Ctx BB.K w ψ) (nm : ∫ x, ψ x^2=1) :
    -Se ≤ ∑ s∈range 2, ∑ p∈range Bn, ∑ q∈range Bn, TF p q*spinRdm₁ 6 ψ s (BB.orb p) (BB.orb q)+(VV w ψ+∑ k∈range GK, Shk ψ k) := by
  have ob : Orbitals Bn BB.orb := BB.orbitals O.2.1 BC0 BW (fun b i j h => by rw [BW, if_pos (by exact h)]; rfl) (fun b i p => by show BC b i p = _; rw [BC]; rfl) O.1
  obtain ⟨m, g1, g2⟩ := exists_spinOrbitals (n := 2*Bn) (·/Bn) (f := fun p => BB.orb (p%Bn)) (by norm_num) C.hP C.hψ.rapid nm (fun p _ => (BB.trial_orb _).rapid) (by
    --> ⊢ psd (2 * Bn) fun p q => SpinOrbitals.δ p q - SpinOrbitals.δ (p / Bn) (q / Bn) * ∫ (y : Space), BB.orb (p % Bn) y * BB.orb (q % Bn) y
    refine psd_congr (A := fun _ _ => 0) (fun x => by simp) fun p hp q hq => ?_
    --> p : ℕ;  hp : p < 2 * Bn;  q : ℕ;  hq : q < 2 * Bn
    --> ⊢ 0 = SpinOrbitals.δ p q - SpinOrbitals.δ (p / Bn) (q / Bn) * ∫ (y : Space), BB.orb (p % Bn) y * BB.orb (q % Bn) y
    rw [ob.overlap _ (so hp).2 _ (so hq).2]; simp only [SpinOrbitals.δ]
    --> ⊢ 0 = (if p = q then 1 else 0) - (if p / Bn = q / Bn then 1 else 0) * if p % Bn = q % Bn then 1 else 0
    by_cases h : p=q
    --> h : p = q
    · simp [h]
    --> h : ¬p = q
    · have : ¬(p/Bn=q/Bn ∧ p%Bn=q%Bn) := fun e => h (by rw [← Nat.div_add_mod p Bn, e.1, e.2, Nat.div_add_mod])
      split_ifs <;> simp_all)
  --> m : SpinOrbitals (fun x => x / Bn) (spinCount 10 6)
  --> g1 : ∀ p < 2 * Bn, ∀ q < 2 * Bn, p / Bn = q / Bn → m.γ p q = spinRdm₁ 6 ψ (p / Bn) (BB.orb (p % Bn)) (BB.orb (q % Bn))
  --> g2 : ∀ p < 2 * Bn, ∀ q < 2 * Bn, ∀ r < 2 * Bn, ∀ s < 2 * Bn, p / Bn = r / Bn → q / Bn = s / Bn → m.Γ p q r s = spinRdm₂ 6 ψ (p / Bn) (q / Bn) (BB.orb (p % Bn)) (BB.orb (q % Bn)) (BB.orb (r % Bn)) (BB.orb (s % Bn))
  have s := @Sd.sos; rw [T.1] at s
  --> s : ∀ (m : SpinOrbitals (fun x => x / Bn) (spinCount 10 6)), 0 ≤ Sd.ev m (2 * Bn) Se Sh Sx
  have s := s m
  --> s : 0 ≤ Sd.ev m (2 * Bn) Se Sh Sx
  have h2 := two0 O H T C
  --> h2 : (qf (range TnU) TX0 fun u => Ap ψ (Tp u) (Tq u)) ≤ VV w ψ + ∑ k ∈ range GK, Shk ψ k
  have e2 : ∑ p∈range (2*Bn), ∑ q∈range (2*Bn), ∑ r∈range (2*Bn), ∑ s∈range (2*Bn), Sx p q r s*m.Γ p q r s=qf (range TnU) TX0 (fun u => Ap ψ (Tp u) (Tq u)) := by
    have a p q := anti T (Sx p q) (m.Γ p q) fun r s => by simp only [SpinOrbitals.Γ]; /-> p q r s : ℕ  ⊢ inner ℝ ((m.a q) ((m.a p) m.Ψ)) ((m.a r) ((m.a s) m.Ψ)) = -inner ℝ ((m.a q) ((m.a p) m.Ψ)) ((m.a s) ((m.a r) m.Ψ)) -/ rw [m.aa r s, inner_neg_right]
    --> a : ∀ (p q : ℕ), ∑ p_1 ∈ range (2 * Bn), ∑ q_1 ∈ range (2 * Bn), Sx p q p_1 q_1 • m.Γ p q p_1 q_1 = ∑ u ∈ range TnU, (Sx p q (Tp u) (Tq u) - Sx p q (Tq u) (Tp u)) • m.Γ p q (Tp u) (Tq u)
    have b r s := anti T (fun p q => Sx p q r s-Sx p q s r) (fun p q => m.Γ p q r s) fun p q => by simp only [SpinOrbitals.Γ]; /-> r s p q : ℕ  ⊢ inner ℝ ((m.a p) ((m.a q) m.Ψ)) ((m.a s) ((m.a r) m.Ψ)) = -inner ℝ ((m.a q) ((m.a p) m.Ψ)) ((m.a s) ((m.a r) m.Ψ)) -/ rw [m.aa p q, inner_neg_left]
    --> b : ∀ (r s : ℕ), ∑ p ∈ range (2 * Bn), ∑ q ∈ range (2 * Bn), (Sx p q r s - Sx p q s r) • m.Γ p q r s = ∑ u ∈ range TnU, (Sx (Tp u) (Tq u) r s - Sx (Tp u) (Tq u) s r - (Sx (Tq u) (Tp u) r s - Sx (Tq u) (Tp u) s r)) • m.Γ (Tp u) (Tq u) r s
    simp only [smul_eq_mul] at a b
    --> a : ∀ (p q : ℕ), ∑ x ∈ range (2 * Bn), ∑ x_1 ∈ range (2 * Bn), Sx p q x x_1 * m.Γ p q x x_1 = ∑ x ∈ range TnU, (Sx p q (Tp x) (Tq x) - Sx p q (Tq x) (Tp x)) * m.Γ p q (Tp x) (Tq x)
    --> b : ∀ (r s : ℕ), ∑ x ∈ range (2 * Bn), ∑ x_1 ∈ range (2 * Bn), (Sx x x_1 r s - Sx x x_1 s r) * m.Γ x x_1 r s = ∑ x ∈ range TnU, (Sx (Tp x) (Tq x) r s - Sx (Tp x) (Tq x) s r - (Sx (Tq x) (Tp x) r s - Sx (Tq x) (Tp x) s r)) * m.Γ (Tp x) (Tq x) r s
    simp only [a]; rw [← Sd.sw3]; simp only [b]; rw [sum_comm]
    --> ⊢ ∑ y ∈ range TnU, ∑ x ∈ range TnU, (Sx (Tp y) (Tq y) (Tp x) (Tq x) - Sx (Tp y) (Tq y) (Tq x) (Tp x) - (Sx (Tq y) (Tp y) (Tp x) (Tq x) - Sx (Tq y) (Tp y) (Tq x) (Tp x))) * m.Γ (Tp y) (Tq y) (Tp x) (Tq x) = …
    refine sum_congr rfl fun u hu => sum_congr rfl fun v hv => ?_
    --> u : ℕ;  hu : u ∈ range TnU;  v : ℕ;  hv : v ∈ range TnU
    --> ⊢ (Sx (Tp u) (Tq u) (Tp v) (Tq v) - Sx (Tp u) (Tq u) (Tq v) (Tp v) - (Sx (Tq u) (Tp u) (Tp v) (Tq v) - Sx (Tq u) (Tp u) (Tq v) (Tp v))) * m.Γ (Tp u) (Tq u) (Tp v) (Tq v) = TX0 u v * inner ℝ ((fun u => Ap ψ (Tp u) (Tq u)) u) ((fun u => Ap ψ (Tp u) (Tq u)) v)
    rw [mem_range] at hu hv
    --> hu : u < TnU;  hv : v < TnU
    obtain ⟨u1,u2,u3⟩ := pr T hu
    --> u1 : Tp u < 2 * Bn;  u2 : Tq u < 2 * Bn;  u3 : Tq u / Bn ≤ Tp u / Bn
    obtain ⟨v1,v2,v3⟩ := pr T hv
    --> v1 : Tp v < 2 * Bn;  v2 : Tq v < 2 * Bn;  v3 : Tq v / Bn ≤ Tp v / Bn
    rw [TX0, if_pos ⟨hu,hv⟩]; split_ifs with h
    --> h : Tp u / Bn = Tp v / Bn ∧ Tq u / Bn = Tq v / Bn
    --> ⊢ … = (Sx (Tp u) (Tq u) (Tp v) (Tq v) - Sx (Tp u) (Tq u) (Tq v) (Tp v) - Sx (Tq u) (Tp u) (Tp v) (Tq v) + Sx (Tq u) (Tp u) (Tq v) (Tp v)) * …
    · have r p := (BB.trial_orb p).rapid
      --> r : ∀ (p : ℕ), Rapid (BB.orb p)
      rw [g2 _ u1 _ u2 _ v1 _ v2 h.1 h.2]; simp only [Ap, A2, ← h.1, ← h.2]
      --> ⊢ … * spinRdm₂ 6 ψ (Tp u / Bn) (Tq u / Bn) (BB.orb (Tp u % Bn)) (BB.orb (Tq u % Bn)) (BB.orb (Tp v % Bn)) (BB.orb (Tq v % Bn)) = … * inner ℝ ((destroy (Tq u / Bn) (BB.orb (Tq u % Bn))) ((destroy (Tp u / Bn) (BB.orb (Tp u % Bn))) (embed 6 ψ))) ((destroy (Tq u / Bn) (BB.orb (Tq v % Bn))) ((destroy (Tp u / Bn) (BB.orb (Tp v % Bn))) (embed 6 ψ)))
      rw [inner_destroy₂ _ _ C.hP C.hψ.rapid (r _) (r _) (r _) (r _)]; /-> ⊢ … = … * spinRdm₂ 6 ψ (Tp u / Bn) (Tq u / Bn) (BB.orb (Tp u % Bn)) (BB.orb (Tq u % Bn)) (BB.orb (Tp v % Bn)) (BB.orb (Tq v % Bn)) -/ ring
    --> h : ¬(Tp u / Bn = Tp v / Bn ∧ Tq u / Bn = Tq v / Bn)
    --> ⊢ (Sx (Tp u) (Tq u) (Tp v) (Tq v) - Sx (Tp u) (Tq u) (Tq v) (Tp v) - (Sx (Tq u) (Tp u) (Tp v) (Tq v) - Sx (Tq u) (Tp u) (Tq v) (Tp v))) * m.Γ (Tp u) (Tq u) (Tp v) (Tq v) = 0 * inner ℝ ((fun u => Ap ψ (Tp u) (Tq u)) u) ((fun u => Ap ψ (Tp u) (Tq u)) v)
    · rw [m.Γ_eq_zero _ _ _ _ (by omega)]; /-> ⊢ (Sx (Tp u) (Tq u) (Tp v) (Tq v) - Sx (Tp u) (Tq u) (Tq v) (Tp v) - (Sx (Tq u) (Tp u) (Tp v) (Tq v) - Sx (Tq u) (Tp u) (Tq v) (Tp v))) * 0 = 0 * inner ℝ ((fun u => Ap ψ (Tp u) (Tq u)) u) ((fun u => Ap ψ (Tp u) (Tq u)) v) -/ simp
  have h1 := qf_nn (I := range (2*Bn)) T.2.2.2.2.2.2.1 fun p => m.a p m.Ψ
  --> h1 : 0 ≤ qf (range (2 * Bn)) (fun p q => (if p / Bn = q / Bn then TF (p % Bn) (q % Bn) else 0) - Sh p q) fun p => (m.a p) m.Ψ
  have e1 : ∑ p∈range (2*Bn), ∑ q∈range (2*Bn), (if p/Bn=q/Bn then TF (p%Bn) (q%Bn) else 0)*m.γ p q=∑ s∈range 2, ∑ p∈range Bn, ∑ q∈range Bn, TF p q*spinRdm₁ 6 ψ s (BB.orb p) (BB.orb q) := by
    let F (s p t q : ℕ) : ℝ := if s=t then TF p q*spinRdm₁ 6 ψ s (BB.orb p) (BB.orb q) else 0
    refine Eq.trans (sum_congr rfl fun p hp => sum_congr rfl fun q hq => ?_) ((sp2 fun s p => ∑ q∈range (2*Bn), F s p (q/Bn) (q%Bn)).trans ?_)
    --> p : ℕ;  hp : p ∈ range (2 * Bn);  q : ℕ;  hq : q ∈ range (2 * Bn)
    --> ⊢ (if p / Bn = q / Bn then TF (p % Bn) (q % Bn) else 0) * m.γ p q = F (p / Bn) (p % Bn) (q / Bn) (q % Bn)
    · simp only [F]; split_ifs with h
      --> h : p / Bn = q / Bn
      --> ⊢ TF (p % Bn) (q % Bn) * m.γ p q = TF (p % Bn) (q % Bn) * spinRdm₁ 6 ψ (p / Bn) (BB.orb (p % Bn)) (BB.orb (q % Bn))
      · rw [g1 p (mem_range.1 hp) q (mem_range.1 hq) h]
      --> h : ¬p / Bn = q / Bn  ⊢ 0 * m.γ p q = 0
      · simp
    --> ⊢ ∑ p ∈ range Bn, ∑ q ∈ range (2 * Bn), F 0 p (q / Bn) (q % Bn) + ∑ p ∈ range Bn, ∑ q ∈ range (2 * Bn), F 1 p (q / Bn) (q % Bn) = …
    · simp only [sp2 (F _ _)]; /-> ⊢ ∑ x ∈ range Bn, (∑ p ∈ range Bn, F 0 x 0 p + ∑ p ∈ range Bn, F 0 x 1 p) + ∑ x ∈ range Bn, (∑ p ∈ range Bn, F 1 x 0 p + ∑ p ∈ range Bn, F 1 x 1 p) = … -/ simp [F, sum_range_succ _ 1]
  have g p q : inner ℝ (m.a p m.Ψ) (m.a q m.Ψ)=m.γ p q := rfl
  simp only [qf, g, sub_mul, sum_sub_distrib, Nat.cast_zero, e1] at h1
  --> h1 : 0 ≤ ∑ s ∈ range 2, ∑ p ∈ range Bn, ∑ q ∈ range Bn, TF p q * spinRdm₁ 6 ψ s (BB.orb p) (BB.orb q) - ∑ x ∈ range (2 * Bn), ∑ x_1 ∈ range (2 * Bn), Sh x x_1 * m.γ x x_1
  rw [Sd.ev, e2] at s; /-> s : 0 ≤ Se + ∑ p ∈ range (2 * Bn), ∑ q ∈ range (2 * Bn), Sh p q * m.γ p q + qf (range TnU) TX0 fun u => Ap ψ (Tp u) (Tq u) -/ linarith
end Tw
end
end

-- Module Split
def Split.Facts : Prop :=
  (((0 : ℝ) < (Numerics.«Xeps»)) ∧ (((0 : ℝ) < (Numerics.«Xtau»)) ∧ (((0 : ℕ) < (Numerics.«BJ»)) ∧ ((Numerics.«Bga» (0 : ℕ)) = (0 : ℝ))))) ∧
  (∀ «j» : ℕ, «j» < (Numerics.«XJ») → (((0 : ℝ) < (Numerics.«Xc» «j»)) ∧ (((0 : ℝ) < (Numerics.«Xg» «j»)) ∧ (∀ «g» : ℕ, «g» < … (the rest restates the numerics in Lean)
section
open Finset Real QM Numerics MeasureTheory
set_option maxHeartbeats 400000
noncomputable section
namespace Sp
open Bz Ge Tw
lemma ons {ι} {e : ℝ} (he : 0<e) (S : Finset ι) (s M z : ι → ℝ) (hs : ∀ a∈S, 0<s a) (x : Config 10) :
    ∑ i, ∑ a∈S, M a*Gs (1/(e+s a)) (z a) (x i) - (5+(∑ a∈S, ∑ b∈S, M a*√(e+s a)^3*(exp (-(z a-z b)^2/(s a+s b))/√(s a+s b)^3)*(M b*√(e+s b)^3))/(2*√(e+e)^3))
      ≤ ∑ i, ∑ j∈Iio i, exp (-‖x i-x j‖^2/(e+e)) := by
  have N : 0<√(e+e)^3 := by positivity
  have k := (posKernel_cloud_overlap (X := Space×{t:ℝ // 0<t}) (fun p => p.1) (s := fun p => p.2.1) fun p => p.2.2).onsager
    (fun i => (x i,⟨e,he⟩)) S.attach (fun a => M a*√(e+s a)^3/√(e+e)^3) (fun a => (zpt (z a),⟨s a,hs a a.2⟩))
  refine le_trans (le_of_eq ?_) ((mul_le_mul_of_nonneg_left k N.le).trans (le_of_eq ?_))
  · simp only [sum_sub_distrib, mul_sub, sub_sub, mul_add]; congr 1
    --> ⊢ … = √(e + e) ^ 3 * ∑ x_1, ∑ x_2 ∈ S.attach, M ↑x_2 * √(e + s ↑x_2) ^ 3 / √(e + e) ^ 3 * (rexp (-‖x x_1 - zpt (z ↑x_2)‖ ^ 2 / (e + s ↑x_2)) / √(e + s ↑x_2) ^ 3)
    · simp only [mul_sum]; refine sum_congr rfl fun i _ => ?_
      --> i : Fin 10;  x✝ : i ∈ univ
      --> ⊢ … = ∑ i_1 ∈ S.attach, √(e + e) ^ 3 * (M ↑i_1 * √(e + s ↑i_1) ^ 3 / √(e + e) ^ 3 * (rexp (-‖x i - zpt (z ↑i_1)‖ ^ 2 / (e + s ↑i_1)) / √(e + s ↑i_1) ^ 3))
      rw [← sum_attach S]; refine sum_congr rfl fun a _ => ?_
      --> a : ↥S;  x✝ : a ∈ S.attach
      --> ⊢ M ↑a * Gs (1 / (e + s ↑a)) (z ↑a) (x i) = √(e + e) ^ 3 * (M ↑a * √(e + s ↑a) ^ 3 / √(e + e) ^ 3 * (rexp (-‖x i - zpt (z ↑a)‖ ^ 2 / (e + s ↑a)) / √(e + s ↑a) ^ 3))
      have := hs a a.2
      --> this : 0 < s ↑a
      rw [Gs, show -(1/(e+s a))*‖x i-zpt (z a)‖^2 = -‖x i-zpt (z a)‖^2/(e+s a) by ring]
      --> ⊢ M ↑a * … = √(e + e) ^ 3 * (M ↑a * √(e + s ↑a) ^ 3 / √(e + e) ^ 3 * (rexp (-‖x i - zpt (z ↑a)‖ ^ 2 / (e + s ↑a)) / √(e + s ↑a) ^ 3))
      generalize rexp _ = E; /-> E : ℝ  ⊢ M ↑a * E = √(e + e) ^ 3 * (M ↑a * √(e + s ↑a) ^ 3 / √(e + e) ^ 3 * (E / √(e + s ↑a) ^ 3)) -/ field_simp
    --> ⊢ 5 + … = √(e + e) ^ 3 * ∑ x_1, rexp (-‖x x_1 - x x_1‖ ^ 2 / (e + e)) / √(e + e) ^ 3 / 2 + √(e + e) ^ 3 * ((∑ x ∈ S.attach, ∑ x_1 ∈ S.attach, M ↑x * √(e + s ↑x) ^ 3 / √(e + e) ^ 3 * (rexp (-‖zpt (z ↑x) - zpt (z ↑x_1)‖ ^ 2 / (s ↑x + s ↑x_1)) / √(s ↑x + s ↑x_1) ^ 3) * (M ↑x_1 * √(e + s ↑x_1) ^ 3 / √(e + e) ^ 3)) / 2)
    congr 1
    --> ⊢ 5 = √(e + e) ^ 3 * ∑ x_1, rexp (-‖x x_1 - x x_1‖ ^ 2 / (e + e)) / √(e + e) ^ 3 / 2
    · simp; field_simp; /-> ⊢ 5 * 2 = 10 -/ norm_num
    --> ⊢ (∑ a ∈ S, ∑ b ∈ S, M a * √(e + s a) ^ 3 * (rexp (-(z a - z b) ^ 2 / (s a + s b)) / √(s a + s b) ^ 3) * (M b * √(e + s b) ^ 3)) / (2 * √(e + e) ^ 3) = √(e + e) ^ 3 * ((∑ x ∈ S.attach, ∑ x_1 ∈ S.attach, M ↑x * √(e + s ↑x) ^ 3 / √(e + e) ^ 3 * (rexp (-‖zpt (z ↑x) - zpt (z ↑x_1)‖ ^ 2 / (s ↑x + s ↑x_1)) / √(s ↑x + s ↑x_1) ^ 3) * (M ↑x_1 * √(e + s ↑x_1) ^ 3 / √(e + e) ^ 3)) / 2)
    simp only [sum_div, mul_sum]; rw [← sum_attach S]; refine sum_congr rfl fun a _ => ?_
    --> a : ↥S;  x✝ : a ∈ S.attach
    --> ⊢ ∑ i ∈ S, M ↑a * √(e + s ↑a) ^ 3 * (rexp (-(z ↑a - z i) ^ 2 / (s ↑a + s i)) / √(s ↑a + s i) ^ 3) * (M i * √(e + s i) ^ 3) / (2 * √(e + e) ^ 3) = ∑ i ∈ S.attach, √(e + e) ^ 3 * (M ↑a * √(e + s ↑a) ^ 3 / √(e + e) ^ 3 * (rexp (-‖zpt (z ↑a) - zpt (z ↑i)‖ ^ 2 / (s ↑a + s ↑i)) / √(s ↑a + s ↑i) ^ 3) * (M ↑i * √(e + s ↑i) ^ 3 / √(e + e) ^ 3) / 2)
    rw [← sum_attach S]; refine sum_congr rfl fun b _ => ?_
    --> b : ↥S;  x✝ : b ∈ S.attach
    --> ⊢ M ↑a * √(e + s ↑a) ^ 3 * (rexp (-(z ↑a - z ↑b) ^ 2 / (s ↑a + s ↑b)) / √(s ↑a + s ↑b) ^ 3) * (M ↑b * √(e + s ↑b) ^ 3) / (2 * √(e + e) ^ 3) = √(e + e) ^ 3 * (… * (rexp (-‖zpt (z ↑a) - zpt (z ↑b)‖ ^ 2 / (s ↑a + s ↑b)) / √(s ↑a + s ↑b) ^ 3) * (M ↑b * √(e + s ↑b) ^ 3 / √(e + e) ^ 3) / 2)
    rw [zpt_dist, sq_abs]; generalize rexp _ / _ = E; generalize √(e+e)^3 = n at N; /-> E n : ℝ;  N : 0 < n  ⊢ M ↑a * √(e + s ↑a) ^ 3 * E * (M ↑b * √(e + s ↑b) ^ 3) / (2 * n) = n * (M ↑a * √(e + s ↑a) ^ 3 / n * E * (M ↑b * √(e + s ↑b) ^ 3 / n) / 2) -/ field_simp
  --> ⊢ √(e + e) ^ 3 * ∑ i, ∑ j < i, rexp (-‖(x i, ⟨e, he⟩).1 - (x j, ⟨e, he⟩).1‖ ^ 2 / (↑(x i, ⟨e, he⟩).2 + ↑(x j, ⟨e, he⟩).2)) / √(↑(x i, ⟨e, he⟩).2 + ↑(x j, ⟨e, he⟩).2) ^ 3 = …
  · simp only [mul_sum]; /-> ⊢ ∑ x_1, ∑ i < x_1, √(e + e) ^ 3 * (rexp (-‖x x_1 - x i‖ ^ 2 / (e + e)) / √(e + e) ^ 3) = … -/ exact sum_congr rfl fun i _ => sum_congr rfl fun j _ => mul_div_cancel₀ _ N.ne'
def W (y z : Space) : ℝ := Kg XJ Xc Xg y z
def Hn (x : Space) : ℝ := ∑ A∈range 2, nucq A*(1/‖x-zpt (nucz A)‖^2+1/‖x-zpt (-nucz A)‖^2)
def w (y : Config 2) : ℝ := Xtau⁻¹*(1/‖y 0-y 1‖-W (y 0) (y 1)+Xc0)
def MF (j : ℕ) := Vg (Cng+1) Cg (XM j)
lemma q0 : nucq 0=5 := by norm_num [nucq]
lemma q1 : nucq 1=1 := by norm_num [nucq]
lemma onsW (H : Split.Facts) (x : Config 10) : ∑ i, ∑ j∈range XJ, Xc j*MF j (x i) - ∑ j∈range XJ, Xc j*(5+Xnr j) ≤ ∑ i, ∑ j∈Iio i, W (x i) (x j) := by
  have e : ∑ i, ∑ j∈Iio i, W (x i) (x j) = ∑ k∈range XJ, Xc k*∑ i, ∑ j∈Iio i, exp (-Xg k*‖x i-x j‖^2) := by
    simp only [W, Kg, mul_sum]; rw [sum_comm (s := range XJ)]; /-> ⊢ ∑ i, ∑ j < i, ∑ j_1 ∈ range XJ, Xc j_1 * rexp (-Xg j_1 * ‖x i - x j‖ ^ 2) = ∑ y, ∑ x_1 ∈ range XJ, ∑ i < y, Xc x_1 * rexp (-Xg x_1 * ‖x y - x i‖ ^ 2) -/ exact sum_congr rfl fun _ _ => sum_comm
  rw [e, sum_comm, ← sum_sub_distrib]; refine sum_le_sum fun j hj => ?_
  --> j : ℕ;  hj : j ∈ range XJ
  --> ⊢ ∑ x_1, Xc j * MF j (x x_1) - Xc j * (5 + Xnr j) ≤ Xc j * ∑ i, ∑ j_1 < i, rexp (-Xg j * ‖x i - x j_1‖ ^ 2)
  obtain ⟨c, g, s⟩ := H.2.1 j (mem_range.1 hj)
  --> c : 0 < Xc j;  g : 0 < Xg j;  s : ∀ g < Cng + 1, 0 < Xs j g
  rw [← mul_sum, ← mul_sub]; refine mul_le_mul_of_nonneg_left ?_ c.le
  --> ⊢ ∑ i, MF j (x i) - (5 + Xnr j) ≤ ∑ i, ∑ j_1 < i, rexp (-Xg j * ‖x i - x j_1‖ ^ 2)
  have := ons (e := Xse j) (by unfold Xse; positivity) (range (Cng+1)×ˢrange 2×ˢrange 2) (fun a => Xs j a.1) (fun a => XM j a.1 a.2.1) (fun a => sg a.2.2*nucz a.2.1)
    (fun a h => s _ (mem_range.1 (mem_product.1 h).1)) x
  refine le_trans (le_of_eq ?_) (this.trans (le_of_eq ?_))
  · simp only [sum_product, MF, Vg]; congr 1
    --> ⊢ ∑ i, ∑ j_1 ∈ range (Cng + 1), ∑ A ∈ range 2, XM j j_1 A * Gss (Cg j_1) (nucz A) (x i) = ∑ x_1, ∑ x_2 ∈ range (Cng + 1), ∑ x_3 ∈ range 2, ∑ x_4 ∈ range 2, XM j x_2 x_3 * Gs (1 / (Xse j + Xs j x_2)) (sg x_4 * nucz x_3) (x x_1)
    refine sum_congr rfl fun i _ => sum_congr rfl fun a _ => sum_congr rfl fun A _ => ?_
    --> i : Fin 10;  x✝² : i ∈ univ;  a : ℕ;  x✝¹ : a ∈ range (Cng + 1);  A : ℕ;  x✝ : A ∈ range 2
    --> ⊢ XM j a A * Gss (Cg a) (nucz A) (x i) = ∑ x_1 ∈ range 2, XM j a A * Gs (1 / (Xse j + Xs j a)) (sg x_1 * nucz A) (x i)
    by_cases h : Xf j a=1 <;> simp [XM, Xs, h, sum_range_succ, Gss, mul_add]
  --> ⊢ ∑ i, ∑ j_1 < i, rexp (-‖x i - x j_1‖ ^ 2 / (Xse j + Xse j)) = ∑ i, ∑ j_1 < i, rexp (-Xg j * ‖x i - x j_1‖ ^ 2)
  · refine sum_congr rfl fun i _ => sum_congr rfl fun k _ => ?_
    --> i : Fin 10;  x✝¹ : i ∈ univ;  k : Fin 10;  x✝ : k ∈ Iio i
    --> ⊢ rexp (-‖x i - x k‖ ^ 2 / (Xse j + Xse j)) = rexp (-Xg j * ‖x i - x k‖ ^ 2)
    congr 1; unfold Xse; field_simp; /-> ⊢ -(‖x i - x k‖ ^ 2 * 2) = -(‖x i - x k‖ ^ 2 * (1 + 1)) -/ ring
lemma one (H : Split.Facts) (x : Space) (h : ∀ A, x≠zpt (nucz A) ∧ x≠zpt (-nucz A)) :
    Xtau*vC x ≤ ∑ j∈range XJ, Xc j*MF j x - Vn x + (12*Xcc+2*(Xk 0+Xk 1)) + Xeps*Hn x := by
  obtain ⟨-, -, v, pa, -⟩ := H
  --> v : ∀ g < Cng + 1, ∀ a < 2, Xtau * CV g a ≤ XV g a
  have nu : ∀ z, x≠zpt z → 1/‖x-zpt z‖ ≤ ∑ j∈range (Cng+1), XG j*Gs (Cg j) z x + Xcc + Xeps*(1/‖x-zpt z‖^2) := fun z h => by
    --> z : ℝ;  h : x ≠ zpt z
    --> ⊢ 1 / ‖x - zpt z‖ ≤ ∑ j ∈ range (Cng + 1), XG j * Gs (Cg j) z x + Xcc + Xeps * (1 / ‖x - zpt z‖ ^ 2)
    have r0 := norm_pos_iff.2 (sub_ne_zero.2 h)
    --> r0 : 0 < ‖x - zpt z‖
    have := pw_nonneg (Xpac 0) (Xpak 0) (Xpaa 0) _ Xpax (pa 0 one_pos) (by simp [Xpax]) r0.le
    --> this : 0 ≤ Xeps + -1 * ‖x - zpt z‖ + Xcc * ‖x - zpt z‖ ^ 2 + ∑ i ∈ range 1, ∑ j ∈ range (Cng + 1), Xpac 0 i j * trm (Xpak 0 i j) (Xpaa 0 i j) ‖x - zpt z‖
    simp only [sum_range_one, Xpac, Xpak, Xpaa, trm] at this
    --> this : 0 ≤ … + ∑ j ∈ range (Cng + 1), XG j * (‖x - zpt z‖ ^ 2 * rexp (-Cg j * ‖x - zpt z‖ ^ 2))
    have e : ∑ j∈range (Cng+1), XG j*(‖x-zpt z‖^2*exp (-Cg j*‖x-zpt z‖^2)) = ‖x-zpt z‖^2*∑ j∈range (Cng+1), XG j*Gs (Cg j) z x := by
      simp only [Gs, mul_sum]; /-> ⊢ … = ∑ i ∈ range (Cng + 1), ‖x - zpt z‖ ^ 2 * (XG i * rexp (-Cg i * ‖x - zpt z‖ ^ 2)) -/ exact sum_congr rfl fun _ _ => by ring
    rw [e] at this; field_simp; /-> this : 0 ≤ … + ‖x - zpt z‖ ^ 2 * ∑ j ∈ range (Cng + 1), XG j * Gs (Cg j) z x  ⊢ ‖x - zpt z‖ ≤ ‖x - zpt z‖ ^ 2 * (∑ x_1 ∈ range (Cng + 1), XG x_1 * Gs (Cg x_1) z x + Xcc) + Xeps -/ linarith
  have a : Xtau*vC x ≤ Vg (Cng+1) Cg XV x := by
    simp only [vC, Vg, mul_sum, ← mul_assoc]
    --> ⊢ ∑ x_1 ∈ range (Cng + 1), ∑ x_2 ∈ range 2, Xtau * CV x_1 x_2 * Gss (Cg x_1) (nucz x_2) x ≤ ∑ j ∈ range (Cng + 1), ∑ A ∈ range 2, XV j A * Gss (Cg j) (nucz A) x
    exact sum_le_sum fun g hg => sum_le_sum fun A hA => mul_le_mul_of_nonneg_right (v g (mem_range.1 hg) A (mem_range.1 hA)) (by unfold Gss Gs; /-> g : ℕ;  hg : g ∈ range (Cng + 1);  A : ℕ;  hA : A ∈ range 2  ⊢ 0 ≤ rexp (-Cg g * ‖x - zpt (nucz A)‖ ^ 2) + rexp (-Cg g * ‖x - zpt (-nucz A)‖ ^ 2) -/ positivity)
  have b : Vg (Cng+1) Cg XV x = ∑ j∈range XJ, Xc j*MF j x - ∑ A∈range 2, nucq A*(∑ j∈range (Cng+1), XG j*Gs (Cg j) (nucz A) x+∑ j∈range (Cng+1), XG j*Gs (Cg j) (-nucz A) x) + 2*(Xk 0+Xk 1) := by
    simp only [Vg, XV, add_mul, sub_mul, sum_add_distrib, sum_sub_distrib]; congr 1; congr 1
    --> ⊢ ∑ x_1 ∈ range (Cng + 1), ∑ x_2 ∈ range 2, (∑ j ∈ range XJ, Xc j * XM j x_1 x_2) * Gss (Cg x_1) (nucz x_2) x = ∑ j ∈ range XJ, Xc j * MF j x
    · simp only [MF, Vg, mul_sum, sum_mul, mul_assoc]; rw [sum_comm (s := range XJ)]; /-> ⊢ ∑ x_1 ∈ range (Cng + 1), ∑ x_2 ∈ range 2, ∑ x_3 ∈ range XJ, Xc x_3 * (XM x_3 x_1 x_2 * Gss (Cg x_1) (nucz x_2) x) = ∑ y ∈ range (Cng + 1), ∑ x_1 ∈ range XJ, ∑ i ∈ range 2, Xc x_1 * (XM x_1 y i * Gss (Cg y) (nucz i) x) -/ exact sum_congr rfl fun _ _ => sum_comm
    --> ⊢ ∑ x_1 ∈ range (Cng + 1), ∑ x_2 ∈ range 2, nucq x_2 * XG x_1 * Gss (Cg x_1) (nucz x_2) x = …
    · rw [sum_comm]; simp only [← sum_add_distrib, mul_sum, Gss]; /-> ⊢ ∑ y ∈ range 2, ∑ x_1 ∈ range (Cng + 1), nucq y * XG x_1 * (Gs (Cg x_1) (nucz y) x + Gs (Cg x_1) (-nucz y) x) = ∑ x_1 ∈ range 2, ∑ i ∈ range (Cng + 1), nucq x_1 * (XG i * Gs (Cg i) (nucz x_1) x + XG i * Gs (Cg i) (-nucz x_1) x) -/ exact sum_congr rfl fun _ _ => sum_congr rfl fun _ _ => by ring
    --> ⊢ ∑ x_1 ∈ range (Cng + 1), ∑ x_2 ∈ range 2, (if x_1 = 0 then Xk x_2 else 0) * Gss (Cg x_1) (nucz x_2) x = 2 * (Xk 0 + Xk 1)
    · have c : Cg 0=0 := by norm_num [Cg]
      rw [sum_range_succ']; simp [c, Gss, Gs, sum_range_succ]; /-> ⊢ Xk 0 * (1 + 1) + Xk 1 * (1 + 1) = 2 * (Xk 0 + Xk 1) -/ ring
  rw [b] at a; simp only [Vn, Hn, sum2, q0, q1] at a ⊢
  --> a : Xtau * vC x ≤ ∑ j ∈ range XJ, Xc j * MF j x - (5 * (∑ j ∈ range (Cng + 1), XG j * Gs (Cg j) (nucz 0) x + ∑ j ∈ range (Cng + 1), XG j * Gs (Cg j) (-nucz 0) x) + 1 * (∑ j ∈ range (Cng + 1), XG j * Gs (Cg j) (nucz 1) x + ∑ j ∈ range (Cng + 1), XG j * Gs (Cg j) (-nucz 1) x)) + 2 * (Xk 0 + Xk 1)
  --> ⊢ Xtau * vC x ≤ ∑ j ∈ range XJ, Xc j * MF j x - (5 * (1 / ‖x - zpt (nucz 0)‖ + 1 / ‖x - zpt (-nucz 0)‖) + 1 * (1 / ‖x - zpt (nucz 1)‖ + 1 / ‖x - zpt (-nucz 1)‖)) + (12 * Xcc + 2 * (Xk 0 + Xk 1)) + Xeps * (5 * (1 / ‖x - zpt (nucz 0)‖ ^ 2 + 1 / ‖x - zpt (-nucz 0)‖ ^ 2) + 1 * (1 / ‖x - zpt (nucz 1)‖ ^ 2 + 1 / ‖x - zpt (-nucz 1)‖ ^ 2))
  linarith [nu _ (h 0).1, nu _ (h 0).2, nu _ (h 1).1, nu _ (h 1).2]
lemma knn (H : Split.Facts) (y z : Space) : 0≤BB.K y z := by
  obtain ⟨⟨-, -, j, g⟩, -, -, -, pb, -⟩ := H
  --> j : 0 < BJ;  g : Bga 0 = 0
  obtain ⟨n, hn⟩ := Nat.exists_eq_add_one_of_ne_zero j.ne'
  --> n : ℕ;  hn : BJ = n + 1
  have := pw_nonneg (Xpbc 0) (Xpbk 0) (Xpba 0) _ Xpbx (pb 0 one_pos) (by simp [Xpbx]) (norm_nonneg (y-z))
  --> this : 0 ≤ Bco 0 + 0 * ‖y - z‖ + 0 * ‖y - z‖ ^ 2 + ∑ i ∈ range 1, ∑ j ∈ range BJ, Xpbc 0 i j * trm (Xpbk 0 i j) (Xpba 0 i j) ‖y - z‖
  refine this.trans (le_of_eq ?_)
  --> ⊢ Bco 0 + 0 * ‖y - z‖ + 0 * ‖y - z‖ ^ 2 + ∑ i ∈ range 1, ∑ j ∈ range BJ, Xpbc 0 i j * trm (Xpbk 0 i j) (Xpba 0 i j) ‖y - z‖ = BB.K y z
  change _=Kg BJ Bco Bga y z
  --> ⊢ … = Kg BJ Bco Bga y z
  rw [sum_range_one, Kg, hn, sum_range_succ', sum_range_succ']; /-> ⊢ … + (∑ k ∈ range n, Xpbc 0 0 (k + 1) * trm (Xpbk 0 0 (k + 1)) (Xpba 0 0 (k + 1)) ‖y - z‖ + Xpbc 0 0 0 * trm (Xpbk 0 0 0) (Xpba 0 0 0) ‖y - z‖) = ∑ k ∈ range n, Bco (k + 1) * rexp (-Bga (k + 1) * ‖y - z‖ ^ 2) + Bco 0 * rexp (-Bga 0 * ‖y - z‖ ^ 2) -/ simp [Xpbc, Xpbk, Xpba, trm, g, add_comm]
lemma kle (H : Split.Facts) (y : Config 2) (h : y 0≠y 1) : 1≤BB.K (y 0) (y 1)*w y := by
  obtain ⟨⟨-, t, j, g⟩, -, -, -, -, pc, -⟩ := H
  --> t : 0 < Xtau;  j : 0 < BJ;  g : Bga 0 = 0
  obtain ⟨n, hn⟩ := Nat.exists_eq_add_one_of_ne_zero j.ne'
  --> n : ℕ;  hn : BJ = n + 1
  have r0 := norm_pos_iff.2 (sub_ne_zero.2 h)
  --> r0 : 0 < ‖y 0 - y 1‖
  have := pw_nonneg (Xpcc 0) (Xpck 0) (Xpca 0) _ Xpcx (pc 0 one_pos) (by simp [Xpcx]) r0.le
  --> this : 0 ≤ Bco 0 + (Bco 0 * Xc0 - Xtau) * ‖y 0 - y 1‖ + 0 * ‖y 0 - y 1‖ ^ 2 + ∑ i ∈ range BJ, ∑ j ∈ range (XJ + 2), Xpcc 0 i j * trm (Xpck 0 i j) (Xpca 0 i j) ‖y 0 - y 1‖
  change _≤Kg BJ Bco Bga _ _*_
  --> ⊢ 1 ≤ Kg BJ Bco Bga (y 0) (y 1) * w y
  simp only [w, W, Kg]; generalize ‖y 0-y 1‖=r at *
  --> r : ℝ;  r0 : 0 < r
  --> this : 0 ≤ Bco 0 + (Bco 0 * Xc0 - Xtau) * r + 0 * r ^ 2 + ∑ i ∈ range BJ, ∑ j ∈ range (XJ + 2), Xpcc 0 i j * trm (Xpck 0 i j) (Xpca 0 i j) r
  --> ⊢ 1 ≤ (∑ j ∈ range BJ, Bco j * rexp (-Bga j * r ^ 2)) * (Xtau⁻¹ * (1 / r - ∑ j ∈ range XJ, Xc j * rexp (-Xg j * r ^ 2) + Xc0))
  set V := ∑ j∈range XJ, Xc j*exp (-Xg j*r^2) with hV
  --> ⊢ 1 ≤ (∑ j ∈ range BJ, Bco j * rexp (-Bga j * r ^ 2)) * (Xtau⁻¹ * (1 / r - V + Xc0))
  have e i : ∑ j∈range XJ, Xpcc 0 i (j+1+1)*trm (Xpck 0 i (j+1+1)) (Xpca 0 i (j+1+1)) r = -(Bco i*exp (-Bga i*r^2)*r)*V := by
    rw [hV, mul_sum]; refine sum_congr rfl fun j _ => ?_
    --> j : ℕ;  x✝ : j ∈ range XJ  ⊢ … = … * (Xc j * rexp (-Xg j * r ^ 2))
    have : ¬ j+1+1<2 := by omega
    simp only [Xpcc, Xpck, Xpca, trm, if_neg this, show j+1+1-2=j from rfl, Nat.succ_ne_zero, if_false, neg_add, add_mul, exp_add]; /-> ⊢ -(Bco i * Xc j) * (r ^ 1 * (rexp (-Bga i * r ^ 2) * rexp (-Xg j * r ^ 2))) = … -/ ring
  have e2 i : ∑ j∈range (XJ+2), Xpcc 0 (i+1) j*trm (Xpck 0 (i+1) j) (Xpca 0 (i+1) j) r = Bco (i+1)*exp (-Bga (i+1)*r^2)*(1-r*V+Xc0*r) := by
    rw [sum_range_succ', sum_range_succ', e]; simp [Xpcc, Xpck, Xpca, trm]; /-> ⊢ -(Bco (i + 1) * rexp (-(Bga (i + 1) * r ^ 2)) * r * V) + Bco (i + 1) * Xc0 * (r * rexp (-(Bga (i + 1) * r ^ 2))) + Bco (i + 1) * rexp (-(Bga (i + 1) * r ^ 2)) = Bco (i + 1) * rexp (-(Bga (i + 1) * r ^ 2)) * (1 - r * V + Xc0 * r) -/ ring
  have e3 : ∑ j∈range (XJ+2), Xpcc 0 0 j*trm (Xpck 0 0 j) (Xpca 0 0 j) r = -(Bco 0*r*V) := by
    rw [sum_range_succ', sum_range_succ', e]; /-> ⊢ -(Bco 0 * rexp (-Bga 0 * r ^ 2) * r) * V + Xpcc 0 0 (0 + 1) * trm (Xpck 0 0 (0 + 1)) (Xpca 0 0 (0 + 1)) r + Xpcc 0 0 0 * trm (Xpck 0 0 0) (Xpca 0 0 0) r = -(Bco 0 * r * V) -/ simp [Xpcc, g]
  rw [hn, sum_range_succ' _ n] at this ⊢; simp only [e2, e3, ← sum_mul] at this
  --> this : 0 ≤ … + ((∑ i ∈ range n, Bco (i + 1) * rexp (-Bga (i + 1) * r ^ 2)) * (1 - r * V + Xc0 * r) + -(Bco 0 * r * V))
  --> ⊢ 1 ≤ (∑ k ∈ range n, Bco (k + 1) * rexp (-Bga (k + 1) * r ^ 2) + Bco 0 * rexp (-Bga 0 * r ^ 2)) * (Xtau⁻¹ * (1 / r - V + Xc0))
  generalize ∑ i∈range n, Bco (i+1)*exp (-Bga (i+1)*r^2) = U at *
  --> U : ℝ
  --> this : 0 ≤ Bco 0 + (Bco 0 * Xc0 - Xtau) * r + 0 * r ^ 2 + (U * (1 - r * V + Xc0 * r) + -(Bco 0 * r * V))
  --> ⊢ 1 ≤ (U + Bco 0 * rexp (-Bga 0 * r ^ 2)) * (Xtau⁻¹ * (1 / r - V + Xc0))
  simp only [g, neg_zero, zero_mul, exp_zero, mul_one]; field_simp; /-> ⊢ Xtau * r ≤ (U + Bco 0) * (1 - r * V + r * Xc0) -/ linarith
lemma tW {N} (i j : Fin N) (H : Split.Facts) : Weight fun x : Config N => W (x i) (x j) := by
  have : Slow fun x : Config N => W (x i) (x j) := by
    refine Slow.of_bounded (by unfold W Kg; fun_prop) (∑ k∈range XJ, |Xc k|) fun x => ?_
    --> x : Config N  ⊢ |W (x i) (x j)| ≤ ∑ k ∈ range XJ, |Xc k|
    unfold W Kg
    --> ⊢ |∑ j_1 ∈ range XJ, Xc j_1 * rexp (-Xg j_1 * ‖x i - x j‖ ^ 2)| ≤ ∑ k ∈ range XJ, |Xc k|
    refine (abs_sum_le_sum_abs _ _).trans (sum_le_sum fun k hk => ?_)
    --> k : ℕ;  hk : k ∈ range XJ  ⊢ |Xc k * rexp (-Xg k * ‖x i - x j‖ ^ 2)| ≤ |Xc k|
    have := (H.2.1 k (mem_range.1 hk)).2.1
    --> this : 0 < Xg k
    rw [abs_mul, abs_exp]; /-> ⊢ |Xc k| * rexp (-Xg k * ‖x i - x j‖ ^ 2) ≤ |Xc k| -/ exact mul_le_of_le_one_right (abs_nonneg _) (exp_le_one_iff.2 (by nlinarith [sq_nonneg ‖x i-x j‖]))
  fun_prop
lemma ww {N} (i j : Fin N) (H : Split.Facts) : Weight fun x : Config N => w ![x i, x j] := by
  have := tW i j H
  --> this : Weight fun x => W (x i) (x j)
  change Weight fun x : Config N => Xtau⁻¹*(1/‖x i-x j‖-(fun x : Config N => W (x i) (x j)) x+Xc0)
  generalize (fun x : Config N => W (x i) (x j)) = f at this; /-> f : Config N → ℝ;  this : Weight f  ⊢ Weight fun x => Xtau⁻¹ * (1 / ‖x i - x j‖ - f x + Xc0) -/ fun_prop
lemma sw4 {α β γ δ} (A : Finset α) (B : α → Finset β) (C : Finset γ) (D : Finset δ) (f : α → β → γ → δ → ℝ) :
    ∑ a∈A, ∑ b∈B a, ∑ c∈C, ∑ d∈D, f a b c d = ∑ c∈C, ∑ d∈D, ∑ a∈A, ∑ b∈B a, f a b c d := by
  simp only [← sum_product' C D]; rw [sum_comm (s := C×ˢD)]; /-> ⊢ ∑ x ∈ A, ∑ x_1 ∈ B x, ∑ x_2 ∈ C ×ˢ D, f x x_1 x_2.1 x_2.2 = ∑ y ∈ A, ∑ x ∈ C ×ˢ D, ∑ b ∈ B y, f y b x.1 x.2 -/ exact sum_congr rfl fun _ _ => sum_comm
def QQ (r : (Space → ℝ) → (Space → ℝ) → ℝ) : ℝ := ∑ p∈range Bn, ∑ q∈range Bn, TF p q*r (BB.orb p) (BB.orb q)
  + ∑ k∈range GK, ∑ x∈GX, 1/2*(r (xf x.2.1 (2*x.1) k x.2.2) (xf x.2.1 (2*x.1) k x.2.2)+r (xf x.2.1 (2*x.1+1) k x.2.2) (xf x.2.1 (2*x.1+1) k x.2.2))
lemma QQ_eq (O : One.Facts) (T : Two.Facts) (r) : QQ r = ∑ s∈range 16, ∑ t∈range (nt s), ((∑ a∈range (nP s), ∑ b∈range (nP s), OF s a b*r (BB.rad t s a) (BB.rad t s b))
    + 1/2*∑ k∈range GK, ∑ a∈range (Gn (s/2)), r (xf t s k a) (xf t s k a)) := by
  rw [QQ]; simp only [sum_add_distrib]; congr 1
  --> ⊢ ∑ p ∈ range Bn, ∑ q ∈ range Bn, TF p q * r (BB.orb p) (BB.orb q) = ∑ x ∈ range 16, ∑ x_1 ∈ range (nt x), ∑ a ∈ range (nP x), ∑ b ∈ range (nP x), OF x a b * r (BB.rad x_1 x a) (BB.rad x_1 x b)
  · simp only [TF, sum_mul]; rw [← sw4]; refine sum_congr rfl fun s hs => sum_congr rfl fun t ht => ?_
    --> s : ℕ;  hs : s ∈ range 16;  t : ℕ;  ht : t ∈ range (nt s)
    --> ⊢ ∑ c ∈ range Bn, ∑ d ∈ range Bn, (if Numerics.Bot c = t ∧ Bob c = s then if Numerics.Bot d = t ∧ Bob d = s then OF s (Boa c) (Boa d) else 0 else 0) * r (BB.orb c) (BB.orb d) = ∑ a ∈ range (nP s), ∑ b ∈ range (nP s), OF s a b * r (BB.rad t s a) (BB.rad t s b)
    have o := osum O T (mem_range.1 hs) (mem_range.1 ht)
    --> o : ∀ (f : ℕ → (Space → ℝ) → ℝ), ∑ a ∈ range (nP s), f a (BB.rad t s a) = ∑ p ∈ range Bn, if Numerics.Bot p = t ∧ Bob p = s then f (Boa p) (BB.orb p) else 0
    rw [o fun a f => ∑ b∈range (nP s), OF s a b*r f (BB.rad t s b)]; refine sum_congr rfl fun p _ => ?_
    --> p : ℕ;  x✝ : p ∈ range Bn
    --> ⊢ ∑ d ∈ range Bn, (if Numerics.Bot p = t ∧ Bob p = s then if Numerics.Bot d = t ∧ Bob d = s then OF s (Boa p) (Boa d) else 0 else 0) * r (BB.orb p) (BB.orb d) = if Numerics.Bot p = t ∧ Bob p = s then ∑ b ∈ range (nP s), OF s (Boa p) b * r (BB.orb p) (BB.rad t s b) else 0
    rw [o fun b f => OF s (Boa p) b*r (BB.orb p) f]; /-> ⊢ … = if Numerics.Bot p = t ∧ Bob p = s then ∑ p_1 ∈ range Bn, if Numerics.Bot p_1 = t ∧ Bob p_1 = s then OF s (Boa p) (Boa p_1) * r (BB.orb p) (BB.orb p_1) else 0 else 0 -/ split_ifs <;> simp
  --> ⊢ ∑ k ∈ range GK, ∑ x ∈ GX, 1 / 2 * (r (xf x.snd.1 (2 * x.fst) k x.snd.2) (xf x.snd.1 (2 * x.fst) k x.snd.2) + r (xf x.snd.1 (2 * x.fst + 1) k x.snd.2) (xf x.snd.1 (2 * x.fst + 1) k x.snd.2)) = ∑ x ∈ range 16, ∑ x_1 ∈ range (nt x), 1 / 2 * ∑ k ∈ range GK, ∑ a ∈ range (Gn (x / 2)), r (xf x_1 x k a) (xf x_1 x k a)
  · have e (f : ℕ → ℝ) : ∑ s∈range 16, f s = ∑ m∈range 8, (f (2*m)+f (2*m+1)) := by simp [sum_range_succ]; /-> ⊢ f 0 + f 1 + f 2 + f 3 + f 4 + f 5 + f 6 + f 7 + f 8 + f 9 + f 10 + f 11 + f 12 + f 13 + f 14 + f 15 = f 0 + f 1 + (f 2 + f 3) + (f 4 + f 5) + (f 6 + f 7) + (f 8 + f 9) + (f 10 + f 11) + (f 12 + f 13) + (f 14 + f 15) -/ ring
    rw [e, sum_comm, GX, sum_sigma]; refine sum_congr rfl fun m _ => ?_
    --> m : ℕ;  x✝ : m ∈ range 8  ⊢ (long)
    rw [nt1, ← sum_add_distrib, sum_product, show 2*m/2=m by omega, show (2*m+1)/2=m by omega]; refine sum_congr rfl fun t _ => ?_
    --> t : ℕ;  x✝ : t ∈ range (nt (2 * m))  ⊢ (long)
    rw [sum_comm]; simp only [mul_add, sum_add_distrib, mul_sum]
variable {ψ : Config 10 → ℝ}
lemma lift (C : Crude.Facts) (O : One.Facts) (T : Two.Facts) (hψ : Test ψ) (i) : QQ (rdm₁ ψ i) ≤ (∫ x, gradSqOf i ψ x)/2+∫ x, vC (x i)*ψ x^2 := by
  have tv := tempered_vC
  --> tv : Tempered vC
  have l {f g} (hf : Trial f) (hg : Trial g) : (Slice.one i).Lifts ψ (fun u => (∫ y, f y*u y)*∫ y, g y*u y) (rdm₁ ψ i f g) :=
    by simpa only [Slice.one_rdm] using (Slice.one i).lifts_overlaps (show Rapid ψ by fun_prop) (show Weight f by fun_prop) (show Weight g by fun_prop)
  have a : (Slice.one i).Lifts ψ (fun u => QQ fun f g => (∫ y, f y*u y)*∫ y, g y*u y) (QQ (rdm₁ ψ i)) :=
    .add (.sum _ fun p _ => .sum _ fun q _ => (l (BB.trial_orb p) (BB.trial_orb q)).const_mul _)
      (.sum _ fun k _ => .sum _ fun x _ => ((l (trial_xf _ _ _ _) (trial_xf _ _ _ _)).add (l (trial_xf _ _ _ _) (trial_xf _ _ _ _))).const_mul _)
  have b := ((lifts_gradSq hψ i (w := fun _ => 1) (by fun_prop)).const_mul (1/2)).add ((Slice.one i).lifts_mean (ψ := ψ) (v := vC) (by fun_prop) (by fun_prop))
  --> b : (Slice.one i).Lifts ψ (fun u => (1 / 2 * ∫ (y : Space), 1 * gradSq u y) + ∫ (y : Space), vC y * u y ^ 2) ((1 / 2 * ∫ (x : Config 10), 1 * gradSqOf i ψ x) + ∫ (x : Config 10), vC ((Slice.one i).get x) * ψ x ^ 2)
  refine (a.le b fun x => ?_).trans (le_of_eq (by simp only [one_mul]; congr 1; /-> ⊢ 1 / 2 * ∫ (x : Config 10), gradSqOf i ψ x = (∫ (x : Config 10), gradSqOf i ψ x) / 2 -/ ring))
  --> x : Config 10
  --> ⊢ (QQ fun f g => (∫ (y : Space), f y * (fun y => ψ ((Slice.one i).put x y)) y) * ∫ (y : Space), g y * (fun y => ψ ((Slice.one i).put x y)) y) ≤ (1 / 2 * ∫ (y : Space), 1 * gradSq (fun y => ψ ((Slice.one i).put x y)) y) + ∫ (y : Space), vC y * (fun y => ψ ((Slice.one i).put x y)) y ^ 2
  have hu : Trial fun y => ψ ((Slice.one i).put x y) := ((Slice.one i).test hψ x).trial
  beta_reduce; rw [QQ_eq O T]; refine (one_body C O hu).trans (le_of_eq ?_)
  --> ⊢ (form₁ vC … fun y => ψ ((Slice.one i).put x y)) = … + ∫ (y : Space), vC y * ψ ((Slice.one i).put x y) ^ 2
  rw [form₁_self (by fun_prop) hu]; simp only [one_mul]; /-> ⊢ (∫ (x_1 : Space), gradSq … x_1) / 2 + ∫ (x_1 : Space), vC x_1 * ψ ((Slice.one i).put x x_1) ^ 2 = (1 / 2 * ∫ (x_1 : Space), gradSq … x_1) + ∫ (x_1 : Space), vC x_1 * ψ ((Slice.one i).put x x_1) ^ 2 -/ ring
lemma sumQ (hψ : Test ψ) (hP : Pauli 6 ψ) : ∑ i, QQ (rdm₁ ψ i) = ∑ s∈range 2, ∑ p∈range Bn, ∑ q∈range Bn, TF p q*spinRdm₁ 6 ψ s (BB.orb p) (BB.orb q)+∑ k∈range GK, Shk ψ k := by
  simp only [QQ]; rw [sum_add_distrib]; congr 1
  --> ⊢ ∑ x, ∑ p ∈ range Bn, ∑ q ∈ range Bn, TF p q * rdm₁ ψ x (BB.orb p) (BB.orb q) = …
  · rw [sum_by_spin 6]; refine sum_congr rfl fun s _ => ?_
    --> s : ℕ;  x✝ : s ∈ range 2
    --> ⊢ ∑ i with spin 6 i = s, ∑ p ∈ range Bn, ∑ q ∈ range Bn, TF p q * rdm₁ ψ i (BB.orb p) (BB.orb q) = …
    simp only [spinRdm₁, mul_sum]; rw [sum_comm]; /-> ⊢ ∑ y ∈ range Bn, ∑ x with spin 6 x = s, ∑ q ∈ range Bn, TF y q * rdm₁ ψ x (BB.orb y) (BB.orb q) = ∑ x ∈ range Bn, ∑ q ∈ range Bn, ∑ i with spin 6 i = s, TF x q * rdm₁ ψ i (BB.orb x) (BB.orb q) -/ exact sum_congr rfl fun _ _ => sum_comm
  --> ⊢ ∑ x, ∑ k ∈ range GK, ∑ x_1 ∈ GX, 1 / 2 * (rdm₁ ψ x (xf x_1.snd.1 (2 * x_1.fst) k x_1.snd.2) (xf x_1.snd.1 (2 * x_1.fst) k x_1.snd.2) + rdm₁ ψ x (xf x_1.snd.1 (2 * x_1.fst + 1) k x_1.snd.2) (xf x_1.snd.1 (2 * x_1.fst + 1) k x_1.snd.2)) = ∑ k ∈ range GK, Shk ψ k
  rw [sum_comm]; refine sum_congr rfl fun k _ => ?_
  --> k : ℕ;  x✝ : k ∈ range GK  ⊢ ∑ x, … = Shk ψ k
  rw [Shk, sum_comm]; refine sum_congr rfl fun x _ => ?_
  --> x : IX;  x✝ : x ∈ GX
  --> ⊢ ∑ x_1, 1 / 2 * (rdm₁ ψ x_1 (xf x.snd.1 (2 * x.fst) k x.snd.2) (xf x.snd.1 (2 * x.fst) k x.snd.2) + rdm₁ ψ x_1 (xf x.snd.1 (2 * x.fst + 1) k x.snd.2) (xf x.snd.1 (2 * x.fst + 1) k x.snd.2)) = 1 / 2 * ∑ s ∈ range 2, (n2 ((Fock.destroy s (xf x.snd.1 (2 * x.fst) k x.snd.2)) (Fock.embed 6 ψ)) + n2 ((Fock.destroy s (xf x.snd.1 (2 * x.fst + 1) k x.snd.2)) (Fock.embed 6 ψ)))
  rw [← mul_sum, sum_by_spin 6]; congr 1; refine sum_congr rfl fun s _ => ?_
  --> s : ℕ;  x✝ : s ∈ range 2
  --> ⊢ ∑ i with spin 6 i = s, (rdm₁ ψ i (xf x.snd.1 (2 * x.fst) k x.snd.2) (xf x.snd.1 (2 * x.fst) k x.snd.2) + rdm₁ ψ i … …) = … + …
  have e {f} (hf : Trial f) : n2 (Fock.destroy s f (Fock.embed 6 ψ)) = spinRdm₁ 6 ψ s f f := Fock.inner_destroy₁ s hP (by fun_prop) (by fun_prop) (by fun_prop)
  rw [e (trial_xf _ _ _ _), e (trial_xf _ _ _ _), sum_add_distrib]; /-> ⊢ ∑ x_1 with spin 6 x_1 = s, rdm₁ ψ x_1 (xf x.snd.1 (2 * x.fst) k x.snd.2) (xf x.snd.1 (2 * x.fst) k x.snd.2) + ∑ x_1 with spin 6 x_1 = s, rdm₁ ψ x_1 … … = spinRdm₁ 6 ψ s (xf x.snd.1 (2 * x.fst) k x.snd.2) (xf x.snd.1 (2 * x.fst) k x.snd.2) + spinRdm₁ 6 ψ s … (xf x.snd.1 (2 * x.fst + 1) k x.snd.2) -/ rfl
lemma VV_eq : VV w ψ = ∑ i, ∑ j∈Iio i, ∫ x, w ![x i, x j]*ψ x^2 := by
  simp only [VV, Vst]; rw [← sum_pairs_by_spin 6 fun i j => ∫ x, w ![x i, x j]*ψ x^2]
  --> ⊢ (∑ i, ∑ j < i, ((∫ (x : Config 10), w ![x i, x j] * ψ x ^ 2) + ∫ (x : Config 10), w ![x j, x i] * ψ x ^ 2)) / 2 = …
  simp only [sum_div]; refine sum_congr rfl fun i _ => sum_congr rfl fun j _ => ?_
  --> i : Fin 10;  x✝¹ : i ∈ univ;  j : Fin 10;  x✝ : j ∈ Iio i
  --> ⊢ ((∫ (x : Config 10), w ![x i, x j] * ψ x ^ 2) + ∫ (x : Config 10), w ![x j, x i] * ψ x ^ 2) / 2 = ∫ (x : Config 10), w ![x i, x j] * ψ x ^ 2
  have e (x : Config 10) : w ![x j, x i]=w ![x i, x j] := by simp [w, W, Kg, norm_sub_rev (x j)]
  simp only [e]; /-> ⊢ (… + …) / 2 = ∫ (x : Config 10), w ![x i, x j] * ψ x ^ 2 -/ ring
theorem lower (C : Crude.Facts) (O : One.Facts) (G : Gem.Facts) (T : Two.Facts) (H : Split.Facts) : Xlow ≤ quantity := by
  refine (regular_molecule 10 6 nuclei).le_groundEnergy_iff_states.2 fun ψ ⟨s1, s2, hP, nm⟩ => ?_
  --> ψ : (Fin 10 → Space) → ℝ;  x✝ : (molecule 10 6 nuclei).IsState ψ;  s1 : ContDiff ℝ (↑⊤) ψ
  --> s2 : HasCompactSupport ψ;  hP : (molecule 10 6 nuclei).Allowed ψ
  --> nm : ∫ (x : Fin 10 → Space), ψ x ^ 2 = 1  ⊢ Xlow ≤ (molecule 10 6 nuclei).energy ψ
  have hψ : Test ψ := ⟨s1, s2⟩
  have tv := tempered_vC
  --> tv : Tempered vC
  have w2 : Weight w := ww (0 : Fin 2) 1 H
  have t := two O G T (w := w) (ψ := ψ) ⟨(ok O).bk, knn H, w2, (ae_distinct (N := 2)).mono fun y h => kle H y (h 0 1 (by decide)), hP, hψ⟩ nm
  --> t : -Se ≤ ∑ s ∈ range 2, ∑ p ∈ range Bn, ∑ q ∈ range Bn, TF p q * spinRdm₁ 6 ψ s (BB.orb p) (BB.orb q) + (VV w ψ + ∑ k ∈ range GK, Shk ψ k)
  have l := sum_le_sum fun i (_ : i∈univ) => lift C O T hψ i
  --> l : ∑ i, QQ (rdm₁ ψ i) ≤ ∑ i, ((∫ (x : Config 10), gradSqOf i ψ x) / 2 + ∫ (x : Config 10), vC (x i) * ψ x ^ 2)
  rw [sumQ hψ hP, sum_add_distrib, ← sum_div] at l; rw [VV_eq] at t
  --> t : -Se ≤ … + ((∑ i, ∑ j < i, ∫ (x : Config 10), w ![x i, x j] * ψ x ^ 2) + ∑ k ∈ range GK, Shk ψ k)
  --> l : ∑ s ∈ range 2, ∑ p ∈ range Bn, ∑ q ∈ range Bn, TF p q * spinRdm₁ 6 ψ s (BB.orb p) (BB.orb q) + ∑ k ∈ range GK, Shk ψ k ≤ (∑ i, ∫ (x : Config 10), gradSqOf i ψ x) / 2 + ∑ x, ∫ (x_1 : Config 10), vC (x_1 x) * ψ x_1 ^ 2
  have wM : Weight (molecule 10 6 nuclei).potential := by fun_prop
  have i1 i : Integrable fun x => vC (x i)*ψ x^2 := by fun_prop
  have i2 i j : Integrable fun x => w ![x i, x j]*ψ x^2 := ((ww i j H).mul_rapid (by fun_prop)).integrable
  have i3 i : Integrable fun x => Hn (x i)*ψ x^2 := by unfold Hn; /-> ⊢ Integrable (fun x => (∑ A ∈ range 2, nucq A * (1 / ‖x i - zpt (nucz A)‖ ^ 2 + 1 / ‖x i - zpt (-nucz A)‖ ^ 2)) * ψ x ^ 2) volume -/ fun_prop
  have i0 : Integrable fun x => ψ x^2 := by fun_prop
  have iM : Integrable fun x => (molecule 10 6 nuclei).potential x*ψ x^2 := by fun_prop
  have j1 := integrable_finsetSum univ fun i _ => i1 i
  --> j1 : Integrable (fun a => ∑ i, vC (a i) * ψ a ^ 2) volume
  have j2' i := integrable_finsetSum (Iio i) fun j _ => i2 i j
  --> j2' : ∀ (i : Fin 10), Integrable (fun a => ∑ i_1 < i, w ![a i, a i_1] * ψ a ^ 2) volume
  have j2 := integrable_finsetSum univ fun i _ => j2' i
  --> j2 : Integrable (fun a => ∑ i, ∑ i_1 < i, w ![a i, a i_1] * ψ a ^ 2) volume
  have j3 := integrable_finsetSum univ fun i _ => i3 i
  --> j3 : Integrable (fun a => ∑ i, Hn (a i) * ψ a ^ 2) volume
  have j4 : Integrable fun x => ∑ i, vC (x i)*ψ x^2+∑ i, ∑ j∈Iio i, w ![x i, x j]*ψ x^2 := j1.add j2
  have I : ∫ x, (Xcon*ψ x^2+Xtau*(∑ i, vC (x i)*ψ x^2+∑ i, ∑ j∈Iio i, w ![x i, x j]*ψ x^2)) ≤ ∫ x, ((molecule 10 6 nuclei).potential x*ψ x^2+Xeps*∑ i, Hn (x i)*ψ x^2) := by
    refine integral_mono_ae ((i0.const_mul _).add (j4.const_mul _)) (iM.add (j3.const_mul _)) ?_
    --> ⊢ (fun x => …) ≤ᵐ[volume] fun x => …
    have a1 : ∀ᵐ y : Space, ∀ A, y≠zpt (nucz A) ∧ y≠zpt (-nucz A) := ae_all_iff.2 fun A => (Measure.ae_ne _ _).and (Measure.ae_ne _ _)
    filter_upwards [ae_all_iff.2 fun i : Fin 10 => ae_particle (p := fun y => ∀ A, y≠zpt (nucz A) ∧ y≠zpt (-nucz A)) a1 i] with x h1
    --> x : Fin 10 → Space;  h1 : ∀ (i : Fin 10) (A : ℕ), x i ≠ zpt (nucz A) ∧ x i ≠ zpt (-nucz A)
    --> ⊢ Xcon * ψ x ^ 2 + Xtau * (∑ i, vC (x i) * ψ x ^ 2 + ∑ i, ∑ j < i, w ![x i, x j] * ψ x ^ 2) ≤ (molecule 10 6 nuclei).potential x * ψ x ^ 2 + Xeps * ∑ i, Hn (x i) * ψ x ^ 2
    have a := sum_le_sum fun i (_ : i∈univ) => one H (x i) (h1 i)
    --> a : ∑ i, Xtau * vC (x i) ≤ ∑ i, (∑ j ∈ range XJ, Xc j * MF j (x i) - Vn (x i) + (12 * Xcc + 2 * (Xk 0 + Xk 1)) + Xeps * Hn (x i))
    have b := onsW H x
    --> b : ∑ i, ∑ j ∈ range XJ, Xc j * MF j (x i) - ∑ j ∈ range XJ, Xc j * (5 + Xnr j) ≤ ∑ i, ∑ j < i, W (x i) (x j)
    have c : Xtau*∑ i, ∑ j∈Iio i, w ![x i, x j] = ∑ i, ∑ j∈Iio i, 1/‖x i-x j‖-∑ i, ∑ j∈Iio i, W (x i) (x j)+45*Xc0 := by
      simp only [w, ← mul_sum, mul_inv_cancel_left₀ H.1.2.1.ne', sum_add_distrib, sum_sub_distrib, sum45]; /-> ⊢ ∑ x_1, ∑ x_2 < x_1, 1 / ‖![x x_1, x x_2] 0 - ![x x_1, x x_2] 1‖ - ∑ x_1, ∑ x_2 < x_1, W (![x x_1, x x_2] 0) (![x x_1, x x_2] 1) + 45 * Xc0 = … -/ rfl
    simp only [sum_add_distrib, sum_sub_distrib, ← mul_sum, sum_const, card_univ, Fintype.card_fin, nsmul_eq_mul] at a
    --> a : Xtau * ∑ i, vC (x i) ≤ ∑ x_1, ∑ j ∈ range XJ, Xc j * MF j (x x_1) - ∑ x_1, Vn (x x_1) + (12 * (↑10 * Xcc) + 2 * (↑10 * Xk 0 + ↑10 * Xk 1)) + Xeps * ∑ i, Hn (x i)
    simp only [← sum_mul, ← add_mul, ← mul_assoc]
    --> ⊢ (Xcon + Xtau * (∑ i, vC (x i) + ∑ i, ∑ i_1 < i, w ![x i, x i_1])) * ψ x ^ 2 ≤ ((molecule 10 6 nuclei).potential x + Xeps * ∑ i, Hn (x i)) * ψ x ^ 2
    refine mul_le_mul_of_nonneg_right ?_ (sq_nonneg _)
    --> ⊢ Xcon + … ≤ (molecule 10 6 nuclei).potential x + Xeps * ∑ i, Hn (x i)
    rw [pot_eq, Xcon]; push_cast at a; /-> a : Xtau * ∑ i, vC (x i) ≤ … + (12 * (10 * Xcc) + 2 * (10 * Xk 0 + 10 * Xk 1)) + Xeps * ∑ i, Hn (x i)  ⊢ enuc - 10 * (12 * Xcc + 2 * (Xk 0 + Xk 1)) - 45 * Xc0 - ∑ j ∈ range XJ, Xc j * (5 + Xnr j) + … ≤ enuc - ∑ i, Vn (x i) + ∑ i, ∑ j < i, 1 / ‖x i - x j‖ + Xeps * ∑ i, Hn (x i) -/ linarith
  rw [integral_add (i0.const_mul _) (j4.const_mul _), integral_add iM (j3.const_mul _)] at I
  --> I : (∫ (a : Fin 10 → Space), Xcon * ψ a ^ 2) + ∫ (a : Fin 10 → Space), Xtau * (∑ i, vC (a i) * ψ a ^ 2 + ∑ i, ∑ j < i, w ![a i, a j] * ψ a ^ 2) ≤ (∫ (a : Fin 10 → Space), (molecule 10 6 nuclei).potential a * ψ a ^ 2) + ∫ (a : Fin 10 → Space), Xeps * ∑ i, Hn (a i) * ψ a ^ 2
  simp only [integral_const_mul] at I
  --> I : (Xcon * ∫ (a : Fin 10 → Space), ψ a ^ 2) + Xtau * ∫ (a : Fin 10 → Space), ∑ i, vC (a i) * ψ a ^ 2 + … ≤ … + Xeps * ∫ (a : Fin 10 → Space), ∑ i, Hn (a i) * ψ a ^ 2
  rw [integral_add j1 j2, integral_finsetSum _ fun i _ => i1 i, integral_finsetSum _ fun i _ => j2' i, integral_finsetSum _ fun i _ => i3 i, nm] at I
  --> I : Xcon * 1 + Xtau * ((∑ i, ∫ (a : Fin 10 → Space), vC (a i) * ψ a ^ 2) + ∑ i, ∫ (a : Fin 10 → Space), ∑ i_1 < i, w ![a i, a i_1] * ψ a ^ 2) ≤ … + Xeps * ∑ i, ∫ (a : Fin 10 → Space), Hn (a i) * ψ a ^ 2
  simp only [fun i => integral_finsetSum (Iio i) fun j _ => i2 i j] at I
  --> I : Xcon * 1 + Xtau * (… + ∑ x, ∑ i < x, ∫ (a : Fin 10 → Space), w ![a x, a i] * ψ a ^ 2) ≤ …
  have hh i : ∫ x, Hn (x i)*ψ x^2 ≤ 48*∫ x, gradSqOf i ψ x := by
    have h R : ∫ x, 1/‖x i-R‖^2*ψ x^2 ≤ 4*∫ x, gradSqOf i ψ x := hardy_nucleus hψ i R
    simp only [Hn, sum2, q0, q1, add_mul, mul_assoc]
    --> ⊢ ∫ (x : Fin 10 → Space), 5 * (1 / ‖x i - zpt (nucz 0)‖ ^ 2 * ψ x ^ 2 + 1 / ‖x i - zpt (-nucz 0)‖ ^ 2 * ψ x ^ 2) + 1 * (1 / ‖x i - zpt (nucz 1)‖ ^ 2 * ψ x ^ 2 + 1 / ‖x i - zpt (-nucz 1)‖ ^ 2 * ψ x ^ 2) ≤ …
    simp (disch := fun_prop) only [integral_add, integral_const_mul]
    --> ⊢ 5 * ((∫ (a : Fin 10 → Space), 1 / ‖a i - zpt (nucz 0)‖ ^ 2 * ψ a ^ 2) + ∫ (a : Fin 10 → Space), 1 / ‖a i - zpt (-nucz 0)‖ ^ 2 * ψ a ^ 2) + 1 * ((∫ (a : Fin 10 → Space), 1 / ‖a i - zpt (nucz 1)‖ ^ 2 * ψ a ^ 2) + ∫ (a : Fin 10 → Space), 1 / ‖a i - zpt (-nucz 1)‖ ^ 2 * ψ a ^ 2) ≤ …
    linarith [h (zpt (nucz 0)), h (zpt (nucz 1)), h (zpt (-nucz 0)), h (zpt (-nucz 1))]
  have h3 := mul_le_mul_of_nonneg_left (sum_le_sum fun i (_ : i∈univ) => hh i) H.1.1.le
  --> h3 : Xeps * ∑ i, ∫ (x : Fin 10 → Space), Hn (x i) * ψ x ^ 2 ≤ Xeps * ∑ i, 48 * ∫ (x : Config 10), gradSqOf i ψ x
  have h4 : Xtau*(-Se) ≤ Xtau*((∑ i, ∫ x, gradSqOf i ψ x)/2+(∑ i, (∫ x, vC (x i)*ψ x^2)+∑ i, ∑ j∈Iio i, ∫ x, w ![x i, x j]*ψ x^2)) :=
    mul_le_mul_of_nonneg_left (by linarith) H.1.2.1.le
  rw [energy_eq wM hψ.trial, Xlow]
  --> ⊢ Xcon - Xtau * Se ≤ ∑ i, (∫ (x : Config 10), gradSqOf i ψ x) / (2 * (molecule 10 6 nuclei).mass i) + ∫ (x : Fin 10 → Space), (molecule 10 6 nuclei).potential x * ψ x ^ 2
  simp only [show ∀ i, (molecule 10 6 nuclei).mass i = 1 from fun _ => rfl, ← sum_div]
  --> ⊢ Xcon - Xtau * Se ≤ (∑ i, ∫ (x : Config 10), gradSqOf i ψ x) / (2 * 1) + …
  rw [← mul_sum] at h3; simp only [Xtau] at h4 I ⊢; /-> I : Xcon * 1 + (1 - 96 * Xeps) * … ≤ …;  h3 : Xeps * ∑ i, ∫ (x : Fin 10 → Space), Hn (x i) * ψ x ^ 2 ≤ Xeps * (48 * ∑ i, ∫ (x : Config 10), gradSqOf i ψ x);  h4 : (1 - 96 * Xeps) * -Se ≤ (1 - 96 * Xeps) * …  ⊢ Xcon - (1 - 96 * Xeps) * Se ≤ … -/ linarith
end Sp
end
end

-- Module Main
def Main.Facts : Prop :=
  (((Numerics.«Xlow»)) ≥ (-(50.0133067 : ℝ))) ∧
  ((Numerics.«UE») ≤ (-(49.539449 : ℝ))) ∧
  True
theorem Facts.Up (h : _root_.Facts) : Up.Facts := …  -- left out, as it's much like another proof
theorem Facts.Crude (h : _root_.Facts) : Crude.Facts := …  -- left out, as it's much like another proof
theorem Facts.One (h : _root_.Facts) : One.Facts := …  -- left out, as it's much like another proof
theorem Facts.Gem (h : _root_.Facts) : Gem.Facts :=
  ⟨h.2.2.2.2.2.2.2.2.2.2.2.2.2.2.2.2.2.2.2.2.2.2.2.2.2.2.2.2.1, h.2.2.2.2.2.2.2.2.2.2.2.2.2.2.2.2.2.2.2.2.2.2.2.2.2.2.2.2.2.1, h.2.2.2.2.2.2.2.2.2.2.2.2.2.2.2.2.2.2.2.2.2.2.2.2.2.2.2.2.2.2.1, h.2.2.2.2.2.2.2.2.2.2.2.2.2.2.2.2.2.2.2.2.2.2.2.2.2.2.2.2.2.2.2.1, h.2.2.2.2.2.2.2.2.2.2.2.2.2.2.2.2.2.2.2.2.2.2.2.2.2.2.2.2.2.2.2.2.1, h.2.2.2.2.2.2.2.2.2.2.2.2.2.2.2.2.2.2.2.2.2.2.2.2.2.2.2.2.2.2.2.2.2.1, h.2.2.2.2.2.2.2.2.2.2.2.2.2.2.2.2.2.2.2.2.2.2.2.2.2.2.2.2.2.2.2.2.2.2.1, h.2.2.2.2.2.2.2.2.2.2.2.2.2.2.2.2.2.2.2.2.2.2.2.2.2.2.2.2.2.2.2.2.2.2.2.1, trivial⟩
theorem Facts.Two (h : _root_.Facts) : Two.Facts := …  -- left out, as it's much like another proof
theorem Facts.Split (h : _root_.Facts) : Split.Facts := …  -- left out, as it's much like another proof
theorem Facts.Main (h : _root_.Facts) : Main.Facts := …  -- left out, as it's much like another proof
section
theorem main : Facts → Claim (-50.0133067) ∧ ¬Claim (-49.539449) := fun h => by
  --> ⊢ Claim (-50.0133067) ∧ ¬Claim (-49.539449)
  have l := Sp.lower h.Crude h.One h.Gem h.Two h.Split
  --> l : Numerics.Xlow ≤ quantity
  have u := Up.upper h.Up
  --> u : quantity < Numerics.UE
  obtain ⟨a, b, -⟩ := h.Main
  --> a : Numerics.Xlow ≥ -50.0133067;  b : Numerics.UE ≤ -49.539449
  unfold Claim
  --> ⊢ -50.0133067 ≤ quantity ∧ ¬-49.539449 ≤ quantity
  constructor
  --> ⊢ -50.0133067 ≤ quantity
  · linarith
  --> ⊢ ¬-49.539449 ≤ quantity
  · linarith
end
```
